# BeH₂⁺: compton profile: bounds proved in Lean

## Problem

I want rigorous lower and upper bounds on the Fourier transform of the Compton profile in the ground state of the cluster BeH₂⁺ in a distorted geometry. That is the mean of Σ cos(pᵢ · s), where pᵢ is electron i's momentum in atomic units and s = (0, 1.5, 0) bohr. The Hamiltonian is the nonrelativistic Coulomb one, with fixed point nuclei, whose positions the Lean file below gives in bohr. If the lowest level is degenerate, I want the least value over its real wave functions.

## Result

The exact value is between 2.067067 and 2.512530. The bounds differ by 18% of the upper one.

## The claim in Lean 4

```lean
import Mathlib

open MeasureTheory

abbrev Space := EuclideanSpace ℝ (Fin 3)

/-- `N` quantum particles: their masses, their potential energy, and a condition on their wave function. -/
structure Particles (N : ℕ) where
  mass : Fin N → ℝ
  potential : (Fin N → Space) → ℝ
  Allowed : ((Fin N → Space) → ℝ) → Prop

def Particles.IsState {N : ℕ} (S : Particles N) (ψ : (Fin N → Space) → ℝ) : Prop :=
  ContDiff ℝ (⊤ : ℕ∞) ψ ∧ HasCompactSupport ψ ∧ S.Allowed ψ ∧ ∫ x, ψ x ^ 2 = 1

noncomputable def kinetic {N : ℕ} (mass : Fin N → ℝ) (ψ : (Fin N → Space) → ℝ)
    (x : Fin N → Space) : ℝ :=
  ∑ i, ∑ k, fderiv ℝ ψ x (Pi.single i (EuclideanSpace.single k 1)) ^ 2 / (2 * mass i)

noncomputable def Particles.energy {N : ℕ} (S : Particles N) (ψ : (Fin N → Space) → ℝ) : ℝ :=
  ∫ x, (kinetic S.mass ψ x + S.potential x * ψ x ^ 2)

noncomputable def Particles.groundEnergy {N : ℕ} (S : Particles N) : ℝ :=
  sInf (S.energy '' {ψ | S.IsState ψ})

/-- The Pauli principle for electrons, of which the first `up` have spin up and the rest spin down. -/
def Pauli {N : ℕ} (up : ℕ) (ψ : (Fin N → Space) → ℝ) : Prop :=
  ∀ i j : Fin N, i ≠ j → (i.val < up ↔ j.val < up) → ∀ x, ψ (x ∘ Equiv.swap i j) = -ψ x

/-- The Coulomb energy of electrons at `x`, among nuclei given as (charge, position). -/
noncomputable def coulomb {N : ℕ} (nuclei : List (ℝ × Space)) (x : Fin N → Space) : ℝ :=
  ∑ i, ((∑ j ∈ Finset.Iio i, 1 / ‖x i - x j‖) - (nuclei.map fun n => n.1 / ‖x i - n.2‖).sum)

/-- The Coulomb repulsion of the nuclei, with each pair counted once. -/
noncomputable def nuclearRepulsion : List (ℝ × Space) → ℝ
  | [] => 0
  | n :: rest => (rest.map fun m => n.1 * m.1 / ‖n.2 - m.2‖).sum + nuclearRepulsion rest

/-- `N` electrons, `up` of them with spin up, among fixed nuclei. -/
noncomputable def molecule (N up : ℕ) (nuclei : List (ℝ × Space)) : Particles N where
  mass _ := 1
  potential x := coulomb nuclei x + nuclearRepulsion nuclei
  Allowed := Pauli up

/-- The same particles, with a further condition on their wave function. -/
def Particles.restrict {N : ℕ} (S : Particles N) (P : ((Fin N → Space) → ℝ) → Prop) : Particles N :=
  { S with Allowed := fun ψ => S.Allowed ψ ∧ P ψ }

/-- The same particles, with `V` added to their potential energy. -/
def Particles.perturb {N : ℕ} (S : Particles N) (V : (Fin N → Space) → ℝ) : Particles N :=
  { S with potential := fun x => S.potential x + V x }

/-- The energy levels, by the min-max principle. They are counted from 0, with multiplicity. -/
noncomputable def Particles.level {N : ℕ} (S : Particles N) (k : ℕ) : ℝ :=
  sInf {E | ∃ ψ : Fin (k + 1) → (Fin N → Space) → ℝ, ∀ c : Fin (k + 1) → ℝ, ∑ a, c a ^ 2 = 1 →
    S.IsState (∑ a, c a • ψ a) ∧ S.energy (∑ a, c a • ψ a) ≤ E}

noncomputable def mean {N : ℕ} (f ψ : (Fin N → Space) → ℝ) : ℝ :=
  ∫ x, f x * ψ x ^ 2

/-- The value of `A` in the ground state, or its least value if there are several: the lower limit of
`A ψ` as the energy of `ψ` tends to the lowest. -/
noncomputable def Particles.groundValue {N : ℕ} (S : Particles N) (A : ((Fin N → Space) → ℝ) → ℝ) : ℝ :=
  sSup {a | ∃ ε > 0, ∀ ψ, S.IsState ψ → S.energy ψ ≤ S.groundEnergy + ε → a ≤ A ψ}

/-- The overlap of `ψ` with itself when one electron is moved by `s`, summed over the electrons. -/
noncomputable def autocorrelation {N : ℕ} (s : Space) (ψ : (Fin N → Space) → ℝ) : ℝ :=
  ∑ i, ∫ x, ψ x * ψ (Function.update x i (x i + s))

noncomputable def nuclei : List (ℝ × Space) :=
  [(4, !₂[-1.017, -0.018, 0]), (1, !₂[1.865, 0.666, 0]), (1, !₂[2.204, -0.596, 0])]

noncomputable def quantity : ℝ :=
  (molecule 5 3 nuclei).groundValue (autocorrelation !₂[0, 1.5, 0])

def Claim (bound : ℝ) : Prop :=
  bound ≤ quantity
```

## Numerical facts

These assertions were checked in ball arithmetic. The proof assumes them, as the proposition `Facts` about exact real numbers, with their definitions in the namespace `Numerics`. A body of `...` stands for an array in the certificate.

```python
bits = 98
# The index s < 2 selects one of the two perturbed Hamiltonians H + lam(s) A.

def sz(k: Nat) -> Nat: ...
def cst(k: Nat) -> Real: ...
def cs(s: Nat, k: Nat) -> Real: ...
n = sz(0)    # one-electron Gaussians
nd = sz(1)   # diffuse auxiliary Gaussians
nf = sz(2)   # Gaussians of the response functions
nw = sz(3)   # Gaussians in the nuclear attraction
nc = sz(4)   # screening charges
ne = sz(5)   # further Gaussians of the Poincare cover
nm = sz(6)   # orbitals
nq = sz(7)   # penalised orbitals
nl = sz(8)
nr = sz(9)
nk = sz(10)  # correlated Gaussians
nmir = sz(11)
N0 = sz(12)
N1 = sz(13)
nu = nw + nc
npo = nu + ne
nz = n + nd
ng = nz + nf
nb = n + n + nz + npo
PI = pi
ET = cst(0)
sc = exp(cst(1))
st = exp(cst(2))
rc0 = cst(3)
eta = cst(4)
assert 0 < n and 2 * nmir <= n and 4 <= nm and 0 < nq

def lam(s: Nat) -> Real:
    return -0.45 if s == 0 else 0.22
def eps(s: Nat) -> Real:
    return cs(s, 0)
def mu(s: Nat) -> Real:
    return exp(cs(s, 1))
def pen(s: Nat) -> Real:
    return exp(cs(s, 3))
def low(s: Nat) -> Real:
    return cs(s, 4)
def bnd(s: Nat) -> Real:
    return cs(s, 5)

def dl(i: Nat, j: Nat) -> Real:
    return real(1) if i == j else real(0)
def sgn(k: Nat) -> Real:
    return real(1) if k % 2 == 0 else -1
def sq3(x: Real, y: Real, z: Real) -> Real:
    return x * x + y * y + z * z
def hk(w: Real, d: Real) -> Real:
    v = PI * w
    return exp(-d / w) / (v * sqrt(v))
def cb(w: Real, d: Real) -> Real:
    x = d / w
    return erf(sqrt(x)) / sqrt(d) if 0.00000000000123456789 < x else 2 / sqrt(PI * w) * boys(0, x)
def nuc(a: Nat, d: Nat) -> Real:
    return (-1.017 if a == 0 else 1.865 if a == 1 else 2.204) if d == 0 else (-0.018 if a == 0 else 0.666 if a == 1 else -0.596) if d == 1 else 0
def chg(a: Nat) -> Real:
    return real(4) if a == 0 else real(1)

# ---- Potentials as sums of Gaussians
def own(m: Nat) -> Nat: ...
def ul(m: Nat) -> Real: ...
def uq(m: Nat) -> Real: ...
def up(m: Nat, d: Nat) -> Real: ...
def pw(m: Nat) -> Real: ...
def rl(m: Nat) -> Real: ...
def rc(m: Nat) -> Real: ...
@table(npo)
def uw(m: Nat) -> Real:
    return exp(cst(2) if nw <= m and m < nu else ul(m))
@table(npo, 3)
def ux(m: Nat, d: Nat) -> Real:
    return nuc(own(m) % 3, d) if m < nw else up(m, d)
@table(nu)
def uc(m: Nat) -> Real:
    return -exp(uq(m)) if m < nw else sc * uq(m)
@table(nr)
def rw(m: Nat) -> Real:
    return exp(rl(m))
@table(3000001)
def grid(k: Nat) -> Real:
    return 0.000001 * (exp(0.0000062 * k) - 1)
def Wn(a: Nat, d: Real) -> Real:
    return sum(-uc(m) * hk(uw(m), d) if own(m) % 3 == a else 0 for m in range(nw))
@table(900001)
def rgrid(k: Nat) -> Real:
    return 0.003 * (exp(0.000012 * k) - 1)
def Rlo(a: Real, b: Real) -> Real:
    return rc0 + sum(rc(m) * hk(rw(m), b if 0 <= rc(m) else a) for m in range(nr))
def Rok(a: Real, b: Real) -> Real:
    v = Rlo(a * a, b * b)
    return min(v - 0.001, v * (1 - b * (sc * hk(st, a * a)) + a * 0.003) - b)
rend = rgrid(sz(15))
Rinf = rc0 + sum(min(rc(m), 0) * hk(rw(m), rend * rend) for m in range(nr))
assert 40 <= grid(sz(14)) and all(grid(k + 1) * (chg(a) - grid(k) * (Wn(a, grid(k + 1) * grid(k + 1)) + chg(a) * 0.025)) <= chg(a) * 0.000001 for k in range(sz(14)) for a in range(3))
assert 1 <= Rinf and 1 <= Rinf * (0.003 - sc * hk(st, rend * rend)) and all(0 <= Rok(rgrid(k), rgrid(k + 1)) for k in range(sz(15)))

# ---- Two pointwise inequalities between sums of Gaussians in space, by adaptive subdivision
@table(2, npo)
def c3(t: Nat, j: Nat) -> Real:
    return (pw(j) * pw(j) + (uc(j) if j < nu else 0) if t == 0 else -(pw(j) * pw(j) * uw(j))) * hk(uw(j), 0)
@table(npo)
def iw(j: Nat) -> Real:
    return 1 / uw(j)
@table(npo, 3)
def blo(j: Nat, d: Nat) -> Real:
    return ux(j, d) - sqrt(13 * uw(j))
@table(npo, 3)
def bhi(j: Nat, d: Nat) -> Real:
    return ux(j, d) + sqrt(13 * uw(j))
@table(2)
def k3(t: Nat) -> Real:
    return (0.13 if t == 0 else eta) + sum(min(c3(t, j), 0) * exp(-13) for j in range(npo))
def cell(t: Nat, x: Real, y: Real, z: Real, h: Real) -> Real:
    x0 = x - h
    x1 = x + h
    y0 = y - h
    y1 = y + h
    z0 = z - h
    z1 = z + h
    @table(npo)
    def far(j: Nat) -> Nat:
        return 1 if z1 < blo(j, 2) or bhi(j, 2) < z0 or x1 < blo(j, 0) or bhi(j, 0) < x0 or y1 < blo(j, 1) or bhi(j, 1) < y0 else 0
    @table(npo)
    def e(j: Nat) -> Real:
        return 0 if far(j) == 1 else c3(t, j) * exp(-(iw(j) * sq3(x - ux(j, 0), y - ux(j, 1), z - ux(j, 2))))
    def rem(j: Nat) -> Real:
        m = 2 * h * iw(j) * (abs(x - ux(j, 0)) + abs(y - ux(j, 1)) + abs(z - ux(j, 2)))
        return exp(m) - m
    def gr(v: Real, d: Nat) -> Real:
        return abs(sum(0 if far(j) == 1 else e(j) * iw(j) * (v - ux(j, d)) for j in range(npo)))
    return k3(t) + sum(0 if far(j) == 1 else e(j) * (1 - 3 * h * h * iw(j) if 0 <= c3(t, j) else rem(j)) for j in range(npo)) - 2 * h * (gr(x, 0) + gr(y, 1) + gr(z, 2))
def bad(k: Nat, t: Nat, x: Real, y: Real, z: Real, h: Real) -> Nat:
    return 1 if k == 0 else 0 if 0 <= cell(t, x, y, z, h) else sum(bad(k - 1, t, x + sgn(i) * (h / 2), y + sgn(i // 2) * (h / 2), z + sgn(i // 4) * (h / 2), h / 2) for i in range(8))
assert all(0 <= k3(t) and bad(sz(16), t, 0, 0, 128, 128) == 0 for t in range(2)) and all(-128 <= blo(j, d) and bhi(j, d) <= 128 for j in range(npo) for d in range(3))

# ---- One-electron integrals
def mir(i: Nat) -> Nat:
    return i + 1 - 2 * (i % 2) if i < 2 * nmir else i
def gl(i: Nat) -> Real: ...
def gx(i: Nat, d: Nat) -> Real: ...
@table(ng)
def gw(i: Nat) -> Real:
    return exp(gl(i))
def gd(i: Nat, j: Nat) -> Real:
    return sq3(gx(i, 0) - gx(j, 0), gx(i, 1) - gx(j, 1), gx(i, 2) - gx(j, 2))
@table(ng, ng)
def S(i: Nat, j: Nat) -> Real:
    return hk(gw(i) + gw(j), gd(i, j))
@table(ng, ng)
def T(i: Nat, j: Nat) -> Real:
    return S(i, j) * ((3 - 2 * gd(i, j) / (gw(i) + gw(j))) / (gw(i) + gw(j)))
def SH(y: Real, i: Nat, j: Nat) -> Real:
    return hk(gw(i) + gw(j), sq3(gx(i, 0) - gx(j, 0), gx(i, 1) + y - gx(j, 1), gx(i, 2) - gx(j, 2)))
@table(3, ng, ng)
def SA(t: Nat, i: Nat, j: Nat) -> Real:
    return S(i, j) if t == 0 else (SH(1.5, i, j) + SH(-1.5, i, j)) / 2 if t == 1 else (SH(3, i, j) + 2 * SH(0, i, j) + SH(-3, i, j)) / 4
@table(ng, ng)
def PW(i: Nat, j: Nat) -> Real:
    return gw(i) * gw(j) / (gw(i) + gw(j))
@table(ng, ng, 3)
def PX(i: Nat, j: Nat, d: Nat) -> Real:
    return (gw(j) * gx(i, d) + gw(i) * gx(j, d)) / (gw(i) + gw(j))
def PD(i: Nat, j: Nat, k: Nat, l: Nat) -> Real:
    return sq3(PX(i, j, 0) - PX(k, l, 0), PX(i, j, 1) - PX(k, l, 1), PX(i, j, 2) - PX(k, l, 2))

# ---- Dual norms of the functionals U G, A G, G and the cover
def an(b: Nat) -> Nat:
    return nu if b < n else 2 if b < n + n else 1
@table(nb, nu)
def ac(b: Nat, m: Nat) -> Real:
    return uc(m) * hk(uw(m) + gw(b), sq3(ux(m, 0) - gx(b, 0), ux(m, 1) - gx(b, 1), ux(m, 2) - gx(b, 2))) if b < n else 0.5 if b < n + n else 1 if b < n + n + nz else pw(b - (n + n + nz))
@table(nb, nu)
def aw(b: Nat, m: Nat) -> Real:
    return uw(m) * gw(b) / (uw(m) + gw(b)) if b < n else gw(b - n) if b < n + n else gw(b - (n + n)) if b < n + n + nz else uw(b - (n + n + nz))
@table(nb, nu, 3)
def ax(b: Nat, m: Nat, d: Nat) -> Real:
    return (gw(b) * ux(m, d) + uw(m) * gx(b, d)) / (uw(m) + gw(b)) if b < n else gx(b - n, d) + dl(d, 1) * (sgn(m) * 1.5) if b < n + n else gx(b - (n + n), d) if b < n + n + nz else ux(b - (n + n + nz), d)
def GF(a: Nat, b: Nat) -> Real:
    return sum(sum(ac(a, k) * cb(aw(a, k) + aw(b, m), sq3(ax(a, k, 0) - ax(b, m, 0), ax(a, k, 1) - ax(b, m, 1), ax(a, k, 2) - ax(b, m, 2))) for k in range(an(a))) * ac(b, m) for m in range(an(b))) / (2 * PI)
@table(nb, nb)
def GH(a: Nat, b: Nat) -> Real:
    return GF(a, b) if b <= a and mir(a) <= a and (n <= a or mir(a) < a or mir(b) <= b) else 0
def GM(a: Nat, b: Nat) -> Real:
    return GH(a, b) if mir(a) <= a and (n <= a or mir(a) < a or mir(b) <= b) else GH(mir(a), mir(b))
def GA(a: Nat, b: Nat) -> Real:
    return GM(a, b) if b <= a else GM(b, a)
@table(nb, nz)
def OB(b: Nat, i: Nat) -> Real:
    return sum(ac(b, m) * hk(aw(b, m) + gw(i), sq3(ax(b, m, 0) - gx(i, 0), ax(b, m, 1) - gx(i, 1), ax(b, m, 2) - gx(i, 2))) for m in range(an(b)))
def za(k: Nat) -> Real:
    return real(1) if k < n else real(0)
def zb(k: Nat) -> Real:
    return 0.22 if k < n else 1
@table(nb, nz)
def ZO(b: Nat, k: Nat) -> Real:
    return za(k) * OB(b, k) + zb(k) * GA(b, n + n + k)
@table(nz, nz)
def ZZ(k: Nat, l: Nat) -> Real:
    return za(k) * (za(l) * T(k, l) + zb(l) * S(k, l)) + zb(k) * ZO(n + n + k, l) + 10 * (1 - za(k)) * (1 - za(l)) * S(k, l)
def Ut(k: Nat, l: Nat) -> Real: ...
@table(nz, nz)
def UZ(k: Nat, j: Nat) -> Real:
    return sum(Ut(k, i) * ZZ(i, j) for i in range(nz))
assert psd(nz, lambda k, l: dl(k, l) - sum(UZ(k, j) * Ut(l, j) for j in range(nz)))
@table(nb, nz)
def UO(b: Nat, k: Nat) -> Real:
    return sum(Ut(k, i) * ZO(b, i) for i in range(nz))
@table(nb, nb)
def ResL(a: Nat, b: Nat) -> Real:
    return GA(a, b) - sum(UO(a, k) * UO(b, k) for k in range(nz)) if b <= a else 0
def Res(a: Nat, b: Nat) -> Real:
    return ResL(a, b) if b <= a else ResL(b, a)
def vn(a: Nat) -> Nat:
    return 3 if a < n else 1
def vi(a: Nat, t: Nat) -> Nat:
    return t * n + a if a < n else n + a if a < n + n else nz + a
def vc(s: Nat, a: Nat, t: Nat) -> Real:
    return (1 if t == 0 else lam(s) if t == 1 else -0.15 - eps(s) - 0.999952 * 0.22) if a < n else -1
def RV(s: Nat, a: Nat, b: Nat) -> Real:
    return sum(sum(vc(s, a, t) * Res(vi(a, t), vi(b, u)) for t in range(vn(a))) * vc(s, b, u) for u in range(vn(b)))

# ---- Orthonormal orbitals, by Gram-Schmidt: w = 2 s for the main ones, and 2 s + 1 for the penalised ones
def raw(w: Nat, a: Nat, i: Nat) -> Real: ...
def gn(w: Nat) -> Nat:
    return nm if w % 2 == 0 else nq
@table(4, nm, n)
def rawS(w: Nat, a: Nat, j: Nat) -> Real:
    return sum(raw(w, a, i) * S(i, j) for i in range(n))
@table(4, nm, nm)
def rawG(w: Nat, a: Nat, b: Nat) -> Real:
    return sum(rawS(w, a, j) * raw(w, b, j) for j in range(n))
assert all(psd(gn(w), lambda a, b: rawG(w, a, b) - 0.5 * dl(a, b)) for w in range(4))
@table(4, nm, nm, nm + nm)
def GS(w: Nat, k: Nat, a: Nat, b: Nat) -> Real:
    return (rawG(w, a, b) if b < gn(w) else dl(a, b - gn(w))) if k == 0 else GS(w, k - 1, a, b) - GS(w, k - 1, a, k - 1) / GS(w, k - 1, k - 1, k - 1) * GS(w, k - 1, k - 1, b)
@table(4, nm, nm)
def GV(w: Nat, a: Nat, b: Nat) -> Real:
    return GS(w, a, a, gn(w) + b) / sqrt(GS(w, a, a, a))
@table(4, nm, n)
def PQ(w: Nat, a: Nat, i: Nat) -> Real:
    return sum(GV(w, a, b) * raw(w, b, i) for b in range(gn(w)))
def sk(s: Nat, a: Nat) -> Real: ...
def pr(s: Nat, a: Nat) -> Nat: ...
def Ed(s: Nat, i: Nat, a: Nat) -> Real: ...
def hP(s: Nat, a: Nat, b: Nat) -> Real: ...
def XM(s: Nat, v: Nat, a: Nat) -> Real: ...
@table(2, nm + nq, n)
def PE(s: Nat, a: Nat, i: Nat) -> Real:
    return PQ(2 * s, a, i) if a < nm else sk(s, a - nm) * PQ(2 * s + 1, a - nm, i)

# ---- The one-electron lower bound
def LM(s: Nat, l: Nat, a: Nat) -> Real: ...
@table(2, nl, n)
def lp(s: Nat, l: Nat, i: Nat) -> Real:
    return sum(LM(s, l, a) * PE(s, a, i) for a in range(nm + nq))
def Kd(s: Nat, i: Nat, j: Nat) -> Real: ...
@table(2, n, n)
def Kt(s: Nat, i: Nat, j: Nat) -> Real:
    return Kd(s, i, j) + Kd(s, j, i) + Kd(s, mir(i), mir(j)) + Kd(s, mir(j), mir(i))
@table(2, nl, n)
def LS(s: Nat, a: Nat, j: Nat) -> Real:
    return sum(lp(s, a, i) * S(i, j) for i in range(n))
@table(2, n + n, n)
def JT(s: Nat, j: Nat, i: Nat) -> Real:
    return sum(LS(s, a, j) * lp(s, a, i) for a in range(nl)) if j < n else dl(j - n, i)
@table(2, n + n, n)
def JK(s: Nat, a: Nat, j: Nat) -> Real:
    return sum(JT(s, a, i) * Kt(s, i, j) for i in range(n))
def B1(s: Nat, i: Nat, j: Nat) -> Real:
    return 0.999952 * T(i, j) + OB(i, j) + lam(s) * SA(1, i, j) + (-0.15 - eps(s)) * S(i, j) - sum(LS(s, a, i) * LS(s, a, j) for a in range(nl))
def B2(s: Nat, i: Nat, j: Nat) -> Real:
    return (B1(s, i, j) if j < n else -2 * S(i, j - n)) if i < n else 0
def B3(s: Nat, i: Nat, j: Nat) -> Real:
    return B2(s, i, j) + sum(JK(s, i, k) * JT(s, j, k) for k in range(n)) if i < n + n and j < n + n else dl(i, j)
assert all(psd(n + n + npo, lambda i, j: B3(s, i, j) - 1 / mu(s) * RV(s, i, j)) for s in range(2))
assert mu(0) <= 0.4 and eta <= 0.5 and eps(0) + mu(0) / 10 <= -0.73 and 0 <= cs(1, 2) and mu(1) + eta + 0.495 * cs(1, 2) <= 0.999952 and eps(1) + mu(1) / 10 + 0.44 * (1 - cs(1, 2)) ** 2 <= -0.06

@table(2, n, nm)
def EE(s: Nat, i: Nat, a: Nat) -> Real:
    return Ed(s, i, a) + sgn(pr(s, a)) * Ed(s, mir(i), a)
@table(2, n + (nm + nq), n)
def YY(s: Nat, v: Nat, i: Nat) -> Real:
    return dl(v, i) + sum(XM(s, v, a) * PE(s, a, i) for a in range(nm + nq))
@table(2, n + (nm + nq), n)
def YK(s: Nat, v: Nat, j: Nat) -> Real:
    return sum(YY(s, v, i) * Kt(s, i, j) for i in range(n))
@table(2, n + (nm + nq), n + (nm + nq))
def YKY(s: Nat, u: Nat, v: Nat) -> Real:
    return sum(YK(s, u, j) * YY(s, v, j) for j in range(n))
def KB(s: Nat, i: Nat, r: Nat) -> Real: ...
@table(2, n, n)
def KY(s: Nat, i: Nat, j: Nat) -> Real:
    return YKY(s, i, j) + sum(KB(s, i, r) * KB(s, j, r) for r in range(nq)) + cst(5) * dl(i, j) * S(i, j)
@table(2, n, n)
def KI(s: Nat, i: Nat, j: Nat) -> Real:
    return (KY(s, i, j) + KY(s, j, i) + KY(s, mir(i), mir(j)) + KY(s, mir(j), mir(i))) / 4
def C2(s: Nat, a: Nat, b: Nat) -> Real:
    return hP(s, a, b) if a < nm and b < nm else dl(a, b)
def C3(s: Nat, u: Nat, v: Nat) -> Real:
    return (KI(s, u, v) if v < n else 2 * (XM(s, u, v - n) + (EE(s, u, v - n) if v - n < nm else 0))) if u < n else (0 if v < n else 2 * XM(s, u, v - n) - C2(s, u - n, v - n) - sum(LM(s, l, u - n) * LM(s, l, v - n) for l in range(nl)))
assert all(psd(n + (nm + nq), lambda u, v: C3(s, u, v) - YKY(s, u, v)) for s in range(2))
@table(2, n, n)
def VV(s: Nat, j: Nat, i: Nat) -> Real:
    return 0.5 * (dl(j, i) + sum(EE(s, j, a) * PQ(2 * s, a, i) for a in range(nm)))
@table(2, n, n)
def VS(s: Nat, k: Nat, j: Nat) -> Real:
    return sum(VV(s, k, i) * S(i, j) for i in range(n))
@table(2, n, n)
def VG(s: Nat, k: Nat, l: Nat) -> Real:
    return sum(VS(s, k, j) * VV(s, l, j) for j in range(n))
def NY(s: Nat, i: Nat, j: Nat) -> Real:
    return VG(s, i, j) + cst(6) * dl(i, j) * S(i, j)
@table(2, n, n)
def NN(s: Nat, i: Nat, j: Nat) -> Real:
    return (NY(s, i, j) + NY(s, j, i) + NY(s, mir(i), mir(j)) + NY(s, mir(j), mir(i))) / 4
assert all(psd(n, lambda i, j: NN(s, i, j) - VG(s, i, j)) for s in range(2))

# ---- Pair functions, in four blocks b by exchange and mirror symmetry
def li(s: Nat, a: Nat) -> Nat: ...
def lj(s: Nat, a: Nat) -> Nat: ...
def bn(s: Nat, b: Nat) -> Nat: ...
def br(s: Nat, b: Nat) -> Nat: ...
def bp(s: Nat, b: Nat) -> Nat: ...
def pa(s: Nat, b: Nat, u: Nat) -> Nat: ...
def pb(s: Nat, b: Nat, u: Nat) -> Nat: ...
def pos(s: Nat, b: Nat, a: Nat, c: Nat) -> Nat: ...
def gq(k: Nat, s: Nat, b: Nat, r: Nat, a: Nat) -> Nat: ...
def gs1(s: Nat, b: Nat, r: Nat) -> Real: ...
def gs2(s: Nat, b: Nat, a: Nat) -> Real: ...
def RI(i: Nat, j: Nat, k: Nat, l: Nat) -> Real:
    w = PW(i, k) + PW(j, l)
    d = PD(i, k, j, l)
    return S(i, k) * S(j, l) * (rc0 + sum(rc(m) * hk(w + rw(m), d) for m in range(nr)))
def Rt(s: Nat, i: Nat, j: Nat, k: Nat, l: Nat) -> Real:
    return RI(i, j, k, l) + 4 * (KI(s, i, k) * NN(s, j, l) + KI(s, j, l) * NN(s, i, k))
def act(h: Nat, i: Nat, j: Nat) -> Nat:
    return i if h == 0 else j if h == 1 else mir(i) if h == 2 else mir(j)
def chi(b: Nat, h: Nat) -> Real:
    return sgn(b // 2 * (h % 2) + b % 2 * (h // 2))
def RH(s: Nat, h: Nat, a: Nat, c: Nat) -> Real:
    return Rt(s, li(s, a) % n, lj(s, a) % n, act(h, li(s, c) % n, lj(s, c) % n), act(h, lj(s, c) % n, li(s, c) % n))
@table(2, N1, N1, 4)
def RHt(s: Nat, a: Nat, c: Nat, h: Nat) -> Real:
    return RH(s, h, a, c) if c <= a else 0
def RB(s: Nat, b: Nat, a: Nat, c: Nat) -> Real:
    return (2 - dl(a, c)) * sum(chi(b, h) * (RHt(s, a, c, h) if a < N1 else RH(s, h, a, c)) for h in range(4)) if c <= a else 0
@table(2, N0, N0)
def RB0(s: Nat, a: Nat, c: Nat) -> Real:
    return RB(s, 0, a, c)
@table(2, 3, N1, N1)
def RB1(s: Nat, b: Nat, a: Nat, c: Nat) -> Real:
    return RB(s, b + 1, a, c)
@table(2, 4, sz(17), N0)
def gg(s: Nat, b: Nat, r: Nat, a: Nat) -> Real:
    return (real(gq(0, s, b, r, a) + 256 * (gq(1, s, b, r, a) + 256 * (gq(2, s, b, r, a) + 256 * gq(3, s, b, r, a)))) - 2155905152) * gs1(s, b, r) * gs2(s, b, a)
@table(2, 4, N0, sz(17))
def RG(s: Nat, b: Nat, a: Nat, r: Nat) -> Real:
    return (sum(RB0(s, a, c) * gg(s, b, r, c) for c in range(a + 1)) if b == 0 else sum(RB1(s, b - 1, a, c) * gg(s, b, r, c) for c in range(a + 1))) if a < bn(s, b) and r < br(s, b) else 0
assert all(psd(br(s, b), lambda r, t: dl(r, t) - 4 * sum(gg(s, b, r, a) * RG(s, b, a, t) for a in range(bn(s, b)))) for s in range(2) for b in range(4))
def amp(s: Nat, b: Nat, x: Nat, y: Nat, a: Nat) -> Real:
    return EE(s, li(s, a) % n, x) * EE(s, lj(s, a) % n, y) + sgn(b // 2) * (EE(s, lj(s, a) % n, x) * EE(s, li(s, a) % n, y))
# The pairs are grouped by their first (t = 0) or second (t = 1) Gaussian.
def cn(s: Nat, t: Nat, i: Nat) -> Nat: ...
def cx(s: Nat, t: Nat, i: Nat, k: Nat) -> Nat: ...
def cp(s: Nat, t: Nat, a: Nat) -> Nat: ...
def lk(s: Nat, t: Nat, a: Nat) -> Nat:
    return (li(s, a) if t == 0 else lj(s, a)) % n
def GC(s: Nat, b: Nat, r: Nat, y: Nat, i: Nat, t: Nat) -> Real:
    return sum(gg(s, b, r, cx(s, t, i, k)) * EE(s, lk(s, 1 - t, cx(s, t, i, k)), y) if cx(s, t, i, k) < bn(s, b) else 0 for k in range(cn(s, t, i)))
@table(2, 4, sz(17), nm, n)
def GD(s: Nat, b: Nat, r: Nat, y: Nat, i: Nat) -> Real:
    return GC(s, b, r, y, i, 0) + sgn(b // 2) * GC(s, b, r, y, i, 1) if r < br(s, b) else 0
@table(2, nm, n)
def EX(s: Nat, a: Nat, i: Nat) -> Real:
    return EE(s, i, a)
@table(2, 4, sz(17), sz(18))
def GQ(s: Nat, b: Nat, r: Nat, u: Nat) -> Real:
    return 2 * sum(EX(s, pa(s, b, u), i) * GD(s, b, r, pb(s, b, u), i) for i in range(n)) if u < bp(s, b) and r < br(s, b) else 0
@table(2, 4, sz(18), sz(17))
def GP(s: Nat, b: Nat, u: Nat, r: Nat) -> Real:
    return GQ(s, b, r, u)

# ---- The sum of squares for five electrons
def yn(s: Nat, t: Nat, e: Nat) -> Nat: ...
def yq(s: Nat, t: Nat, e: Nat, k: Nat, u: Nat) -> Real: ...
def ys(s: Nat, t: Nat, e: Nat, u: Nat) -> Real: ...
def yp(s: Nat, a: Nat, b: Nat) -> Nat: ...
def fq(s: Nat, k: Nat, a: Nat, b: Nat) -> Real: ...
def zd(s: Nat, a: Nat, b: Nat) -> Real: ...
def pau(s: Nat, a: Nat) -> Real: ...
def pp(s: Nat, a: Nat, b: Nat) -> Nat:
    return (pr(s, a) + pr(s, b)) % 2
@table(2, 2, 2, sz(19), sz(20))
def yf(s: Nat, t: Nat, e: Nat, u: Nat, k: Nat) -> Real:
    return yq(s, t, e, k, u) * ys(s, t, e, u)
@table(2, 2, 2, sz(19), sz(19))
def YL(s: Nat, t: Nat, e: Nat, u: Nat, v: Nat) -> Real:
    return sum(yf(s, t, e, u, k) * yf(s, t, e, v, k) for k in range(yn(s, t, e))) if v <= u else 0
def YT(s: Nat, t: Nat, e: Nat, u: Nat, v: Nat) -> Real:
    return YL(s, t, e, u, v) if v <= u else YL(s, t, e, v, u)
def YG(s: Nat, t: Nat, a: Nat, b: Nat, c: Nat, d: Nat) -> Real:
    return YT(s, t, pp(s, a, b), yp(s, a, b), yp(s, c, d)) if pp(s, a, b) == pp(s, c, d) else 0
@table(2, nm, nm, sz(21))
def FQ(s: Nat, a: Nat, b: Nat, k: Nat) -> Real:
    return fq(s, k, a, b) + fq(s, k, b, a) if pp(s, a, b) == 0 else 0
def YQ(s: Nat, a: Nat, b: Nat, c: Nat, d: Nat) -> Real:
    return sum(FQ(s, a, b, k) * FQ(s, c, d, k) for k in range(sz(21)))
def ZM(s: Nat, a: Nat, b: Nat) -> Real:
    return zd(s, a, b) + zd(s, b, a) if pp(s, a, b) == 0 else 0
def isx(a: Nat) -> Real:
    return dl(2, a) + dl(3, a)
def W2(s: Nat, a: Nat, b: Nat, c: Nat, d: Nat) -> Real:
    return YG(s, 0, c, a, b, d) - YG(s, 1, c, a, b, d) - 2 * YG(s, 1, d, a, b, c) + 0.5 * YQ(s, a, b, c, d) + (dl(a, c) * (abs(cs(s, 6)) + abs(pau(s, a)) + pen(s) * (0.5 * (isx(a) * isx(b)))) - ZM(s, a, c) if b == d else 0)
def W1(s: Nat, b: Nat, d: Nat) -> Real:
    return sum(YG(s, 0, a, b, a, d) + 3 * YG(s, 1, a, b, a, d) - YQ(s, b, a, d, a) for a in range(nm)) - 2 * (YT(s, 0, 0, yp(s, b, d), 1) if pp(s, b, d) == 0 else 0) + 4 * ZM(s, b, d) - dl(b, d) * (8 * abs(cs(s, 6)) + 2 * sum(abs(pau(s, a)) for a in range(nm)) + 4 * abs(pau(s, b)) + pen(s) * (dl(0, b) + dl(1, b) + isx(b)))
def W0(s: Nat) -> Real:
    return YT(s, 0, 0, 1, 1) + sum(YQ(s, a, b, a, b) for a in range(nm) for b in range(nm)) + 20 * abs(cs(s, 6)) + 10 * sum(abs(pau(s, a)) for a in range(nm)) + 5 * pen(s)
def WB(s: Nat, e: Nat, a: Nat, b: Nat, c: Nat, d: Nat) -> Real:
    return 0.5 * (W2(s, a, b, c, d) + W2(s, b, a, d, c) + sgn(e // 2) * (W2(s, a, b, d, c) + W2(s, b, a, c, d)))
def DM(s: Nat, b: Nat, u: Nat, v: Nat) -> Real:
    return ((2 - dl(u, v)) * sum(GP(s, b, u, r) * GP(s, b, v, r) for r in range(br(s, b))) if v <= u else 0) - WB(s, b, pa(s, b, u), pb(s, b, u), pa(s, b, v), pb(s, b, v))
assert all(pos(s, b, x, y) < bp(s, b) and (pp(s, x, y) != b % 2 or (x == y and b // 2 == 1) or (pa(s, b, pos(s, b, x, y)) == min(x, y) and pb(s, b, pos(s, b, x, y)) == max(x, y))) for s in range(2) for b in range(4) for x in range(nm) for y in range(nm))
assert all(psd(bp(s, b), lambda u, v: DM(s, b, u, v)) for s in range(2) for b in range(4))
E0 = -0.03 - sc / 2 * (5 * hk(st, 0) + sum(sum(uq(nw + a) * hk(st, sq3(up(nw + a, 0) - up(nw + b, 0), up(nw + a, 1) - up(nw + b, 1), up(nw + a, 2) - up(nw + b, 2))) for a in range(nc)) * uq(nw + b) for b in range(nc)))
assert all(psd(nm, lambda a, b: ZM(s, a, b)) and psd(nm, lambda a, b: hP(s, a, b) - W1(s, a, b)) and low(s) <= show(E0 + 5 * eps(s) - W0(s)) for s in range(2))

# ---- The ground energy is below ET: a trial function of correlated Gaussians
def pm(p: Nat, i: Nat) -> Nat:
    return (i * (1 + p % 2) + p // 4) % 3 if i < 3 else 3 + (i + 1 + p // 2) % 2
def el(k: Nat, i: Nat, j: Nat) -> Real: ...
def es(k: Nat, i: Nat, d: Nat) -> Real: ...
def ec(k: Nat) -> Real: ...
@table(nk, 5, 5)
def eA(k: Nat, i: Nat, j: Nat) -> Real:
    return sum(el(k, l, i) * el(k, l, j) for l in range(5)) + 0.000000001 * dl(i, j)
def ecg(k: Nat, l: Nat, p: Nat) -> Real:
    @table(5, 10)
    def M0(a: Nat, b: Nat) -> Real:
        return eA(k, a, b) + eA(l, pm(p, a), pm(p, b)) if b < 5 else dl(a, b - 5)
    @table(4, 10)
    def M1(a: Nat, b: Nat) -> Real:
        return M0(a + 1, b) - M0(a + 1, 0) / M0(0, 0) * M0(0, b)
    @table(3, 10)
    def M2(a: Nat, b: Nat) -> Real:
        return M1(a + 1, b) - M1(a + 1, 1) / M1(0, 1) * M1(0, b)
    @table(2, 10)
    def M3(a: Nat, b: Nat) -> Real:
        return M2(a + 1, b) - M2(a + 1, 2) / M2(0, 2) * M2(0, b)
    def row(a: Nat, b: Nat) -> Real:
        return M0(0, b) if a == 0 else M1(0, b) if a == 1 else M2(0, b) if a == 2 else M3(0, b) if a == 3 else M3(1, b) - M3(1, 3) / M3(0, 3) * M3(0, b)
    @table(5, 5)
    def V(a: Nat, b: Nat) -> Real:
        return row(a, 5 + b) / sqrt(row(a, a))
    @table(5, 5)
    def C(i: Nat, j: Nat) -> Real:
        return sum(V(a, i) * V(a, j) for a in range(5))
    @table(5, 5)
    def CA(i: Nat, j: Nat) -> Real:
        return sum(C(i, a) * eA(l, pm(p, a), pm(p, j)) for a in range(5))
    @table(5, 3)
    def df(i: Nat, d: Nat) -> Real:
        return es(k, i, d) - es(l, pm(p, i), d)
    @table(5, 3)
    def e(i: Nat, d: Nat) -> Real:
        return sum(CA(i, j) * df(j, d) for j in range(5))
    @table(5, 3)
    def m(i: Nat, d: Nat) -> Real:
        return sum(eA(k, i, j) * e(j, d) for j in range(5))
    @table(5, 3)
    def c(i: Nat, d: Nat) -> Real:
        return es(k, i, d) - e(i, d)
    kin = sum(3 * sum(eA(k, i, j) * CA(j, i) for j in range(5)) - 2 * sum(m(i, d) * m(i, d) for d in range(3)) for i in range(5))
    pot = sum(sum(cb(C(i, i) + C(j, j) - 2 * C(i, j), sq3(c(i, 0) - c(j, 0), c(i, 1) - c(j, 1), c(i, 2) - c(j, 2))) for j in range(i)) - sum(chg(a) * cb(C(i, i), sq3(c(i, 0) - nuc(a, 0), c(i, 1) - nuc(a, 1), c(i, 2) - nuc(a, 2))) for a in range(3)) for i in range(5))
    return prod(V(a, a) for a in range(5)) ** 3 * exp(-sum(m(i, d) * df(i, d) for d in range(3) for i in range(5))) * (kin + pot - ET)
@table(nk, nk)
def ecgs(k: Nat, l: Nat) -> Real:
    return sum(sgn(p + p // 2) * ecg(k, l, p) for p in range(12)) if l <= k else 0
assert show(sum(ec(k) * sum((2 - dl(k, l)) * ecgs(k, l) * ec(l) for l in range(k + 1)) for k in range(nk))) < 0

# ---- Stationarity of the ground state, tested against sums of determinants
def fc(s: Nat, a: Nat, i: Nat) -> Real: ...
def ci(s: Nat, k: Nat, i: Nat) -> Nat: ...
def cc(s: Nat, m: Nat, k: Nat) -> Real: ...
def xi(s: Nat, k: Nat, i: Nat) -> Nat: ...
def xc(s: Nat, m: Nat, k: Nat) -> Real: ...
def xx(s: Nat, m: Nat, k: Nat) -> Real: ...
no = 4 + nq + 8
@table(2, no, ng)
def OC(s: Nat, u: Nat, i: Nat) -> Real:
    return ((PQ(2 * s, u, i) if u < 4 else PQ(2 * s + 1, u - 4, i)) if i < n else 0) if u < 4 + nq else (0 if i < nz else fc(s, u - (4 + nq), i - nz))
@table(2, 3, no, ng)
def OS(s: Nat, t: Nat, u: Nat, j: Nat) -> Real:
    return sum(OC(s, u, i) * SA(t, i, j) for i in range(ng))
@table(2, 2 * no, 2 * no)
def OV(s: Nat, u: Nat, v: Nat) -> Real:
    return sum(OS(s, u % 2 + v % 2, u // 2, j) * OC(s, v // 2, j) for j in range(ng))
@table(nf, nf)
def H1(i: Nat, j: Nat) -> Real:
    return T(nz + i, nz + j) - sum(chg(a) * (S(nz + i, nz + j) * cb(PW(nz + i, nz + j), sq3(PX(nz + i, nz + j, 0) - nuc(a, 0), PX(nz + i, nz + j, 1) - nuc(a, 1), PX(nz + i, nz + j, 2) - nuc(a, 2)))) for a in range(3))
@table(2, 8, 8)
def FH(s: Nat, a: Nat, b: Nat) -> Real:
    return sum(sum(fc(s, a, i) * H1(i, j) for i in range(nf)) * fc(s, b, j) for j in range(nf))
@table(nf * nf, nf * nf)
def ERI(u: Nat, v: Nat) -> Real:
    return cb(PW(nz + u // nf, nz + u % nf) + PW(nz + v // nf, nz + v % nf), PD(nz + u // nf, nz + u % nf, nz + v // nf, nz + v % nf))
@table(2, 8, 8, nf * nf)
def FD(s: Nat, a: Nat, b: Nat, u: Nat) -> Real:
    return fc(s, a, u // nf) * fc(s, b, u % nf) * S(nz + u // nf, nz + u % nf)
@table(2, 8, 8, nf * nf)
def FJ(s: Nat, a: Nat, b: Nat, v: Nat) -> Real:
    return sum(FD(s, a, b, u) * ERI(u, v) for u in range(nf * nf))
@table(2, 8, 8, 8, 8)
def FE(s: Nat, a: Nat, b: Nat, c: Nat, d: Nat) -> Real:
    return sum(FJ(s, a, b, v) * FD(s, c, d, v) for v in range(nf * nf))
def fo(a: Nat) -> Nat:
    return 2 * (4 + nq + a)
def HP(s: Nat, k: Nat, l: Nat, p: Nat) -> Real:
    def a(i: Nat) -> Nat:
        return ci(s, k, i)
    def b(i: Nat) -> Nat:
        return ci(s, l, pm(p, i))
    def rest(i: Nat, j: Nat) -> Real:
        return prod(1 if t == i or t == j else OV(s, fo(a(t)), fo(b(t))) for t in range(5))
    return sum(FH(s, a(i), b(i)) * rest(i, i) + sum(FE(s, a(i), b(i), a(j), b(j)) * rest(i, j) for j in range(i)) for i in range(5))
def HH(s: Nat, m: Nat, r: Nat) -> Real:
    return sum(sum(cc(s, m, k) * sum(sgn(p + p // 2) * HP(s, k, l, p) for p in range(12)) for k in range(sz(22))) * cc(s, r, l) for l in range(sz(22)))
# The families: 0 Phi, 1 chi, 2 A chi, 3 unused, 4 K xi, 5 a multiple of Phi, 6 xi.
def fn(f: Nat) -> Nat:
    return sz(22) if f == 1 else sz(22) * 5 if f == 2 else sz(23) if f == 6 or f == 4 else 2
def fi(s: Nat, f: Nat, k: Nat, i: Nat) -> Nat:
    return fo(ci(s, k, i)) if f == 1 else fo(ci(s, k // 5, i)) + (1 if i == k % 5 else 0) if f == 2 else 2 * (4 + xi(s, k, i) % nq) if f == 6 or f == 4 else 2 * (2 + k if i == 2 else i % 3)
@table(2, 7, 2, sz(22) * 5 + sz(23))
def fw(s: Nat, f: Nat, m: Nat, k: Nat) -> Real:
    return dl(m, k) if f == 0 else cc(s, m, k) if f == 1 else cc(s, m, k // 5) if f == 2 else xc(s, m, k) if f == 6 else xc(s, m, k) * sum(sk(s, xi(s, k, i) % nq) ** 2 for i in range(5)) if f == 4 else xx(s, m, k)
@table(2, sz(23))
def ky(s: Nat, k: Nat) -> Nat:
    return sum(2 ** (xi(s, k, i) % nq + (0 if i < 3 else nq)) for i in range(5))
def FG(s: Nat, f: Nat, g: Nat, m: Nat, r: Nat) -> Real:
    return sum(sum(0 if f == 4 and (g == 4 or g == 6) and ky(s, k) != ky(s, l) else fw(s, f, m, k) * sum(sgn(p + p // 2) * prod(OV(s, fi(s, f, k, i), fi(s, g, l, pm(p, i))) for i in range(5)) for p in range(12)) for k in range(fn(f))) * fw(s, g, r, l) for l in range(fn(g)))
@table(2, 6, 6, 2, 2)
def GT(s: Nat, f: Nat, g: Nat, m: Nat, r: Nat) -> Real:
    return FG(s, f, g, m, r) if g <= f else 0
def GG(s: Nat, f: Nat, g: Nat, m: Nat, r: Nat) -> Real:
    return FG(s, f, g, m, r) if g == 6 else GT(s, f, g, m, r) if g <= f else GT(s, g, f, r, m)
def tau(s: Nat) -> Real:
    return low(s) + pen(s) - ET - bnd(s)
def rho(s: Nat, f: Nat) -> Real:
    return -bnd(s) if f == 1 else lam(s) if f == 2 else 1 if f == 4 else -1 if f == 5 else 0
def FM(s: Nat, m: Nat, r: Nat) -> Real:
    return 2 * (xx(s, m, r) - GG(s, 5, 1, m, r)) + lam(s) * GG(s, 2, 1, m, r) - bnd(s) * GG(s, 1, 1, m, r) - 1.0001 * (HH(s, m, r) - ET * GG(s, 1, 1, m, r)) - GG(s, 4, 6, m, r) - 1 / tau(s) * sum(sum(rho(s, f) * GG(s, f, g, m, r) for f in range(6)) * rho(s, g) for g in range(6)) - pen(s) * sum((dl(k, m) - GG(s, 0, 1, k, m)) * (dl(k, r) - GG(s, 0, 1, k, r)) for k in range(2))
assert all(0 < tau(s) and psd(2, lambda m, r: show(FM(s, m, r))) and psd(2, lambda m, r: 2 * (dl(m, r) - GG(s, 0, 1, m, r)) - GG(s, 0, 0, m, r) - 1.0001 * GG(s, 1, 1, m, r)) for s in range(2))
assert all(gl(mir(i)) == gl(i) and gx(mir(i), 0) == gx(i, 0) and gx(mir(i), 1) == gx(i, 1) and gx(mir(i), 2) == -gx(i, 2) for i in range(n))
assert 0.22 * 2.067067 < bnd(1) and -0.45 * 2.512530 < bnd(0)
def um(m: Nat) -> Nat: ...
assert all(um(m) < nu and um(um(m)) == m and (m < nw and um(m) == m or nw <= m and nw <= um(m) and uq(um(m)) == uq(m) and up(um(m), 0) == up(m, 0) and up(um(m), 1) == up(m, 1) and up(um(m), 2) == -up(m, 2)) for m in range(nu))
def vm(j: Nat) -> Nat: ...
assert all(vm(j) < npo and vm(vm(j)) == j and pw(vm(j)) == pw(j) and (j < nu and vm(j) == um(j) or nu <= j and nu <= vm(j) and ul(vm(j)) == ul(j) and up(vm(j), 0) == up(j, 0) and up(vm(j), 1) == up(j, 1) and up(vm(j), 2) == -up(j, 2)) for j in range(npo))
assert all(all(cp(s, t, a) < cn(s, t, lk(s, t, a)) and cx(s, t, lk(s, t, a), cp(s, t, a)) == a for b in range(4) for a in range(bn(s, b))) and all(lk(s, t, cx(s, t, i, k)) == i and cp(s, t, cx(s, t, i, k)) == k for i in range(n) for k in range(cn(s, t, i))) for s in range(2) for t in range(2))
```

The certificate's arrays, by value or by size: Kd: 2 × 563 × 563; raw: 4 × 86 × 563; sk: 2 × 21; pr: 2 × 86; Ed: 2 × 563 × 86; hP: 2 × 86 × 86; XM: 2 × 670 × 107; KB: 2 × 563 × 21; LM: 2 × 38 × 107; li: 2 × 4500; lj: 2 × 4500; bn = [[4500, 2600, 2600, 2600], [4500, 2600, 2600, 2600]]; gq: 4 × 2 × 4 × 304 × 4500; gs1: 2 × 4 × 304; gs2: 2 × 4 × 4500; br = [[259, 164, 212, 149], [304, 196, 250, 179]]; bp = [[2088, 1653, 2002, 1653], [2117, 1624, 2031, 1624]]; pa: 2 × 4 × 2117; pb: 2 × 4 × 2117; pos: 2 × 4 × 86 × 86; yq: 2 × 2 × 2 × 101 × 1409; yn = [[[94, 49], [81, 39]], [[101, 50], [86, 39]]]; yp: 2 × 86 × 86; fq: 2 × 2 × 86 × 86; zd: 2 × 86 × 86; pau: 2 × 86; cs: 2 × 7; fc: 2 × 8 × 52; ci: 2 × 48 × 5; cc: 2 × 2 × 8240; xi: 2 × 8240 × 5; xc: 2 × 2 × 8240; xx: 2 × 2 × 8240; cx: 2 × 2 × 563 × 120; cn: 2 × 2 × 563; cp: 2 × 2 × 4500; ys: 2 × 2 × 2 × 1409; um: 54; Ut: 638 × 638; gl: 690; gx: 690 × 3; own: 50; ul: 1566; uq: 54; up: 1566 × 3; rl: 11; rc: 11; pw: 1566; vm: 1566; el: 512 × 5 × 5; es: 512 × 5 × 3; ec: 512; cst = [-18.840880899642183, 7.9130312469091635, 5.5725063791693, 333.35327755748824, 0.408, 2e-11, 1e-11]; sz: 24.

The calls to `show` printed:

```text
[-20.03303208928188397897206 +/- 6.79e-25]
[-18.43025215168940495163953 +/- 2.67e-24]
[-1.211099068289700684794344e-6 +/- 7.94e-24]
[0.0001117294318493563570631432 +/- 5.36e-20]
[3.148493540840822729776667e-14 +/- 1.62e-20]
[2.644466705774970291779723e-14 +/- 1.62e-20]
[0.007002771168770392928038546 +/- 2.98e-20]
[0.001691192625530912737915003 +/- 5.76e-20]
[-0.0001350496918548495936291214 +/- 2.50e-20]
[-0.0001350496918546604253779510 +/- 2.50e-20]
[7.377974056903259341120158e-5 +/- 2.60e-20]
```

## Proof

Comments that start with `-->` or `/->` are Lean's own output: what is new in the first goal and its hypotheses before the next tactic, apart from very long entries. In them, … is a subterm that hasn't changed since that goal or hypothesis was last shown.

```lean
noncomputable section
open MeasureTheory Finset
open Numerics (psd dl sgn)
namespace Pf
abbrev BF (V : Type*) [AddCommGroup V] [Module ℝ V] := V →ₗ[ℝ] V →ₗ[ℝ] ℝ
section
variable {V : Type*} [AddCommGroup V] [Module ℝ V]
def lc (n : ℕ) (c : ℕ → ℝ) (f : ℕ → V) : V := ∑ i ∈ range n, c i • f i
def qf (n m : ℕ) (M : ℕ → ℕ → ℝ) (x y : ℕ → ℝ) : ℝ := ∑ j ∈ range m, (∑ i ∈ range n, x i * M i j) * y j
lemma qf_def (n m M x y) : qf n m M x y = ∑ i ∈ range n, ∑ j ∈ range m, x i * M i j * y j := by
  rw [sum_comm]; /-> ⊢ qf n m M x y = ∑ y_1 ∈ range m, ∑ x_1 ∈ range n, x x_1 * M x_1 y_1 * y y_1 -/ simp only [qf, sum_mul]
lemma psd_qf {n M} (h : psd n M) (x) : 0 ≤ qf n n M x x := by rw [qf_def]; exact h x
lemma qf_congr {n m} {M M' : ℕ → ℕ → ℝ} {x x' y y' : ℕ → ℝ} (h : ∀ i < n, ∀ j < m, M i j = M' i j)
    (hx : ∀ i < n, x i = x' i) (hy : ∀ i < m, y i = y' i) : qf n m M x y = qf n m M' x' y' := by
  simp only [qf_def]; refine sum_congr rfl fun i hi => sum_congr rfl fun j hj => ?_
  --> i : ℕ;  hi : i ∈ range n;  j : ℕ;  hj : j ∈ range m  ⊢ x i * M i j * y j = x' i * M' i j * y' j
  rw [mem_range] at hi hj; /-> hi : i < n;  hj : j < m -/ rw [h i hi j hj, hx i hi, hy j hj]
lemma qf_cg {n m} {M M' : ℕ → ℕ → ℝ} {x y : ℕ → ℝ} (h : ∀ i < n, ∀ j < m, M i j = M' i j) :
    qf n m M x y = qf n m M' x y := qf_congr h (by simp) (by simp)
lemma qf_add (n m) (A B : ℕ → ℕ → ℝ) (x y) : qf n m (fun i j => A i j + B i j) x y = qf n m A x y + qf n m B x y := by
  simp only [qf, mul_add, add_mul, sum_add_distrib]
lemma qf_sub (n m) (A B : ℕ → ℕ → ℝ) (x y) : qf n m (fun i j => A i j - B i j) x y = qf n m A x y - qf n m B x y := by
  simp only [qf, mul_sub, sub_mul, sum_sub_distrib]
lemma qf_mul (n m c) (A : ℕ → ℕ → ℝ) (x y) : qf n m (fun i j => c * A i j) x y = c * qf n m A x y := by
  simp only [qf_def, mul_sum]; /-> ⊢ ∑ i ∈ range n, ∑ j ∈ range m, x i * (c * A i j) * y j = ∑ x_1 ∈ range n, ∑ i ∈ range m, c * (x x_1 * A x_1 i * y i) -/ exact sum_congr rfl fun i _ => sum_congr rfl fun j _ => by ring
lemma qf_dl (n x y) : qf n n dl x y = ∑ i ∈ range n, x i * y i := by
  refine sum_congr rfl fun i hi => ?_; /-> i : ℕ;  hi : i ∈ range n  ⊢ (∑ i_1 ∈ range n, x i_1 * dl i_1 i) * y i = x i * y i -/ simp [dl, mem_range.1 hi]
lemma qf_gram (n m r) (A B : ℕ → ℕ → ℝ) (x y) : qf n m (fun i j => ∑ k ∈ range r, A i k * B j k) x y =
    ∑ k ∈ range r, (∑ i ∈ range n, x i * A i k) * ∑ j ∈ range m, y j * B j k := by
  simp only [sum_mul_sum, qf_def]; rw [sum_comm (s := range r)]
  --> ⊢ ∑ i ∈ range n, ∑ j ∈ range m, (x i * ∑ k ∈ range r, A i k * B j k) * y j = ∑ y_1 ∈ range n, ∑ x_1 ∈ range r, ∑ j ∈ range m, x y_1 * A y_1 x_1 * (y j * B j x_1)
  refine sum_congr rfl fun i _ => ?_; rw [sum_comm]; refine sum_congr rfl fun j _ => ?_
  --> i : ℕ;  x✝¹ : i ∈ range n;  j : ℕ;  x✝ : j ∈ range m
  --> ⊢ (x i * ∑ k ∈ range r, A i k * B j k) * y j = ∑ x_1 ∈ range r, x i * A i x_1 * (y j * B j x_1)
  rw [mul_sum, sum_mul]; /-> ⊢ ∑ i_1 ∈ range r, x i * (A i i_1 * B j i_1) * y j = ∑ x_1 ∈ range r, x i * A i x_1 * (y j * B j x_1) -/ exact sum_congr rfl fun k _ => by ring
lemma qf_split (n m M x) : qf (n+m) (n+m) M x x = qf n n M x x + qf n m (fun i j => M i (n+j)) x (fun j => x (n+j))
    + qf m n (fun i j => M (n+i) j) (fun j => x (n+j)) x + qf m m (fun i j => M (n+i) (n+j)) (fun j => x (n+j)) (fun j => x (n+j)) := by
  simp only [qf_def, sum_range_add, sum_add_distrib]; ring
def cat (n : ℕ) (x y : ℕ → ℝ) (i : ℕ) : ℝ := if i < n then x i else y (i-n)
lemma qf_cat {n m} {M : ℕ → ℕ → ℝ} (A B C : ℕ → ℕ → ℝ) (x y) (h1 : ∀ i < n, ∀ j < n, M i j = A i j) (h2 : ∀ i < n, ∀ j < m, M i (n+j) = B i j)
    (h3 : ∀ i < m, ∀ j < n, M (n+i) j = 0) (h4 : ∀ i < m, ∀ j < m, M (n+i) (n+j) = C i j) :
    qf (n+m) (n+m) M (cat n x y) (cat n x y) = qf n n A x x + qf n m B x y + qf m m C y y := by
  have a : ∀ i < n, cat n x y i = x i := fun i h => if_pos h
  have b : ∀ i < m, cat n x y (n+i) = y i := by simp [cat]
  rw [qf_split, qf_congr h1 a a, qf_congr h2 a b, qf_congr h3 b a, qf_congr h4 b b]; /-> ⊢ qf n n A x x + qf n m B x y + qf m n (fun i j => 0) y x + qf m m C y y = … -/ simp [qf]
lemma lc_congr {n} {c d : ℕ → ℝ} {f g : ℕ → V} (h : ∀ i < n, c i • f i = d i • g i) : lc n c f = lc n d g :=
  sum_congr rfl fun i hi => h i (mem_range.1 hi)
lemma lc_cat (n m x y) (f : ℕ → V) : lc (n+m) (cat n x y) f = lc n x f + lc m y (fun j => f (n+j)) := by
  rw [lc, sum_range_add]; /-> ⊢ ∑ x_1 ∈ range n, cat n x y x_1 • f x_1 + ∑ x_1 ∈ range m, cat n x y (n + x_1) • f (n + x_1) = … -/ congr 1 <;> refine lc_congr fun i h => ?_ <;> simp [cat, h]
lemma lc_map {W : Type*} [AddCommGroup W] [Module ℝ W] (L : V →ₗ[ℝ] W) (n c f) : L (lc n c f) = lc n c fun i => L (f i) := by
  simp [lc]
lemma lc_l (B : BF V) (n c f g) : B (lc n c f) g = ∑ i ∈ range n, c i * B (f i) g := by simp [lc]
lemma lc_r (B : BF V) (n c f g) : B g (lc n c f) = ∑ i ∈ range n, c i * B g (f i) := by simp [lc]
lemma lc_B (B : BF V) (n m c d f g) : B (lc n c f) (lc m d g) = qf n m (fun i j => B (f i) (g j)) c d := by
  rw [lc_r]; /-> ⊢ ∑ i ∈ range m, d i * (B (lc n c f)) (g i) = qf n m (fun i j => (B (f i)) (g j)) c d -/ simp only [lc_l, qf, mul_comm]
lemma lc_lc (n m c) (A : ℕ → ℕ → ℝ) (f : ℕ → V) :
    lc m (fun j => ∑ i ∈ range n, c i * A i j) f = lc n c (fun i => lc m (A i) f) := by
  simp only [lc, smul_sum, sum_smul, mul_smul]; exact sum_comm
lemma lc_add (n) (c d : ℕ → ℝ) (f : ℕ → V) : lc n (fun i => c i + d i) f = lc n c f + lc n d f := by
  simp only [lc, add_smul, sum_add_distrib]
lemma lc_dl (n i) (f : ℕ → V) : lc n (dl i) f = if i < n then f i else 0 := by simp [lc, dl]
def QF (n : ℕ) (M : ℕ → ℕ → ℝ) : BF (ℕ → ℝ) := LinearMap.mk₂ ℝ (qf n n M)
  (by simp [qf, add_mul, sum_add_distrib]) (by simp [qf_def, mul_sum, mul_assoc])
  (by simp [qf, mul_add, sum_add_distrib]) (by intros; simp only [qf, smul_eq_mul, Pi.smul_apply]; rw [mul_sum]; /-> c✝ : ℝ;  m✝ n✝ : ℕ → ℝ  ⊢ ∑ x ∈ range n, (∑ i ∈ range n, m✝ i * M i x) * (c✝ * n✝ x) = ∑ i ∈ range n, c✝ * ((∑ i_1 ∈ range n, m✝ i_1 * M i_1 i) * n✝ i) -/ exact sum_congr rfl fun _ _ => by ring)
lemma qf_qf (n m K) (Y : ℕ → ℕ → ℝ) (x) : qf m m (fun a b => qf n n K (Y a) (Y b)) x x =
    qf n n K (fun i => ∑ a ∈ range m, x a * Y a i) (fun i => ∑ a ∈ range m, x a * Y a i) := by
  have : (fun i => ∑ a ∈ range m, x a * Y a i) = lc m x Y := by ext; /-> ⊢ ∑ a ∈ range m, x a * Y a x✝ = lc m x Y x✝ -/ simp [lc]
  rw [this]; /-> ⊢ qf m m (fun a b => qf n n K (Y a) (Y b)) x x = qf n n K (lc m x Y) (lc m x Y) -/ exact (lc_B (QF n K) m m x x Y Y).symm
lemma qf_list {ι : Type*} (s : Finset ι) (n K) (c : ι → ℝ) (p : ι → ℕ) (hp : ∀ a ∈ s, p a < n) :
    qf n n K (∑ a ∈ s, c a • dl (p a)) (∑ a ∈ s, c a • dl (p a)) = ∑ a ∈ s, ∑ b ∈ s, c a * K (p a) (p b) * c b := by
  show QF n K _ _ = _
  --> ⊢ ((QF n K) (∑ a ∈ s, c a • dl (p a))) (∑ a ∈ s, c a • dl (p a)) = ∑ a ∈ s, ∑ b ∈ s, c a * K (p a) (p b) * c b
  rw [LinearMap.map_sum₂]; refine sum_congr rfl fun a ha => ?_
  --> a : ι;  ha : a ∈ s
  --> ⊢ ((QF n K) (c a • dl (p a))) (∑ a ∈ s, c a • dl (p a)) = ∑ b ∈ s, c a * K (p a) (p b) * c b
  rw [map_sum]; refine sum_congr rfl fun b hb => ?_
  --> b : ι;  hb : b ∈ s  ⊢ ((QF n K) (c a • dl (p a))) (c b • dl (p b)) = c a * K (p a) (p b) * c b
  show qf n n K _ _ = _
  --> ⊢ qf n n K (c a • dl (p a)) (c b • dl (p b)) = c a * K (p a) (p b) * c b
  simp [qf, dl, hp a ha, hp b hb]
lemma qf_tri (n) (M : ℕ → ℕ → ℝ) (h : ∀ i j, M i j = M j i) (x : ℕ → ℝ) :
    qf n n M x x = ∑ i ∈ range n, x i * ∑ j ∈ range (i+1), (2 - dl i j) * M i j * x j := by
  rw [qf_def]
  --> ⊢ ∑ i ∈ range n, ∑ j ∈ range n, x i * M i j * x j = …
  induction n with
  --> ⊢ ∑ i ∈ range 0, ∑ j ∈ range 0, x i * M i j * x j = ∑ i ∈ range 0, …
  | zero => simp
  | succ n ih =>
    --> ih : ∑ i ∈ range n, ∑ j ∈ range n, x i * M i j * x j = ∑ i ∈ range n, x i * ∑ j ∈ range (i + 1), (2 - dl i j) * M i j * x j
    --> ⊢ ∑ i ∈ range (n + 1), ∑ j ∈ range (n + 1), x i * M i j * x j = ∑ i ∈ range (n + 1), …
    conv_rhs => rw [sum_range_succ, ← ih, sum_range_succ]
    --> ⊢ … = ∑ i ∈ range n, ∑ j ∈ range n, x i * M i j * x j + x n * (∑ x_1 ∈ range n, (2 - dl n x_1) * M n x_1 * x x_1 + (2 - dl n n) * M n n * x n)
    simp only [sum_range_succ, sum_add_distrib]
    --> ⊢ ∑ x_1 ∈ range n, ∑ j ∈ range n, x x_1 * M x_1 j * x j + ∑ j ∈ range n, x n * M n j * x j + (∑ x_1 ∈ range n, x x_1 * M x_1 n * x n + x n * M n n * x n) = ∑ x_1 ∈ range n, ∑ j ∈ range n, x x_1 * M x_1 j * x j + …
    have : x n * ∑ j ∈ range n, (2 - dl n j) * M n j * x j = ∑ j ∈ range n, x j * M j n * x n + ∑ j ∈ range n, x n * M n j * x j := by
      rw [mul_sum, ← sum_add_distrib]; refine sum_congr rfl fun j hj => ?_
      --> j : ℕ;  hj : j ∈ range n
      --> ⊢ x n * ((2 - dl n j) * M n j * x j) = x j * M j n * x n + x n * M n j * x j
      rw [dl, if_neg (mem_range.1 hj).ne', h j n]; /-> ⊢ x n * ((2 - 0) * M n j * x j) = x j * M n j * x n + x n * M n j * x j -/ ring
    rw [mul_add, this, dl, if_pos rfl]; /-> ⊢ … = … + (∑ j ∈ range n, x j * M j n * x n + ∑ j ∈ range n, x n * M n j * x j + x n * ((2 - 1) * M n n * x n)) -/ ring
structure PS (B : BF V) : Prop where
  symm : ∀ f g, B f g = B g f
  pos : ∀ f, 0 ≤ B f f
lemma PS.add {B : BF V} (h : PS B) (f g) : B (f+g) (f+g) = B f f + 2 * B f g + B g g := by
  simp [h.symm g f]; /-> ⊢ (B f) f + (B f) g + ((B f) g + (B g) g) = (B f) f + 2 * (B f) g + (B g) g -/ ring
lemma PS.sub {B : BF V} (h : PS B) (f g) : B (f-g) (f-g) = B f f - 2 * B f g + B g g := by
  simp [h.symm g f]; ring
lemma PS.cs {B : BF V} (h : PS B) (f g) {t : ℝ} (ht : 0 < t) : 0 ≤ 1 / t * B f f + 2 * B f g + t * B g g := by
  have := h.pos (f + t • g); rw [h.add] at this; simp at this
  --> this : 0 ≤ (B f) f + 2 * (t * (B f) g) + t * (t * (B g) g)
  refine le_of_le_of_eq (div_nonneg this ht.le) ?_; /-> ⊢ ((B f) f + 2 * (t * (B f) g) + t * (t * (B g) g)) / t = 1 / t * (B f) f + 2 * (B f) g + t * (B g) g -/ field_simp
open scoped MatrixOrder in
lemma psd_fac {n} {M : ℕ → ℕ → ℝ} (h : psd n M) (hs : ∀ i j, M i j = M j i) :
    ∃ B : ℕ → ℕ → ℝ, ∀ i < n, ∀ j < n, M i j = ∑ k ∈ range n, B i k * B j k := by
  have : (Matrix.of fun i j : Fin n => M i j).PosSemidef := by
    refine .of_dotProduct_mulVec_nonneg (by ext i j; simp [hs i j]) fun x => ?_
    --> x : Fin n → ℝ  ⊢ 0 ≤ star x ⬝ᵥ (Matrix.of fun i j => M ↑i ↑j).mulVec x
    simpa [sum_range, dotProduct, Matrix.mulVec, mul_sum, mul_assoc] using h fun i => if h : i < n then x ⟨i, h⟩ else 0
  obtain ⟨B, hB⟩ := CStarAlgebra.nonneg_iff_eq_star_mul_self.mp this.nonneg
  --> B : Matrix (Fin n) (Fin n) ℝ;  hB : (Matrix.of fun i j => M ↑i ↑j) = star B * B
  refine ⟨fun i k => if h : i < n ∧ k < n then B ⟨k, h.2⟩ ⟨i, h.1⟩ else 0, fun i hi j hj => ?_⟩
  --> i : ℕ;  hi : i < n;  j : ℕ;  hj : j < n
  --> ⊢ M i j = ∑ k ∈ range n, (fun i k => if h : i < n ∧ k < n then B ⟨k, ⋯⟩ ⟨i, ⋯⟩ else 0) i k * (fun i k => if h : i < n ∧ k < n then B ⟨k, ⋯⟩ ⟨i, ⋯⟩ else 0) j k
  simpa [sum_range, hi, hj, Matrix.mul_apply] using congrFun₂ hB ⟨i, hi⟩ ⟨j, hj⟩
end

def elim (n : ℕ) (A : ℕ → ℕ → ℝ) : ℕ → ℕ → ℕ → ℝ
  | 0, a, b => if b < n then A a b else dl a (b-n)
  | k+1, a, b => elim n A k a b - elim n A k a k / elim n A k k k * elim n A k k b
def gsv (n : ℕ) (A : ℕ → ℕ → ℝ) (a b : ℕ) : ℝ := elim n A a a (n+b) / √(elim n A a a a)
lemma gs_ok {n} {A : ℕ → ℕ → ℝ} (hs : ∀ i j, A i j = A j i) {e : ℝ} (he : 0 < e)
    (hp : ∀ x, e * ∑ i ∈ range n, x i * x i ≤ qf n n A x x) :
    (∀ a < n, ∀ b < n, qf n n A (gsv n A a) (gsv n A b) = dl a b) ∧ (∀ a b, a < b → gsv n A a b = 0) ∧ ∀ a < n, 0 < gsv n A a a := by
  have h1 : ∀ k a b, k ≤ b → elim n A k a (n+b) = dl a b := by
    intro k; induction k with
    --> ⊢ ∀ (a b : ℕ), 0 ≤ b → elim n A 0 a (n + b) = dl a b
    | zero => simp [elim]
    --> k : ℕ;  ih : ∀ (a b : ℕ), k ≤ b → elim n A k a (n + b) = dl a b
    --> ⊢ ∀ (a b : ℕ), k + 1 ≤ b → elim n A (k + 1) a (n + b) = dl a b
    | succ k ih => intro a b h; rw [elim, ih a b (by omega), ih k b (by omega)]; /-> a b : ℕ;  h : k + 1 ≤ b  ⊢ dl a b - elim n A k a k / elim n A k k k * dl k b = dl a b -/ simp [dl, show k ≠ b by omega]
  have h2 : ∀ k ≤ n, ∀ a < n, ∀ b < n, ∑ i ∈ range n, elim n A k a (n+i) * A i b = elim n A k a b := by
    intro k; induction k with
    --> ⊢ 0 ≤ n → ∀ a < n, ∀ b < n, ∑ i ∈ range n, elim n A 0 a (n + i) * A i b = elim n A 0 a b
    | zero => intro _ a ha b hb; /-> a✝ : 0 ≤ n;  a : ℕ;  ha : a < n;  b : ℕ;  hb : b < n -/ simp [elim, dl, ha, hb]
    | succ k ih =>
      --> k : ℕ;  ih : k ≤ n → ∀ a < n, ∀ b < n, ∑ i ∈ range n, elim n A k a (n + i) * A i b = elim n A k a b
      --> ⊢ k + 1 ≤ n → ∀ a < n, ∀ b < n, ∑ i ∈ range n, elim n A (k + 1) a (n + i) * A i b = elim n A (k + 1) a b
      intro hk a ha b hb
      --> hk : k + 1 ≤ n;  a : ℕ;  ha : a < n;  b : ℕ;  hb : b < n
      simp only [elim, sub_mul, sum_sub_distrib, mul_assoc, ← mul_sum, ih (by omega) a ha b hb, ih (by omega) k hk b hb]
  have h3 : ∀ a < n, (∀ b < a, elim n A a a b = 0) → ∀ b ≤ a,
      qf n n A (fun i => elim n A a a (n+i)) (fun i => elim n A b b (n+i)) = elim n A a a a * dl b a := by
    intro a ha h b hb
    --> a : ℕ;  ha : a < n;  h : ∀ b < a, elim n A a a b = 0;  b : ℕ;  hb : b ≤ a
    rw [qf, sum_eq_single_of_mem a (mem_range.2 ha), h2 a ha.le a ha a ha, h1 b b a hb]
    --> ⊢ ∀ b_1 ∈ range n, b_1 ≠ a → (∑ i ∈ range n, elim n A a a (n + i) * A i b_1) * elim n A b b (n + b_1) = 0
    intro j hj hne; rw [h2 a ha.le a ha j (mem_range.1 hj)]
    --> j : ℕ;  hj : j ∈ range n;  hne : j ≠ a  ⊢ elim n A a a j * elim n A b b (n + j) = 0
    rcases lt_or_gt_of_ne hne with l | l
    --> l : j < a
    · simp [h j l]
    --> l : a < j
    · rw [h1 b b j (by omega)]; /-> ⊢ elim n A a a j * dl b j = 0 -/ simp [dl, show b ≠ j by omega]
  have h4 : ∀ a < n, (∀ b < a, elim n A a a b = 0) → 0 < elim n A a a a := by
    intro a ha h
    --> a : ℕ;  ha : a < n;  h : ∀ b < a, elim n A a a b = 0
    have := hp fun i => elim n A a a (n+i)
    --> this : e * ∑ i ∈ range n, elim n A a a (n + i) * elim n A a a (n + i) ≤ qf n n A (fun i => elim n A a a (n + i)) fun i => elim n A a a (n + i)
    rw [h3 a ha h a le_rfl, dl, if_pos rfl, mul_one] at this
    --> this : e * ∑ i ∈ range n, elim n A a a (n + i) * elim n A a a (n + i) ≤ elim n A a a a
    exact (mul_pos he (sum_pos' (fun _ _ => mul_self_nonneg _) ⟨a, mem_range.2 ha, by simp [h1, dl]⟩)).trans_le this
  have h5 : ∀ k ≤ n, ∀ a, ∀ b < k, elim n A k a b = 0 := by
    intro k; induction k with
    --> ⊢ 0 ≤ n → ∀ (a b : ℕ), b < 0 → elim n A 0 a b = 0
    | zero => simp
    | succ k ih =>
      --> k : ℕ;  ih : k ≤ n → ∀ (a b : ℕ), b < k → elim n A k a b = 0
      --> ⊢ k + 1 ≤ n → ∀ (a b : ℕ), b < k + 1 → elim n A (k + 1) a b = 0
      intro hk a b hb; replace ih := ih (by omega); rw [elim]
      --> hk : k + 1 ≤ n;  a b : ℕ;  hb : b < k + 1;  ih : ∀ (a b : ℕ), b < k → elim n A k a b = 0
      --> ⊢ elim n A k a b - elim n A k a k / elim n A k k k * elim n A k k b = 0
      rcases Nat.lt_succ_iff_lt_or_eq.1 hb with l | rfl
      --> l : b < k
      · simp [ih _ b l]
      --> hk : b + 1 ≤ n;  hb : b < b + 1;  ih : ∀ (a b_1 : ℕ), b_1 < b → elim n A b a b_1 = 0
      --> ⊢ elim n A b a b - elim n A b a b / elim n A b b b * elim n A b b b = 0
      · have := h4 b hk (ih b); field_simp; /-> this : 0 < elim n A b b b  ⊢ elim n A b a b * (1 - 1) = 0 -/ ring
  have h6 := fun a (ha : a < n) => h4 a ha (h5 a ha.le a)
  --> h6 : ∀ a < n, 0 < elim n A a a a
  refine ⟨fun a ha b hb => ?_, fun a b h => by simp [gsv, h1 a a b h.le, dl, h.ne], fun a ha => by simpa [gsv, h1, dl] using h6 a ha⟩
  --> a : ℕ;  ha : a < n;  b : ℕ;  hb : b < n  ⊢ qf n n A (gsv n A a) (gsv n A b) = dl a b
  wlog l : b ≤ a generalizing a b
  --> this : ∀ a < n, ∀ b < n, b ≤ a → qf n n A (gsv n A a) (gsv n A b) = dl a b;  l : ¬b ≤ a
  · have := this b hb a ha (by omega)
    --> this : qf n n A (gsv n A b) (gsv n A a) = dl b a
    rw [qf_def, sum_comm] at this; rw [qf_def, show dl a b = dl b a by simp [dl, eq_comm], ← this]
    --> this : ∑ y ∈ range n, ∑ x ∈ range n, gsv n A b x * A x y * gsv n A a y = dl b a
    --> ⊢ ∑ i ∈ range n, ∑ j ∈ range n, gsv n A a i * A i j * gsv n A b j = ∑ y ∈ range n, ∑ x ∈ range n, gsv n A b x * A x y * gsv n A a y
    exact sum_congr rfl fun i _ => sum_congr rfl fun j _ => by rw [hs i j]; /-> i : ℕ;  x✝¹ : i ∈ range n;  j : ℕ;  x✝ : j ∈ range n  ⊢ gsv n A a i * A j i * gsv n A b j = gsv n A b j * A j i * gsv n A a i -/ ring
  --> l : b ≤ a
  have : qf n n A (gsv n A a) (gsv n A b) = elim n A a a a * dl b a / (√(elim n A a a a) * √(elim n A b b b)) := by
    rw [← h3 a ha (h5 a ha.le a) b l]; simp only [qf_def, gsv, sum_div]
    --> ⊢ ∑ i ∈ range n, ∑ j ∈ range n, elim n A a a (n + i) / √(elim n A a a a) * A i j * (elim n A b b (n + j) / √(elim n A b b b)) = ∑ x ∈ range n, ∑ i ∈ range n, elim n A a a (n + x) * A x i * elim n A b b (n + i) / …
    exact sum_congr rfl fun i _ => sum_congr rfl fun j _ => by ring
  rw [this]; by_cases h : a = b
  --> h : a = b  ⊢ elim n A a a a * dl b a / (√(elim n A a a a) * √(elim n A b b b)) = dl a b
  · subst h; rw [Real.mul_self_sqrt (h6 a ha).le]; /-> hb : a < n;  l : a ≤ a;  this : qf n n A (gsv n A a) (gsv n A a) = elim n A a a a * dl a a / (√(elim n A a a a) * √(elim n A a a a))  ⊢ elim n A a a a * dl a a / elim n A a a a = dl a a -/ field_simp [(h6 a ha).ne']
  --> h : ¬a = b  ⊢ elim n A a a a * dl b a / (√(elim n A a a a) * √(elim n A b b b)) = dl a b
  · simp [dl, h, Ne.symm h]

section
variable {E F : Type*} [NormedAddCommGroup E] [NormedAddCommGroup F] {f g : E → ℝ}
def Tem (f : E → ℝ) : Prop := Continuous f ∧ ∃ a C, ∀ x, |f x| ≤ C * Real.exp (a * ‖x‖)
def Dec (f : E → ℝ) : Prop := Continuous f ∧ ∀ a, ∃ C, ∀ x, |f x| ≤ C * Real.exp (a * ‖x‖)
lemma Dec.tem (h : Dec f) : Tem f := ⟨h.1, 0, h.2 0⟩
lemma cnn {a C : ℝ} (h : ∀ x, |f x| ≤ C * Real.exp (a * ‖x‖)) : 0 ≤ C := by simpa using (abs_nonneg _).trans (h 0)
lemma Dec.of (hc : Continuous f) (h : ∀ a ≤ 0, ∃ C, ∀ x, |f x| ≤ C * Real.exp (a * ‖x‖)) : Dec f := by
  refine ⟨hc, fun a => ?_⟩; obtain ⟨C, h⟩ := h (min a 0) (by simp); have := cnn h
  --> a C : ℝ;  h : ∀ (x : E), |f x| ≤ C * Real.exp (min a 0 * ‖x‖);  this : 0 ≤ C
  --> ⊢ ∃ C, ∀ (x : E), |f x| ≤ C * Real.exp (a * ‖x‖)
  exact ⟨C, fun x => (h x).trans (by gcongr; /-> x : E  ⊢ min a 0 ≤ a -/ simp)⟩
lemma Tem.bdd (hc : Continuous f) (C) (h : ∀ x, |f x| ≤ C) : Tem f := ⟨hc, 0, C, by simpa⟩
lemma Dec.bd (h : Dec f) : ∃ C, ∀ x, |f x| ≤ C := by simpa using h.2 0
lemma Dec.tc (h : Dec f) {u : F → E} (hu : Continuous u) : Tem fun x => f (u x) := by
  obtain ⟨C, hC⟩ := h.bd; /-> C : ℝ;  hC : ∀ (x : E), |f x| ≤ C -/ exact .bdd (h.1.comp hu) C fun _ => hC _
lemma Tem.const (c : ℝ) : Tem fun _ : E => c := .bdd continuous_const _ fun _ => le_rfl
lemma bmul {a b C D : ℝ} (h : ∀ x, |f x| ≤ C * Real.exp (a * ‖x‖)) (k : ∀ x, |g x| ≤ D * Real.exp (b * ‖x‖)) (x) :
    |f x * g x| ≤ C * D * Real.exp ((a+b) * ‖x‖) := by
  rw [abs_mul, add_mul, Real.exp_add]
  --> ⊢ |f x| * |g x| ≤ C * D * (Real.exp (a * ‖x‖) * Real.exp (b * ‖x‖))
  exact (mul_le_mul (h x) (k x) (abs_nonneg _) ((abs_nonneg _).trans (h x))).trans_eq (by ring)
lemma Tem.mul (h : Tem f) (k : Tem g) : Tem fun x => f x * g x := by
  obtain ⟨c, a, C, h⟩ := h; obtain ⟨d, b, D, k⟩ := k; exact ⟨c.mul d, _, _, bmul h k⟩
lemma Tem.md (h : Tem f) (k : Dec g) : Dec fun x => f x * g x := by
  obtain ⟨c, a, C, h⟩ := h; refine ⟨c.mul k.1, fun b => ?_⟩; obtain ⟨D, k⟩ := k.2 (b-a)
  --> c : Continuous f;  a C : ℝ;  h : ∀ (x : E), |f x| ≤ C * Real.exp (a * ‖x‖);  b D : ℝ
  --> k : ∀ (x : E), |g x| ≤ D * Real.exp ((b - a) * ‖x‖)
  --> ⊢ ∃ C, ∀ (x : E), |(fun x => f x * g x) x| ≤ C * Real.exp (b * ‖x‖)
  exact ⟨C*D, by simpa using bmul h k⟩
lemma Dec.cg (h : Dec f) (e : ∀ x, f x = g x) : Dec g := funext e ▸ h
lemma Dec.mt (k : Dec g) (h : Tem f) : Dec fun x => g x * f x := (h.md k).cg fun _ => mul_comm _ _
lemma Dec.mul (h : Dec f) (k : Dec g) : Dec fun x => f x * g x := h.tem.md k
lemma Dec.cm (k : Dec g) (c : ℝ) : Dec fun x => c * g x := (Tem.const c).md k
lemma Dec.zero : Dec fun _ : E => 0 := ⟨continuous_const, fun a => ⟨0, by simp⟩⟩
lemma Dec.add (h : Dec f) (k : Dec g) : Dec fun x => f x + g x := by
  refine ⟨h.1.add k.1, fun a => ?_⟩; obtain ⟨C, h⟩ := h.2 a; obtain ⟨D, k⟩ := k.2 a
  exact ⟨C+D, fun x => by linarith [h x, k x, abs_add_le (f x) (g x)]⟩
lemma Dec.sub (h : Dec f) (k : Dec g) : Dec fun x => f x - g x := (h.add (k.cm (-1))).cg fun _ => by ring
lemma Dec.sum {ι : Type*} (s : Finset ι) {f : ι → E → ℝ} (h : ∀ i, Dec (f i)) : Dec fun x => ∑ i ∈ s, f i x := …  -- left out, as it's much like another proof
lemma Dec.comp (h : Dec f) {u : F → E} (hu : Continuous u) (c) (hc : ∀ x, ‖x‖ ≤ ‖u x‖ + c) : Dec fun x => f (u x) := by
  refine .of (h.1.comp hu) fun a ha => ?_; obtain ⟨C, h⟩ := h.2 a; have := cnn h
  --> a : ℝ;  ha : a ≤ 0;  C : ℝ;  h : ∀ (x : E), |f x| ≤ C * Real.exp (a * ‖x‖);  this : 0 ≤ C
  --> ⊢ ∃ C, ∀ (x : F), |f (u x)| ≤ C * Real.exp (a * ‖x‖)
  refine ⟨C * Real.exp (-a*c), fun x => (h _).trans ?_⟩
  --> x : F  ⊢ C * Real.exp (a * ‖u x‖) ≤ C * Real.exp (-a * c) * Real.exp (a * ‖x‖)
  rw [mul_assoc, ← Real.exp_add]; gcongr C * Real.exp ?_; /-> ⊢ a * ‖u x‖ ≤ -a * c + a * ‖x‖ -/ nlinarith [hc x]
lemma Dec.shift (h : Dec f) (v : E) : Dec fun x => f (x + v) := h.comp (by fun_prop) ‖v‖ fun x => norm_le_add_norm_add x v
lemma Dec.gauss {q : E → ℝ} (hq : Continuous q) {e : ℝ} (he : 0 < e) (h : ∀ x, e * ‖x‖^2 ≤ q x) : Dec fun x => Real.exp (-q x) := by
  refine ⟨by fun_prop, fun a => ⟨Real.exp (e * (a/e/2)^2), fun x => ?_⟩⟩
  --> a : ℝ;  x : E  ⊢ |(fun x => Real.exp (-q x)) x| ≤ Real.exp (e * (a / e / 2) ^ 2) * Real.exp (a * ‖x‖)
  rw [Real.abs_exp, ← Real.exp_add]; gcongr
  --> ⊢ -q x ≤ e * (a / e / 2) ^ 2 + a * ‖x‖
  have : a = e * (a/e) := by field_simp
  generalize a / e = b at this; subst this
  --> b : ℝ  ⊢ -q x ≤ e * (b / 2) ^ 2 + e * b * ‖x‖
  nlinarith [h x, mul_nonneg he.le (sq_nonneg (‖x‖ + b/2))]
lemma Dec.cpt (hc : Continuous f) (h : HasCompactSupport f) : Dec f := by
  refine ⟨hc, fun a => ?_⟩
  obtain ⟨C, h⟩ := (h.mul_right (f' := fun x => (Real.exp (a * ‖x‖))⁻¹)).exists_bound_of_continuous (hc.mul (by fun_prop (disch := simp)))
  exact ⟨C, fun x => (div_le_iff₀ (Real.exp_pos _)).1 (by simpa [div_eq_mul_inv] using h x)⟩
variable [NormedSpace ℝ E]
lemma Tem.aff (L : E →L[ℝ] ℝ) (c : ℝ) : Tem fun x => L x + c := by
  refine ⟨by fun_prop, 1, ‖L‖ + |c|, fun x => ?_⟩
  --> x : E  ⊢ |(fun x => L x + c) x| ≤ (‖L‖ + |c|) * Real.exp (1 * ‖x‖)
  have a := L.le_opNorm x; have b := Real.add_one_le_exp (1 * ‖x‖); rw [Real.norm_eq_abs] at a
  --> a : |L x| ≤ ‖L‖ * ‖x‖;  b : 1 * ‖x‖ + 1 ≤ Real.exp (1 * ‖x‖)
  nlinarith [abs_add_le (L x) c, norm_nonneg L, norm_nonneg x, abs_nonneg c]
variable (E) in
def DS : Submodule ℝ (E → ℝ) := ⟨⟨⟨{f | Dec f}, Dec.add⟩, Dec.zero⟩, fun c _ h => Dec.cm h c⟩
structure Sm (f : E → ℝ) : Prop where
  cd : ContDiff ℝ (⊤ : ℕ∞) f
  dec : Dec f
  dv : ∀ v, Dec fun x => fderiv ℝ f x v
lemma Sm.df (h : Sm f) (x) : DifferentiableAt ℝ f x := h.cd.differentiable (by simp) x
variable (E) in
def S1 : Submodule ℝ (E → ℝ) where
  carrier := {f | Sm f}
  add_mem' {f g} (h : Sm f) (k : Sm g) := ⟨h.cd.add k.cd, h.dec.add k.dec, fun v => ((h.dv v).add (k.dv v)).cg fun x => by simp [fderiv_add (h.df x) (k.df x)]⟩
  zero_mem' := ⟨contDiff_const, .zero, fun v => by simpa using Dec.zero⟩
  smul_mem' c f (h : Sm f) := ⟨h.cd.const_smul c, h.dec.cm c, fun v => ((h.dv v).cm c).cg fun x => by simp [fderiv_const_smul (h.df x)]⟩
lemma dec (f : DS E) : Dec f.1 := f.2
lemma sm (f : S1 E) : Sm f.1 := f.2
lemma sd (f : S1 E) : Dec f.1 := (sm f).dec
def inc : S1 E →ₗ[ℝ] DS E := ⟨⟨fun f => ⟨f.1, sd f⟩, fun _ _ => rfl⟩, fun _ _ => rfl⟩
@[simp] lemma inc_ap (f : S1 E) : (inc f).1 = f.1 := rfl
def dv (v : E) : S1 E →ₗ[ℝ] DS E where
  toFun f := ⟨fun x => fderiv ℝ f.1 x v, (sm f).dv v⟩
  map_add' f g := by ext x; /-> x : E  ⊢ ↑⟨fun x => (fderiv ℝ (↑(f + g)) x) v, ⋯⟩ x = ↑(⟨fun x => (fderiv ℝ (↑f) x) v, ⋯⟩ + ⟨fun x => (fderiv ℝ (↑g) x) v, ⋯⟩) x -/ simp [fderiv_add ((sm f).df x) ((sm g).df x)]
  map_smul' c f := by ext x; /-> x : E  ⊢ ↑⟨fun x => (fderiv ℝ (↑(c • f)) x) v, ⋯⟩ x = ↑((RingHom.id ℝ) c • ⟨fun x => (fderiv ℝ (↑f) x) v, ⋯⟩) x -/ simp [fderiv_const_smul ((sm f).df x)]
lemma dv_ap (v : E) (f : S1 E) (x) : (dv v f).1 x = fderiv ℝ f.1 x v := rfl
lemma hline {x v : E} {t : ℝ} (h : DifferentiableAt ℝ f (x + t • v)) : HasDerivAt (fun t : ℝ => f (x + t • v)) (fderiv ℝ f (x + t • v) v) t :=
  h.hasFDerivAt.comp_hasDerivAt t (f := fun t : ℝ => x + t • v) (by simpa using ((hasDerivAt_id t).smul_const v).const_add x)
lemma fd_line {x v : E} {d : ℝ} (h : DifferentiableAt ℝ f x) (k : HasDerivAt (fun t : ℝ => f (x + t • v)) d 0) : fderiv ℝ f x v = d := by
  simpa using (hline (t := 0) (x := x) (v := v) (by simpa)).unique k
def shf (v : E) : S1 E →ₗ[ℝ] S1 E := ⟨⟨fun f => ⟨fun x => f.1 (x+v), (sm f).cd.comp (by fun_prop), (sd f).shift v,
  fun w => by simpa only [fderiv_comp_add_right] using ((sm f).dv w).shift v⟩, fun _ _ => rfl⟩, fun _ _ => rfl⟩
@[simp] lemma shf_ap (v : E) (f : S1 E) (x) : (shf v f).1 x = f.1 (x+v) := rfl
def Aop (v : E) : S1 E →ₗ[ℝ] S1 E := (1/2 : ℝ) • (shf v + shf (-v))
lemma Aop_ap (v : E) (f : S1 E) (x) : (Aop v f).1 x = (f.1 (x+v) + f.1 (x + -v)) / 2 := by simp [Aop]; /-> ⊢ 2⁻¹ * ↑f (x + v) + 2⁻¹ * ↑f (x + -v) = (↑f (x + v) + ↑f (x + -v)) / 2 -/ ring
lemma lc_ap {P : Submodule ℝ (E → ℝ)} (n c) (f : ℕ → P) (x) : (lc n c f).1 x = ∑ i ∈ range n, c i * (f i).1 x := by simp [lc]
variable [FiniteDimensional ℝ E] [MeasureSpace E] [BorelSpace E] [Measure.IsAddHaarMeasure (volume : Measure E)]
lemma int_exp : Integrable fun x : E => Real.exp (-((Module.finrank ℝ E : ℝ) + 1) * ‖x‖) := by
  refine (integrable_one_add_norm (r := Module.finrank ℝ E + 1) (by simp)).mono' (by fun_prop) (.of_forall fun x => ?_)
  rw [Real.rpow_def_of_pos (by positivity), Real.norm_eq_abs, Real.abs_exp, Real.exp_le_exp]
  have := Real.log_le_sub_one_of_pos (show 0 < 1 + ‖x‖ by positivity)
  nlinarith [(Module.finrank ℝ E).cast_nonneg (α := ℝ)]
lemma Dec.int (h : Dec f) : Integrable f := by
  obtain ⟨C, k⟩ := h.2 (-((Module.finrank ℝ E : ℝ) + 1))
  --> C : ℝ;  k : ∀ (x : E), |f x| ≤ C * Real.exp (-(↑(Module.finrank ℝ E) + 1) * ‖x‖)
  exact (int_exp.const_mul C).mono' h.1.aestronglyMeasurable (.of_forall k)
lemma iadd (h : Dec f) (k : Dec g) : ∫ x, (f x + g x) = (∫ x, f x) + ∫ x, g x := integral_add h.int k.int
lemma isub (h : Dec f) (k : Dec g) : ∫ x, (f x - g x) = (∫ x, f x) - ∫ x, g x := integral_sub h.int k.int
lemma isum {ι : Type*} (s : Finset ι) {f : ι → E → ℝ} (h : ∀ i, Dec (f i)) : ∫ x, ∑ i ∈ s, f i x = ∑ i ∈ s, ∫ x, f i x :=
  integral_finset_sum _ fun i _ => (h i).int
/-- A rapidly decaying function with a given integral. -/
structure HI (f : E → ℝ) (a : ℝ) : Prop where
  dec : Dec f
  eq : ∫ x, f x = a
lemma Dec.hi (h : Dec f) : HI f (∫ x, f x) := ⟨h, rfl⟩
lemma HI.add {a b} (h : HI f a) (k : HI g b) : HI (fun x => f x + g x) (a+b) := ⟨h.1.add k.1, by rw [iadd h.1 k.1, h.2, k.2]⟩
lemma HI.sub {a b} (h : HI f a) (k : HI g b) : HI (fun x => f x - g x) (a-b) := ⟨h.1.sub k.1, by rw [isub h.1 k.1, h.2, k.2]⟩
lemma HI.cm {a} (h : HI f a) (c : ℝ) : HI (fun x => c * f x) (c*a) := ⟨h.1.cm c, by rw [integral_const_mul, h.2]⟩
lemma HI.sum {ι : Type*} (s : Finset ι) {f : ι → E → ℝ} {a : ι → ℝ} (h : ∀ i, HI (f i) (a i)) : HI (fun x => ∑ i ∈ s, f i x) (∑ i ∈ s, a i) :=
  ⟨.sum s fun i => (h i).1, by rw [isum s fun i => (h i).1]; /-> ⊢ ∑ i ∈ s, ∫ (x : E), f i x = ∑ i ∈ s, a i -/ simp only [(h _).2]⟩
lemma HI.cg {a b} (h : HI f a) (e : ∀ x, f x = g x) (k : a = b) : HI g b := funext e ▸ k ▸ h
lemma HI.le {a b} (h : HI f a) (k : HI g b) (l : ∀ x, f x ≤ g x) : a ≤ b := h.2 ▸ k.2 ▸ integral_mono h.1.int k.1.int l
lemma HI.un {a b} (h : HI f a) (k : HI g b) (l : ∀ x, f x = g x) : a = b := (h.cg l rfl).2.symm.trans k.2
lemma HI.nn {a} (h : HI f a) (l : ∀ x, 0 ≤ f x) : 0 ≤ a := h.2 ▸ integral_nonneg l
lemma HI.shift {a} (h : HI f a) (v : E) : HI (fun x => f (x+v)) a := ⟨h.1.shift v, by rw [integral_add_right_eq_self, h.2]⟩
def Wt (w : E → ℝ) : Prop := ∀ f, Dec f → Integrable fun x => w x * f x
lemma Tem.wt (h : Tem f) : Wt f := fun _ k => (h.md k).int
def wf (w : E → ℝ) (h : Wt w) : BF (DS E) := LinearMap.mk₂ ℝ (fun f g => ∫ x, w x * (f.1 x * g.1 x))
  (fun f g k => by simpa [add_mul, mul_add] using integral_add (h _ ((dec f).mul (dec k))) (h _ ((dec g).mul (dec k))))
  (fun c f g => by rw [smul_eq_mul, ← integral_const_mul]; congr 1; ext; simp; /-> x✝ : E  ⊢ w x✝ * (c * ↑f x✝ * ↑g x✝) = c * (w x✝ * (↑f x✝ * ↑g x✝)) -/ ring)
  (fun k f g => by simpa [add_mul, mul_add] using integral_add (h _ ((dec k).mul (dec f))) (h _ ((dec k).mul (dec g))))
  (fun c f g => by rw [smul_eq_mul, ← integral_const_mul]; congr 1; ext; simp; /-> x✝ : E  ⊢ w x✝ * (↑f x✝ * (c * ↑g x✝)) = c * (w x✝ * (↑f x✝ * ↑g x✝)) -/ ring)
lemma wf_ap (w : E → ℝ) (h f g) : wf w h f g = ∫ x, w x * (f.1 x * g.1 x) := rfl
lemma wf_symm (w : E → ℝ) (h f g) : wf w h f g = wf w h g f := by simp only [wf_ap, mul_comm]
def ip : BF (DS E) := wf _ (Tem.const 1).wt
lemma ip_ap (f g : DS E) : ip f g = ∫ x, f.1 x * g.1 x := by simp [ip, wf_ap]
lemma hip (f g : DS E) : HI (fun x => f.1 x * g.1 x) (ip f g) := ⟨(dec f).mul (dec g), (ip_ap f g).symm⟩
lemma ipS : PS (ip (E := E)) := ⟨wf_symm _ _, fun f => (hip f f).nn fun _ => mul_self_nonneg _⟩
def jp : BF (S1 E) := ip.compl₁₂ inc inc
lemma jp_ip (f g : S1 E) : ip (inc f) (inc g) = jp f g := rfl
lemma hjp (f g : S1 E) : HI (fun x => f.1 x * g.1 x) (jp f g) := hip (inc f) (inc g)
lemma jpS : PS (jp (E := E)) := ⟨fun _ _ => ipS.symm _ _, fun _ => ipS.pos _⟩
lemma shf_adj (v : E) (f g : S1 E) : jp (shf v f) g = jp f (shf (-v) g) := (hjp _ _).un ((hjp _ _).shift v) (by simp)
lemma Aop_adj (v : E) (f g : S1 E) : jp (Aop v f) g = jp f (Aop v g) := by simp [Aop, shf_adj, add_comm]
lemma Aop_self (v : E) (f : S1 E) : jp (Aop v f) f = jp f (shf v f) := by
  have := shf_adj (-v) f f; rw [neg_neg] at this; simp [Aop, this, jpS.symm (shf v f) f]; /-> this : (jp ((shf (-v)) f)) f = (jp f) ((shf v) f)  ⊢ 2⁻¹ * (jp f) ((shf v) f) + 2⁻¹ * (jp f) ((shf v) f) = (jp f) ((shf v) f) -/ ring
lemma ibp (v : E) (hf : Dec f) (hg : Dec g) (h : ∀ x, HasDerivAt (fun t : ℝ => f (x + t • v)) (g x) 0) : HI g 0 := by
  refine ⟨hg, ?_⟩
  --> ⊢ ∫ (x : E), g x = 0
  simpa using integral_bilinear_hasLineDerivAt_right_eq_neg_left_of_integrable (μ := volume) (f := fun _ : E => (1:ℝ)) (f' := fun _ => 0) (g := f) (g' := g) (v := v)
    (B := ContinuousLinearMap.mul ℝ ℝ) (by simp) (by simpa using hg.int) (by simpa using hf.int) (fun x _ => hasDerivAt_const _ _) fun x _ => h x
lemma dline (f : S1 E) (x v : E) : HasDerivAt (fun t : ℝ => f.1 (x + t • v)) ((dv v f).1 x) 0 := by
  simpa [dv_ap] using hline (t := 0) (x := x) (v := v) ((sm f).df _)
end

abbrev Cfg := Fin 5 → Space
open Function (update)
lemma nupd (x : Cfg) (i y) : ‖y‖ ≤ ‖update x i y‖ := by simpa using norm_le_pi_norm (update x i y) i
lemma Dec.upd {F : Cfg → ℝ} (h : Dec F) (x i) : Dec fun y => F (update x i y) := h.comp (by fun_prop) 0 (by simpa using nupd x i)
lemma Dec.marg {F : Cfg → ℝ} {g : Space → ℝ} (h : Dec F) (hg : Dec g) (i) : Dec fun x : Cfg => g (x i) * ∫ y, F (update x i y) := by
  have hi := int_exp (E := Space); have hb : -((Module.finrank ℝ Space : ℝ) + 1) ≤ 0 := by simp; /-> hi : Integrable (fun x => Real.exp (-(↑(Module.finrank ℝ Space) + 1) * ‖x‖)) volume  ⊢ -1 ≤ 3 -/ norm_num
  --> hi : Integrable (fun x => Real.exp (-(↑(Module.finrank ℝ Space) + 1) * ‖x‖)) volume
  generalize -((Module.finrank ℝ Space : ℝ) + 1) = b at hi hb
  --> b : ℝ;  hi : Integrable (fun x => Real.exp (b * ‖x‖)) volume;  hb : b ≤ 0
  have key : ∀ a ≤ 0, ∃ C, ∀ (x : Cfg) y, ‖F (update x i y)‖ ≤ C * Real.exp (a * (‖x‖ - ‖x i‖)) * Real.exp (b * ‖y‖) := by
    intro a ha; obtain ⟨C, k⟩ := h.2 (a+b); have := cnn k; refine ⟨C, fun x y => (k _).trans ?_⟩
    --> a : ℝ;  ha : a ≤ 0;  C : ℝ;  k : ∀ (x : Cfg), |F x| ≤ C * Real.exp ((a + b) * ‖x‖);  this : 0 ≤ C
    --> x : Cfg;  y : Space
    --> ⊢ C * Real.exp ((a + b) * ‖update x i y‖) ≤ C * Real.exp (a * (‖x‖ - ‖x i‖)) * Real.exp (b * ‖y‖)
    have : ‖x‖ ≤ ‖update x i y‖ + ‖x i‖ := (pi_norm_le_iff_of_nonneg (by positivity)).2 fun j => by
      --> j : Fin 5  ⊢ ‖x j‖ ≤ ‖update x i y‖ + ‖x i‖
      by_cases e : j = i
      --> e : j = i
      · simp [e]
      --> e : ¬j = i
      · have := norm_le_pi_norm (update x i y) j; rw [Function.update_of_ne e] at this; /-> this : ‖x j‖ ≤ ‖update x i y‖ -/ linarith [norm_nonneg (x i)]
    rw [mul_assoc, ← Real.exp_add]; gcongr C * Real.exp ?_; /-> ⊢ (a + b) * ‖update x i y‖ ≤ a * (‖x‖ - ‖x i‖) + b * ‖y‖ -/ nlinarith [nupd x i y]
  refine .of ((hg.1.comp (continuous_apply i)).mul ?_) fun a ha => ?_
  --> ⊢ Continuous fun x => ∫ (y : Space), F (update x i y)
  · obtain ⟨C, k⟩ := key 0 le_rfl
    --> C : ℝ
    --> k : ∀ (x : Cfg) (y : Space), ‖F (update x i y)‖ ≤ C * Real.exp (0 * (‖x‖ - ‖x i‖)) * Real.exp (b * ‖y‖)
    exact continuous_of_dominated (fun x => (h.upd x i).1.aestronglyMeasurable) (fun x => .of_forall fun y => by simpa using k x y) (hi.const_mul C)
      (.of_forall fun y => h.1.comp (by fun_prop))
  --> a : ℝ;  ha : a ≤ 0
  --> ⊢ ∃ C, ∀ (x : Cfg), |g (x i) * ∫ (y : Space), F (update x i y)| ≤ C * Real.exp (a * ‖x‖)
  obtain ⟨C, k⟩ := key a ha; obtain ⟨D, l⟩ := hg.2 a
  --> C : ℝ
  --> k : ∀ (x : Cfg) (y : Space), ‖F (update x i y)‖ ≤ C * Real.exp (a * (‖x‖ - ‖x i‖)) * Real.exp (b * ‖y‖)
  --> D : ℝ;  l : ∀ (x : Space), |g x| ≤ D * Real.exp (a * ‖x‖)
  refine ⟨D * C * ∫ y : Space, Real.exp (b * ‖y‖), fun x => ?_⟩
  --> x : Cfg
  --> ⊢ |g (x i) * ∫ (y : Space), F (update x i y)| ≤ (D * C * ∫ (y : Space), Real.exp (b * ‖y‖)) * Real.exp (a * ‖x‖)
  have := norm_integral_le_of_norm_le (hi.const_mul _) (.of_forall (k x))
  --> this : ‖∫ (x_1 : Space), F (update x i x_1)‖ ≤ ∫ (x_1 : Space), C * Real.exp (a * (‖x‖ - ‖x i‖)) * Real.exp (b * ‖x_1‖)
  rw [abs_mul]; refine (mul_le_mul (l _) this (abs_nonneg _) ((abs_nonneg _).trans (l _))).trans_eq ?_
  --> ⊢ D * Real.exp (a * ‖x i‖) * ∫ (x_1 : Space), C * Real.exp (a * (‖x‖ - ‖x i‖)) * Real.exp (b * ‖x_1‖) = …
  rw [integral_const_mul, mul_sub, Real.exp_sub]; /-> ⊢ D * Real.exp (a * ‖x i‖) * (C * (Real.exp (a * ‖x‖) / Real.exp (a * ‖x i‖)) * ∫ (a : Space), Real.exp (b * ‖a‖)) = … -/ field_simp
lemma Dec.tens {f : Fin 5 → Space → ℝ} (h : ∀ i, Dec (f i)) : Dec fun x : Cfg => ∏ i, f i (x i) := by
  refine .of (continuous_finset_prod _ fun i _ => (h i).1.comp (continuous_apply i)) fun a ha => ?_
  --> a : ℝ;  ha : a ≤ 0  ⊢ ∃ C, ∀ (x : Cfg), |∏ i, f i (x i)| ≤ C * Real.exp (a * ‖x‖)
  choose C k using fun i => (h i).2 a
  --> C : Fin 5 → ℝ;  k : ∀ (i : Fin 5) (x : Space), |f i x| ≤ C i * Real.exp (a * ‖x‖)
  refine ⟨∏ i, C i, fun x => ?_⟩; rw [abs_prod]
  --> x : Cfg  ⊢ ∏ x_1, |f x_1 (x x_1)| ≤ (∏ i, C i) * Real.exp (a * ‖x‖)
  refine (prod_le_prod (fun _ _ => abs_nonneg _) fun i _ => k i _).trans ?_
  --> ⊢ ∏ i, C i * Real.exp (a * ‖x i‖) ≤ (∏ i, C i) * Real.exp (a * ‖x‖)
  rw [prod_mul_distrib, ← Real.exp_sum, ← mul_sum]
  --> ⊢ (∏ x, C x) * Real.exp (a * ∑ i, ‖x i‖) ≤ (∏ i, C i) * Real.exp (a * ‖x‖)
  refine mul_le_mul_of_nonneg_left (Real.exp_le_exp.2 (mul_le_mul_of_nonpos_left ?_ ha)) (prod_nonneg fun i _ => cnn (k i))
  --> ⊢ ‖x‖ ≤ ∑ i, ‖x i‖
  exact (pi_norm_le_iff_of_nonneg (by positivity)).2 fun j => single_le_sum (fun i _ => norm_nonneg (x i)) (mem_univ j)
lemma HI.tens {f : Fin 5 → Space → ℝ} {a : Fin 5 → ℝ} (h : ∀ i, HI (f i) (a i)) : HI (fun x : Cfg => ∏ i, f i (x i)) (∏ i, a i) :=
  ⟨.tens fun i => (h i).1, by rw [integral_fintype_prod_volume_eq_prod]; /-> ⊢ ∏ i, ∫ (x : Space), f i x = ∏ i, a i -/ simp only [(h _).2]⟩
def ins (i : Fin 5) : Space × (Fin 4 → Space) ≃ᵐ Cfg := (MeasurableEquiv.piFinSuccAbove (fun _ => Space) i).symm
lemma ins_mp (i) : MeasurePreserving (ins i) (volume.prod volume) volume := (volume_preserving_piFinSuccAbove (fun _ => Space) i).symm
lemma ins_upd (i y r) : ins i (y, r) = update (ins i (0, r)) i y := (Fin.update_insertNth (α := fun _ => Space) i 0 y r).symm
lemma slice {F : Cfg → ℝ} (h : Integrable F) (i) (k : ∀ x, 0 ≤ ∫ y, F (update x i y)) : 0 ≤ ∫ x, F x := by
  rw [← (ins_mp i).integral_comp', integral_prod_symm (fun x => F (ins i x)) (((ins_mp i).integrable_comp_emb (ins i).measurableEmbedding).2 h : Integrable (fun x => F (ins i x)) _)]
  --> ⊢ 0 ≤ ∫ (y : Fin 4 → Space) (x : Space), F ((ins i) (x, y))
  exact integral_nonneg fun r => by simpa only [← ins_upd, Pi.zero_apply] using k (ins i (0, r))
lemma HI.slice {F G : Cfg → ℝ} {a} (h : HI F a) (hG : Dec G) (i) (k : ∀ x, ∫ y, F (update x i y) = ∫ y, G (update x i y)) : HI G a := by
  have a := Pf.slice (h.1.sub hG).int i fun x => by rw [isub (h.1.upd x i) (hG.upd x i), k]; /-> x : Fin 5 → Space  ⊢ 0 ≤ (∫ (y : Space), G (update x i y)) - ∫ (x_1 : Space), G (update x i x_1) -/ simp
  --> h : HI F a✝;  a : 0 ≤ ∫ (x : Cfg), F x - G x  ⊢ HI G a✝
  have b := Pf.slice (hG.sub h.1).int i fun x => by rw [isub (hG.upd x i) (h.1.upd x i), k]; /-> x : Fin 5 → Space  ⊢ 0 ≤ (∫ (x_1 : Space), G (update x i x_1)) - ∫ (y : Space), G (update x i y) -/ simp
  --> b : 0 ≤ ∫ (x : Cfg), G x - F x
  rw [isub h.1 hG] at a; rw [isub hG h.1] at b; /-> a : 0 ≤ (∫ (x : Cfg), F x) - ∫ (x : Cfg), G x;  b : 0 ≤ (∫ (x : Cfg), G x) - ∫ (x : Cfg), F x -/ exact ⟨hG, by linarith [h.2]⟩
end Pf
end
noncomputable section
open MeasureTheory Finset Filter Topology
open Numerics (psd dl sgn hk cb sq3)
open Function (update)
namespace Pf
section
variable {E : Type*} [NormedAddCommGroup E] [NormedSpace ℝ E] [FiniteDimensional ℝ E] [MeasureSpace E] [BorelSpace E] [Measure.IsAddHaarMeasure (volume : Measure E)]
lemma dunder {u : E → ℝ} (hu : Dec u) (f g : ℝ → E → ℝ) {s : Set ℝ} {t0 C : ℝ} (hs : s ∈ 𝓝 t0) (hf : ∀ t ∈ s, Tem (f t)) (hg : Continuous (g t0))
    (hb : ∀ t ∈ s, ∀ x, |g t x| ≤ C) (hd : ∀ t ∈ s, ∀ x, HasDerivAt (f · x) (g t x) t) :
    HasDerivAt (fun t => ∫ x, f t x * u x) (∫ x, g t0 x * u x) t0 :=
  (hasDerivAt_integral_of_dominated_loc_of_deriv_le (F' := fun t x => g t x * u x) (bound := fun x => C * |u x|) hs
    (mem_of_superset hs fun t h => ((hf t h).md hu).int.1) ((hf _ (mem_of_mem_nhds hs)).md hu).int (hg.mul hu.1).aestronglyMeasurable
    (.of_forall fun x t h => by rw [Real.norm_eq_abs, abs_mul]; gcongr; exact hb t h x) (hu.int.abs.const_mul C)
    (.of_forall fun x t h => (hd t h x).mul_const _)).2
lemma lim0 {f : ℝ → ℝ} {a : ℝ} (h : ContinuousAt f 0) (k : ∀ t > 0, f t ≤ a) : f 0 ≤ a :=
  le_of_tendsto (h.tendsto.mono_left (nhdsWithin_le_nhds (s := Set.Ioi 0))) (eventually_nhdsWithin_of_forall k)
lemma shift_le (v : E) (e : S1 E) : 2 * jp e e - 2 * jp e (shf v e) ≤ ip (dv v e) (dv v e) := by
  set u := shf v e - e with hu
  obtain ⟨C, hC⟩ := (dec (dv v e)).bd
  --> C : ℝ;  hC : ∀ (x : E), |↑((dv v) e) x| ≤ C
  have d := fun t0 => dunder (sd u) (fun t x => e.1 (x + t • v)) (fun t x => (dv v e).1 (x + t • v)) (t0 := t0) univ_mem
    (fun t _ => ((sd e).shift _).tem) ((dec _).shift _).1 (fun _ _ _ => hC _) fun t _ x => hline ((sm e).df _)
  --> d : ∀ (t0 : ℝ), HasDerivAt (fun t => ∫ (x : E), ↑e (x + t • v) * ↑u x) (∫ (x : E), ↑((dv v) e) (x + t0 • v) * ↑u x) t0
  obtain ⟨t, -, h⟩ := exists_hasDerivAt_eq_slope _ _ zero_lt_one (fun t _ => (d t).continuousAt.continuousWithinAt) fun t _ => d t
  --> t : ℝ
  --> h : ∫ (x : E), ↑((dv v) e) (x + t • v) * ↑u x = ((∫ (x : E), ↑e (x + 1 • v) * ↑u x) - ∫ (x : E), ↑e (x + 0 • v) * ↑u x) / (1 - 0)
  have a := ((((dec (dv v e)).shift (t • v)).mul (sd u)).hi.cm 2).le (((hip (dv v e) (dv v e)).shift (t • v)).add (hjp u u))
    fun x => by nlinarith [sq_nonneg ((dv v e).1 (x + t • v) - u.1 x)]
  --> a : 2 * ∫ (x : E), ↑((dv v) e) (x + t • v) * ↑u x ≤ (ip ((dv v) e)) ((dv v) e) + (jp u) u
  have b : jp u u = jp (shf v e) u - jp e u := by rw [← LinearMap.map_sub₂]
  have c := jpS.sub (shf v e) e
  --> c : (jp ((shf v) e - e)) ((shf v) e - e) = (jp ((shf v) e)) ((shf v) e) - 2 * (jp ((shf v) e)) e + (jp e) e
  rw [(hjp (shf v e) (shf v e)).un ((hjp e e).shift v) (by simp), jpS.symm (shf v e) e, ← hu] at c
  --> c : (jp u) u = (jp e) e - 2 * (jp e) ((shf v) e) + (jp e) e
  simp only [one_smul, zero_smul, add_zero, sub_zero, div_one] at h
  --> h : ∫ (x : E), ↑((dv v) e) (x + t • v) * ↑u x = (∫ (x : E), ↑e (x + v) * ↑u x) - ∫ (x : E), ↑e x * ↑u x
  have h1 := (hjp (shf v e) u).2; simp only [shf_ap] at h1
  --> h1 : ∫ (x : E), ↑e (x + v) * ↑u x = (jp ((shf v) e)) u
  linarith [(hjp e u).2]
lemma Aop_ge (v : E) (e : S1 E) {b : ℝ} (hb : 0 ≤ b) : (1 - 2 * (1-b)^2) * jp e e - 2 * b * ip (dv v e) (dv v e) ≤ jp (Aop (v+v) e) e := by
  have h := hjp e e; have k := hjp e (shf v e)
  --> h : HI (fun x => ↑e x * ↑e x) ((jp e) e)
  --> k : HI (fun x => ↑e x * ↑((shf v) e) x) ((jp e) ((shf v) e))
  have := ((k.add (k.shift v)).cm (4*b)).le (((h.add (h.shift (v+v))).add ((h.shift v).cm (4*b^2))).add ((hjp e (shf (v+v) e)).cm 2)) fun x => by
    --> x : E
    --> ⊢ 4 * b * (↑e x * ↑((shf v) e) x + ↑e (x + v) * ↑((shf v) e) (x + v)) ≤ ↑e x * ↑e x + ↑e (x + (v + v)) * ↑e (x + (v + v)) + 4 * b ^ 2 * (↑e (x + v) * ↑e (x + v)) + 2 * (↑e x * ↑((shf (v + v)) e) x)
    simp only [shf_ap, add_assoc]; /-> ⊢ 4 * b * (↑e x * ↑e (x + v) + ↑e (x + v) * ↑e (x + (v + v))) ≤ ↑e x * ↑e x + (↑e (x + (v + v)) * ↑e (x + (v + v)) + (… + 2 * (↑e x * ↑e (x + (v + v))))) -/ nlinarith [sq_nonneg (e.1 x + e.1 (x+(v+v)) - 2*b*e.1 (x+v))]
  --> this : 4 * b * ((jp e) ((shf v) e) + (jp e) ((shf v) e)) ≤ (jp e) e + (jp e) e + 4 * b ^ 2 * (jp e) e + 2 * (jp e) ((shf (v + v)) e)
  rw [Aop_self]; /-> ⊢ (1 - 2 * (1 - b) ^ 2) * (jp e) e - 2 * b * (ip ((dv v) e)) ((dv v) e) ≤ (jp e) ((shf (v + v)) e) -/ nlinarith [shift_le v e]
lemma Aop_le (v : E) (e : S1 E) : jp (Aop v e) e ≤ jp e e := by
  have := ((hjp e (shf v e)).cm 2).le ((hjp e e).add ((hjp e e).shift v)) fun x => by simp only [shf_ap]; /-> x : E  ⊢ 2 * (↑e x * ↑e (x + v)) ≤ ↑e x * ↑e x + ↑e (x + v) * ↑e (x + v) -/ nlinarith [sq_nonneg (e.1 x - e.1 (x+v))]
  --> this : 2 * (jp e) ((shf v) e) ≤ (jp e) e + (jp e) e
  rw [Aop_self]; /-> ⊢ (jp e) ((shf v) e) ≤ (jp e) e -/ linarith
lemma int_lin (L : E →ₗ[ℝ] E) (h : L.det ≠ 0) {f : E → ℝ} (hf : Continuous f) : ∫ x, f (L x) = |L.det⁻¹| * ∫ x, f x := by
  rw [← integral_map L.continuous_of_finiteDimensional.aemeasurable hf.aestronglyMeasurable, Measure.map_linearMap_addHaar_eq_smul_addHaar _ h, integral_smul_measure,
    ENNReal.toReal_ofReal (abs_nonneg _)]; /-> ⊢ |(LinearMap.det L)⁻¹| • ∫ (x : E), f x = |(LinearMap.det L)⁻¹| * ∫ (x : E), f x -/ rfl
lemma HI.inv {f : E → ℝ} {a} (h : HI f a) (L : E →L[ℝ] E) (k : ∀ x, L (L x) = x) (d : Dec fun x => f (L x)) : HI (fun x => f (L x)) a := by
  have : L.1.det * L.1.det = 1 := by rw [← map_mul, show L.1 * L.1 = 1 from LinearMap.ext k, map_one]
  refine ⟨d, (int_lin L.1 (left_ne_zero_of_mul_eq_one this) h.1.1).trans ?_⟩
  --> ⊢ |(LinearMap.det ↑L)⁻¹| * ∫ (x : E), f x = a
  rcases mul_self_eq_one_iff.1 this with e | e <;> rw [e, h.2] <;> simp
end

lemma hk_def (w d : ℝ) : hk w d = Real.exp (-d / w) / (Real.pi * w * √(Real.pi * w)) := rfl
lemma hk_pos {w} (h : 0 < w) (d) : 0 < hk w d := by rw [hk_def]; /-> ⊢ 0 < Real.exp (-d / w) / (Real.pi * w * √(Real.pi * w)) -/ positivity
lemma hk_anti {w a b} (h : 0 < w) (l : a ≤ b) : hk w b ≤ hk w a := by simp only [hk_def]; /-> ⊢ Real.exp (-b / w) / (Real.pi * w * √(Real.pi * w)) ≤ Real.exp (-a / w) / (Real.pi * w * √(Real.pi * w)) -/ gcongr
lemma hk_zero (w d) : hk w d = hk w 0 * Real.exp (-(d / w)) := by simp [hk_def, neg_div]; /-> ⊢ Real.exp (-(d / w)) / (Real.pi * w * √(Real.pi * w)) = (√(Real.pi * w))⁻¹ * (w⁻¹ * Real.pi⁻¹) * Real.exp (-(d / w)) -/ ring
@[fun_prop] lemma hk_cont (w) : Continuous (hk w) := by unfold hk; /-> ⊢ Continuous fun d => have v := Numerics.PI * w; Real.exp (-d / w) / (v * √v) -/ fun_prop
def mk3 (c : ℕ → ℝ) : Space := !₂[c 0, c 1, c 2]
def cv (x : Space) (d : ℕ) : ℝ := if d = 0 then x 0 else if d = 1 then x 1 else x 2
def ds (a b : ℕ → ℝ) : ℝ := sq3 (a 0 - b 0) (a 1 - b 1) (a 2 - b 2)
def qd (c : ℕ → ℝ) (x : Space) : ℝ := ∑ k : Fin 3, (x k - c k)^2
lemma nsq (x : Space) : ‖x‖^2 = x 0 ^2 + x 1 ^2 + x 2 ^2 := by simp [EuclideanSpace.norm_sq_eq, Fin.sum_univ_three]
lemma qd3 (c x) : qd c x = (x 0 - c 0)^2 + (x 1 - c 1)^2 + (x 2 - c 2)^2 := Fin.sum_univ_three _
lemma qd_norm (c x) : qd c x = ‖x - mk3 c‖^2 := by rw [nsq, qd3]; rfl
lemma qd_cv (y x) : qd (cv y) x = ‖x - y‖^2 := by rw [nsq, qd3]; /-> ⊢ (x.ofLp 0 - cv y 0) ^ 2 + (x.ofLp 1 - cv y 1) ^ 2 + (x.ofLp 2 - cv y 2) ^ 2 = (x - y).ofLp 0 ^ 2 + (x - y).ofLp 1 ^ 2 + (x - y).ofLp 2 ^ 2 -/ rfl
lemma ds_cv (c x) : ds (cv x) c = qd c x := by simp [ds, cv, sq3, qd3, sq]
lemma qd_nn (c x) : 0 ≤ qd c x := by unfold qd; positivity
lemma ds_nn (a b) : 0 ≤ ds a b := by simp only [ds, sq3, ← sq]; /-> ⊢ 0 ≤ (a 0 - b 0) ^ 2 + (a 1 - b 1) ^ 2 + (a 2 - b 2) ^ 2 -/ positivity
lemma ds_symm (a b) : ds a b = ds b a := by simp only [ds, sq3]; /-> ⊢ (a 0 - b 0) * (a 0 - b 0) + (a 1 - b 1) * (a 1 - b 1) + (a 2 - b 2) * (a 2 - b 2) = (b 0 - a 0) * (b 0 - a 0) + (b 1 - a 1) * (b 1 - a 1) + (b 2 - a 2) * (b 2 - a 2) -/ ring
@[fun_prop] lemma qd_cont (c) : Continuous (qd c) := by unfold qd; fun_prop
def ev (k : Fin 3) : Space := EuclideanSpace.single k 1
lemma ev_ap (k l) : ev k l = if l = k then 1 else 0 := by simp [ev]
lemma tco (k : Fin 3) (c : ℝ) : Tem fun x : Space => x k - c := Tem.aff (EuclideanSpace.proj k) (-c)
lemma lin0 (a b : ℝ) : HasDerivAt (fun t : ℝ => a + t * b) b 0 := by simpa using ((hasDerivAt_id (0:ℝ)).mul_const b).const_add a
lemma qd_line (c) (x v : Space) : HasDerivAt (fun t : ℝ => qd c (x + t • v)) (∑ k, v k * (2 * (x k - c k))) 0 :=
  HasDerivAt.fun_sum fun k _ => (((lin0 (x k) (v k)).sub_const (c k)).fun_pow 2).congr_deriv (by simp; /-> ⊢ 2 * (x.ofLp k - c ↑k) * v.ofLp k = v.ofLp k * (2 * (x.ofLp k - c ↑k)) -/ ring)
lemma hk_line (w) {q : ℝ → ℝ} {d} (h : HasDerivAt q d 0) : HasDerivAt (fun t => hk w (q t)) (-1 / w * (d * hk w (q 0))) 0 :=
  ((h.fun_neg.div_const w).exp.div_const (Real.pi * w * √(Real.pi * w))).congr_deriv (by rw [hk_def]; /-> ⊢ Real.exp (-q 0 / w) * (-d / w) / (Real.pi * w * √(Real.pi * w)) = -1 / w * (d * (Real.exp (-q 0 / w) / (Real.pi * w * √(Real.pi * w)))) -/ ring)
structure Ga where
  w : ℝ
  c : ℕ → ℝ
  pos : 0 < w
namespace Ga
lemma cd (g : Ga) : ContDiff ℝ (⊤ : ℕ∞) fun x => hk g.w (qd g.c x) := by simp only [hk_def, qd]; /-> ⊢ ContDiff ℝ ↑⊤ fun x => Real.exp ((-∑ x_1, (x.ofLp x_1 - g.c ↑x_1) ^ 2) / g.w) / (Real.pi * g.w * √(Real.pi * g.w)) -/ fun_prop
lemma de (g : Ga) : Dec fun x => hk g.w (qd g.c x) :=
  (((Dec.gauss (q := fun x : Space => ‖x‖^2 / g.w) (by fun_prop) (inv_pos.2 g.pos) fun x => le_of_eq (by ring)).shift (-mk3 g.c)).cm (hk g.w 0)).cg
    fun x => by rw [hk_zero _ (qd _ _), qd_norm]; /-> ⊢ hk g.w 0 * Real.exp (-(‖x + -mk3 g.c‖ ^ 2 / g.w)) = hk g.w 0 * Real.exp (-(‖x - mk3 g.c‖ ^ 2 / g.w)) -/ rfl
lemma fd (g : Ga) (x v) : fderiv ℝ (fun x => hk g.w (qd g.c x)) x v = -1 / g.w * ∑ k, v k * (2 * ((x k - g.c k) * hk g.w (qd g.c x))) :=
  fd_line (g.cd.differentiable (by simp) x) (by simpa [sum_mul, mul_assoc] using hk_line g.w (qd_line g.c x v))
def f (g : Ga) : S1 Space := ⟨fun x => hk g.w (qd g.c x), g.cd, g.de, fun v => by
  --> ⊢ Dec fun x => (fderiv ℝ (fun x => hk g.w (qd g.c x)) x) v
  simp only [fd]; /-> ⊢ Dec fun x => -1 / g.w * ∑ x_1, v.ofLp x_1 * (2 * ((x.ofLp x_1 - g.c ↑x_1) * hk g.w (qd g.c x))) -/ exact (Dec.sum _ fun k => (((tco k _).md g.de).cm _).cm _).cm _⟩
lemma ap (g : Ga) (x) : g.f.1 x = hk g.w (qd g.c x) := rfl
lemma nn (g : Ga) (x) : 0 ≤ g.f.1 x := (hk_pos g.pos _).le
lemma dv (g : Ga) (k x) : (dv (ev k) g.f).1 x = -2 / g.w * ((x k - g.c k) * g.f.1 x) := (g.fd x _).trans (by simp [ev_ap, ap]; /-> ⊢ -1 / g.w * (2 * ((x.ofLp k - g.c ↑k) * hk g.w (qd g.c x))) = -2 / g.w * ((x.ofLp k - g.c ↑k) * hk g.w (qd g.c x)) -/ ring)
lemma hi (g : Ga) : HI g.f.1 1 := by
  refine ⟨g.de, ?_⟩; have := g.pos
  --> this : 0 < g.w  ⊢ ∫ (x : Space), ↑g.f x = 1
  simp only [ap, qd_norm]; rw [integral_sub_right_eq_self (fun x => hk g.w (‖x‖^2))]; simp only [hk_def]; rw [integral_div, div_eq_one_iff_eq (by positivity)]
  --> ⊢ ∫ (a : Space), Real.exp (-‖a‖ ^ 2 / g.w) = Real.pi * g.w * √(Real.pi * g.w)
  convert GaussianFourier.integral_rexp_neg_mul_sq_norm (V := Space) (inv_pos.2 this) using 1
  --> ⊢ ∫ (a : Space), Real.exp (-‖a‖ ^ 2 / g.w) = ∫ (v : Space), Real.exp (-g.w⁻¹ * ‖v‖ ^ 2)
  · congr 1; ext; congr 1; /-> x✝ : Space  ⊢ -‖x✝‖ ^ 2 / g.w = -g.w⁻¹ * ‖x✝‖ ^ 2 -/ ring
  --> ⊢ Real.pi * g.w * √(Real.pi * g.w) = (Real.pi / g.w⁻¹) ^ (↑(Module.finrank ℝ Space) / 2)
  · rw [div_inv_eq_mul, show ((Module.finrank ℝ Space : ℝ) / 2) = 1 + 1/2 by simp; norm_num, Real.rpow_add (by positivity), Real.sqrt_eq_rpow, Real.rpow_one]
def mul (a b : Ga) : Ga := ⟨a.w * b.w / (a.w + b.w), fun d => (b.w * a.c d + a.w * b.c d) / (a.w + b.w), by have := a.pos; have := b.pos; positivity⟩
def ov (a b : Ga) : ℝ := hk (a.w + b.w) (ds a.c b.c)
lemma mul_ap (a b : Ga) (x) : a.f.1 x * b.f.1 x = a.ov b * (a.mul b).f.1 x := by
  have := a.pos; have := b.pos
  --> this✝ : 0 < a.w;  this : 0 < b.w
  simp only [ap, ov, mul, hk_def, div_mul_div_comm, ← Real.exp_add]; congr 1
  --> ⊢ Real.exp (-qd a.c x / a.w + -qd b.c x / b.w) = Real.exp (-ds a.c b.c / (a.w + b.w) + -qd (fun d => (b.w * a.c d + a.w * b.c d) / (a.w + b.w)) x / (a.w * b.w / (a.w + b.w)))
  · congr 1; simp only [qd3, ds, sq3]; field_simp; ring
  --> ⊢ Real.pi * a.w * √(Real.pi * a.w) * (Real.pi * b.w * √(Real.pi * b.w)) = Real.pi * (a.w + b.w) * √(Real.pi * (a.w + b.w)) * (Real.pi * (a.w * b.w / (a.w + b.w)) * √(Real.pi * (a.w * b.w / (a.w + b.w))))
  · rw [mul_mul_mul_comm, mul_mul_mul_comm _ √_, ← Real.sqrt_mul (by positivity), ← Real.sqrt_mul (by positivity)]
    --> ⊢ Real.pi * a.w * (Real.pi * b.w) * √(Real.pi * a.w * (Real.pi * b.w)) = Real.pi * (a.w + b.w) * … * √(Real.pi * (a.w + b.w) * (Real.pi * (a.w * b.w / (a.w + b.w))))
    rw [show Real.pi * (a.w + b.w) * (Real.pi * (a.w * b.w / (a.w + b.w))) = Real.pi * a.w * (Real.pi * b.w) by field_simp]
lemma jp (a b : Ga) : jp a.f b.f = a.ov b := by simpa using (hjp a.f b.f).un ((a.mul b).hi.cm _) (mul_ap a b)
def sh (g : Ga) (y : ℝ) : Ga := ⟨g.w, fun d => g.c d + dl d 1 * y, g.pos⟩
lemma shf (g : Ga) (y : ℝ) : shf (y • ev 1) g.f = (g.sh (-y)).f := by
  ext x; simp only [shf_ap, ap, sh, qd3]; congr 1; simp [ev_ap, dl]; /-> x : Space  ⊢ (x.ofLp 1 + y - g.c 1) ^ 2 = (x.ofLp 1 - (g.c 1 + -y)) ^ 2 -/ ring
end Ga
lemma stein {E : Type*} [NormedAddCommGroup E] [NormedSpace ℝ E] [FiniteDimensional ℝ E] [MeasureSpace E] [BorelSpace E] [Measure.IsAddHaarMeasure (volume : Measure E)]
    {G α β : E → ℝ} {Z c : ℝ} (v : E) (h : HI G Z) (ha : Tem α) (hb : Tem β) (d : ∀ x, HasDerivAt (fun t : ℝ => G (x + t • v)) (-2 * α x * G x) 0)
    (e : ∀ x (t : ℝ), β (x + t • v) = β x + t * c) : HI (fun x => α x * β x * G x) (c / 2 * Z) := by
  have := ibp v (hb.md h.1) ((h.1.cm c).sub (((ha.mul hb).md h.1).cm 2)) fun x => by
    --> x : E  ⊢ HasDerivAt (fun t => β (x + t • v) * G (x + t • v)) (c * G x - 2 * (α x * β x * G x)) 0
    simp only [e]; /-> ⊢ HasDerivAt (fun t => (β x + t * c) * G (x + t • v)) (c * G x - 2 * (α x * β x * G x)) 0 -/ exact ((lin0 _ _).fun_mul (d x)).congr_deriv (by simp; /-> ⊢ c * G x + -(β x * (2 * α x * G x)) = c * G x - 2 * (α x * β x * G x) -/ ring)
  --> this : HI (fun x => c * G x - 2 * (α x * β x * G x)) 0
  exact (((h.cm c).sub this).cm (1/2)).cg (fun x => by ring) (by ring)
def Tk : BF (S1 Space) := (1/2 : ℝ) • ∑ k, ip.compl₁₂ (dv (ev k)) (dv (ev k))
lemma Tk_ap (f g) : Tk f g = 1/2 * ∑ k, ip (dv (ev k) f) (dv (ev k) g) := by simp [Tk]
lemma hTk (f g) : HI (fun x => 1/2 * ∑ k, (dv (ev k) f).1 x * (dv (ev k) g).1 x) (Tk f g) := by rw [Tk_ap]; /-> ⊢ HI … (1 / 2 * ∑ k, (ip ((dv (ev k)) f)) ((dv (ev k)) g)) -/ exact (HI.sum _ fun k => hip _ _).cm _
lemma TkS : PS Tk := ⟨fun f g => by simp only [Tk_ap, ipS.symm (dv _ f)], fun f => by rw [Tk_ap]; /-> ⊢ 0 ≤ 1 / 2 * ∑ k, (ip ((dv (ev k)) f)) ((dv (ev k)) f) -/ exact mul_nonneg (by norm_num) (sum_nonneg fun _ _ => ipS.pos _)⟩
lemma Ga.mom (g : Ga) (k : Fin 3) (a b : ℝ) : HI (fun x : Space => (x k - a) * (x k - b) * g.f.1 x) (g.w / 2 + (g.c k - a) * (g.c k - b)) := by
  have := g.pos
  --> this : 0 < g.w
  have d : ∀ x, HasDerivAt (fun t : ℝ => g.f.1 (x + t • ev k)) (-2 * (1 / g.w * (x k - g.c k)) * g.f.1 x) 0 := fun x => (dline _ _ _).congr_deriv (by rw [g.dv]; /-> x : Space  ⊢ -2 / g.w * ((x.ofLp k - g.c ↑k) * ↑g.f x) = -2 * (1 / g.w * (x.ofLp k - g.c ↑k)) * ↑g.f x -/ ring)
  have t := (Tem.const (1/g.w)).mul (tco k (g.c k))
  --> t : Tem fun x => 1 / g.w * (x.ofLp k - g.c ↑k)
  have h1 := stein (c := 0) _ g.hi t (Tem.const 1) d (by simp)
  --> h1 : HI (fun x => 1 / g.w * (x.ofLp k - g.c ↑k) * 1 * ↑g.f x) (0 / 2 * 1)
  have h2 := stein (c := 1) _ g.hi t (tco k (a+b-g.c k)) d (by intros; simp [ev_ap]; /-> x✝ : Space  ⊢ x✝.ofLp k + t✝ - (a + b - g.c ↑k) = x✝.ofLp k - (a + b - g.c ↑k) + t✝ -/ ring)
  --> h2 : HI (fun x => 1 / g.w * (x.ofLp k - g.c ↑k) * (x.ofLp k - (a + b - g.c ↑k)) * ↑g.f x) (1 / 2 * 1)
  exact ((h2.cm g.w).add (g.hi.cm ((g.c k - a) * (g.c k - b)))).cg (fun x => by field_simp; ring) (by ring)
lemma Ga.Tk (a b : Ga) : Tk a.f b.f = a.ov b * ((3 - 2 * ds a.c b.c / (a.w + b.w)) / (a.w + b.w)) := by
  have := a.pos; have := b.pos
  --> this✝ : 0 < a.w;  this : 0 < b.w
  refine ((hTk _ _).un ((HI.sum univ fun k => ((a.mul b).mom k (a.c k) (b.c k)).cm (4 / a.w / b.w * a.ov b)).cm (1/2)) fun x => ?_).trans ?_
  --> x : Space
  --> ⊢ 1 / 2 * ∑ k, ↑((Pf.dv (ev k)) a.f) x * ↑((Pf.dv (ev k)) b.f) x = 1 / 2 * ∑ i, 4 / a.w / b.w * a.ov b * ((x.ofLp i - a.c ↑i) * (x.ofLp i - b.c ↑i) * ↑(a.mul b).f x)
  · congr 1; refine sum_congr rfl fun k _ => ?_; rw [a.dv, b.dv]
    --> k : Fin 3;  x✝ : k ∈ univ
    --> ⊢ -2 / a.w * ((x.ofLp k - a.c ↑k) * ↑a.f x) * (-2 / b.w * ((x.ofLp k - b.c ↑k) * ↑b.f x)) = 4 / a.w / b.w * a.ov b * ((x.ofLp k - a.c ↑k) * (x.ofLp k - b.c ↑k) * ↑(a.mul b).f x)
    linear_combination 4 / a.w / b.w * (x k - a.c k) * (x k - b.c k) * a.mul_ap b x
  --> ⊢ 1 / 2 * ∑ i, 4 / a.w / b.w * a.ov b * ((a.mul b).w / 2 + ((a.mul b).c ↑i - a.c ↑i) * ((a.mul b).c ↑i - b.c ↑i)) = …
  · simp [Fin.sum_univ_three, Ga.mul, ds, sq3]; field_simp; ring

lemma hk_dw {w} (h : 0 < w) (d) : HasDerivAt (hk · d) (hk w d * ((d / w - 3/2) / w)) w := by
  have p : 0 < Real.pi * w := by positivity
  have a := (hasDerivAt_id' w).const_mul Real.pi
  --> a : HasDerivAt (fun y => Real.pi * y) (Real.pi * 1) w
  refine (((hasDerivAt_const w (-d)).fun_div (hasDerivAt_id' w) h.ne').exp.fun_div (a.fun_mul (a.sqrt p.ne')) (by positivity)).congr_deriv ?_
  --> ⊢ (Real.exp (-d / w) * ((0 * w - -d * 1) / w ^ 2) * (Real.pi * w * √(Real.pi * w)) - Real.exp (-d / w) * (Real.pi * 1 * √(Real.pi * w) + Real.pi * w * (Real.pi * 1 / (2 * √(Real.pi * w))))) / (Real.pi * w * √(Real.pi * w)) ^ 2 = hk w d * ((d / w - 3 / 2) / w)
  rw [hk_def]; have q := Real.sqrt_pos.2 p; have e : Real.pi = √(Real.pi*w)^2 / w := by rw [Real.sq_sqrt p.le]; /-> q : 0 < √(Real.pi * w)  ⊢ Real.pi = Real.pi * w / w -/ field_simp
  --> q : 0 < √(Real.pi * w)
  --> ⊢ … = Real.exp (-d / w) / (Real.pi * w * √(Real.pi * w)) * ((d / w - 3 / 2) / w)
  generalize √(Real.pi*w) = r at *; rw [e]; field_simp; /-> r : ℝ;  q : 0 < r;  e : Real.pi = r ^ 2 / w  ⊢ (w * 0 - -d) * 2 - w * (2 + 1) = d * 2 - w * 3 -/ ring
lemma hk_lim : Tendsto (hk · 0) atTop (𝓝 0) := by
  have a : Tendsto (fun w : ℝ => Real.pi * w) atTop atTop := tendsto_id.const_mul_atTop Real.pi_pos
  exact (a.atTop_mul_atTop₀ (Real.tendsto_sqrt_atTop.comp a)).inv_tendsto_atTop.congr fun w => by simp [hk_def]
lemma cb_eq {w d} (h : 0 < w) : cb w d = 2 / √Real.pi * ∫ t in (0:ℝ)..(√w)⁻¹, Real.exp (-d * t^2) := by
  have q := Real.sqrt_pos.2 h
  --> q : 0 < √w
  simp only [cb]; split_ifs with l
  --> l : 123456789e-20 < d / w
  --> ⊢ Numerics.erf √(d / w) / √d = 2 / √Real.pi * ∫ (t : ℝ) in 0..(√w)⁻¹, Real.exp (-d * t ^ 2)
  · have hd : 0 < d := (div_pos_iff_of_pos_right h).1 (lt_trans (by norm_num) l)
    have r := Real.sqrt_pos.2 hd
    --> r : 0 < √d
    have := intervalIntegral.integral_comp_mul_left (a := 0) (b := (√w)⁻¹) (fun t => Real.exp (-t^2)) r.ne'
    --> this : ∫ (x : ℝ) in 0..(√w)⁻¹, Real.exp (-(√d * x) ^ 2) = (√d)⁻¹ • ∫ (x : ℝ) in √d * 0..√d * (√w)⁻¹, Real.exp (-x ^ 2)
    simp only [mul_pow, Real.sq_sqrt hd.le] at this
    --> this : ∫ (x : ℝ) in 0..(√w)⁻¹, Real.exp (-(d * x ^ 2)) = (√d)⁻¹ • ∫ (x : ℝ) in √d * 0..√d * (√w)⁻¹, Real.exp (-x ^ 2)
    simp only [neg_mul, this, Numerics.erf, Real.sqrt_div hd.le, mul_zero, smul_eq_mul, ← div_eq_mul_inv]; ring
  --> l : ¬123456789e-20 < d / w  ⊢ 2 / √(Numerics.PI * w) * Numerics.boys 0 (d / w) = …
  · have := intervalIntegral.integral_comp_mul_left (a := 0) (b := 1) (fun t => Real.exp (-d * t^2)) (inv_ne_zero q.ne')
    --> this : ∫ (x : ℝ) in 0..1, Real.exp (-d * ((√w)⁻¹ * x) ^ 2) = (√w)⁻¹⁻¹ • ∫ (x : ℝ) in (√w)⁻¹ * 0..(√w)⁻¹ * 1, Real.exp (-d * x ^ 2)
    simp only [mul_pow, inv_pow, Real.sq_sqrt h.le, ← mul_assoc, ← div_eq_mul_inv, neg_div, mul_zero, mul_one] at this
    --> this : ∫ (x : ℝ) in 0..1, Real.exp (-(d / w) * x ^ 2) = (√w)⁻¹⁻¹ • ∫ (x : ℝ) in 0..(√w)⁻¹, Real.exp (-d * x ^ 2)
    simp only [Numerics.boys, mul_zero, pow_zero, one_mul, this, Numerics.PI, Real.sqrt_mul Real.pi_pos.le, smul_eq_mul]; /-> ⊢ 2 / (√Real.pi * √w) * ((√w)⁻¹⁻¹ * ∫ (x : ℝ) in 0..(√w)⁻¹, Real.exp (-d * x ^ 2)) = 2 / √Real.pi * ∫ (x : ℝ) in 0..(√w)⁻¹, Real.exp (-d * x ^ 2) -/ field_simp
lemma cb_int {w} (h : 0 < w) (d) : IntegrableOn (fun t => hk (t + w) d) (Set.Ioi 0) ∧ ∫ t in Set.Ioi 0, hk (t + w) d = cb w d / Real.pi := by
  have c : Continuous fun t : ℝ => Real.exp (-d * t^2) := by fun_prop
  have F := fun u => (c.integral_hasStrictDerivAt 0 u).hasDerivAt
  --> F : ∀ (u : ℝ), HasDerivAt (fun u => ∫ (x : ℝ) in 0..u, Real.exp (-d * x ^ 2)) (Real.exp (-d * u ^ 2)) u
  have a : ∀ t ∈ Set.Ici (0:ℝ), HasDerivAt (fun t => -2 / √Real.pi / Real.pi * ∫ t in (0:ℝ)..(√(t+w))⁻¹, Real.exp (-d * t^2)) (hk (t+w) d) t := by
    intro t ht; have p : 0 < t + w := add_pos_of_nonneg_of_pos ht h; have q := Real.sqrt_pos.2 p
    --> t : ℝ;  ht : t ∈ Set.Ici 0;  q : 0 < √(t + w)
    refine (((F _).comp t ((((hasDerivAt_id' t).add_const w).sqrt p.ne').fun_inv q.ne')).const_mul _).congr_deriv ?_
    --> ⊢ -2 / √Real.pi / Real.pi * (Real.exp (-d * (√(t + w))⁻¹ ^ 2) * (-(1 / (2 * √(t + w))) / √(t + w) ^ 2)) = hk (t + w) d
    rw [hk_def, Real.sqrt_mul Real.pi_pos.le, inv_pow, Real.sq_sqrt p.le, ← div_eq_mul_inv]; /-> ⊢ -2 / √Real.pi / Real.pi * (Real.exp (-d / (t + w)) * (-(1 / (2 * √(t + w))) / (t + w))) = Real.exp (-d / (t + w)) / (Real.pi * (t + w) * (√Real.pi * √(t + w))) -/ field_simp
  have b := ((F 0).continuousAt.tendsto.comp (Real.tendsto_sqrt_atTop.comp (tendsto_atTop_add_const_right _ w tendsto_id)).inv_tendsto_atTop).const_mul (-2 / √Real.pi / Real.pi)
  --> b : Tendsto (fun x => -2 / √Real.pi / Real.pi * ((fun u => ∫ (x : ℝ) in 0..u, Real.exp (-d * x ^ 2)) ∘ ((fun x => √x) ∘ fun x => id x + w)⁻¹) x) atTop (𝓝 (-2 / √Real.pi / Real.pi * ∫ (x : ℝ) in 0..0, Real.exp (-d * x ^ 2)))
  have n : ∀ t ∈ Set.Ioi (0:ℝ), 0 ≤ hk (t+w) d := fun t ht => (hk_pos (add_pos ht h) _).le
  refine ⟨integrableOn_Ioi_deriv_of_nonneg' a n b, (integral_Ioi_of_hasDerivAt_of_nonneg' a n b).trans ?_⟩
  --> ⊢ (-2 / √Real.pi / Real.pi * ∫ (x : ℝ) in 0..0, Real.exp (-d * x ^ 2)) - -2 / √Real.pi / Real.pi * ∫ (t : ℝ) in 0..(√(0 + w))⁻¹, Real.exp (-d * t ^ 2) = cb w d / Real.pi
  rw [cb_eq h]; simp; /-> ⊢ -(-2 / √Real.pi / Real.pi * ∫ (x : ℝ) in 0..(√w)⁻¹, Real.exp (-(d * x ^ 2))) = (2 / √Real.pi * ∫ (x : ℝ) in 0..(√w)⁻¹, Real.exp (-(d * x ^ 2))) / Real.pi -/ ring
lemma inv_int {r : ℝ} (h : 0 ≤ r) : ∫ t in Set.Ioi 0, hk t (r^2) = 1 / r / Real.pi := by
  rw [← integral_comp_rpow_Ioi _ (show (-2:ℝ) ≠ 0 by norm_num), setIntegral_congr_fun measurableSet_Ioi (g := fun u => 2 / Real.pi / √Real.pi * Real.exp (-(r^2) * u^2)),
    integral_const_mul, integral_gaussian_Ioi, Real.sqrt_div Real.pi_pos.le, Real.sqrt_sq h]
  --> ⊢ 2 / Real.pi / √Real.pi * (√Real.pi / r / 2) = 1 / r / Real.pi
  · field_simp
  --> ⊢ Set.EqOn (fun x => (|(-2)| * x ^ (-2 - 1)) • hk (x ^ (-2)) (r ^ 2)) (fun u => 2 / Real.pi / √Real.pi * Real.exp (-r ^ 2 * u ^ 2)) (Set.Ioi 0)
  intro u (hu : 0 < u)
  --> u : ℝ;  hu : 0 < u
  --> ⊢ (fun x => (|(-2)| * x ^ (-2 - 1)) • hk (x ^ (-2)) (r ^ 2)) u = (fun u => 2 / Real.pi / √Real.pi * Real.exp (-r ^ 2 * u ^ 2)) u
  simp only [show (-2-1:ℝ) = -3 by norm_num, Real.rpow_neg hu.le, Real.rpow_ofNat, hk_def, Real.sqrt_mul Real.pi_pos.le, Real.sqrt_inv, Real.sqrt_sq hu.le, div_inv_eq_mul]
  --> ⊢ (|(-2)| * (u ^ 3)⁻¹) • (Real.exp (-r ^ 2 * u ^ 2) / (Real.pi * (u ^ 2)⁻¹ * (√Real.pi * u⁻¹))) = …
  norm_num; /-> ⊢ 2 * (u ^ 3)⁻¹ * (Real.exp (-(r ^ 2 * u ^ 2)) / …) = 2 / Real.pi / √Real.pi * Real.exp (-(r ^ 2 * u ^ 2)) -/ field_simp
section
variable {E : Type*} [NormedAddCommGroup E] [NormedSpace ℝ E] [FiniteDimensional ℝ E] [MeasureSpace E] [BorelSpace E] [Measure.IsAddHaarMeasure (volume : Measure E)]
structure Cou (l : E → Space) : Prop where
  co : Continuous l
  ae : ∀ᵐ x, l x ≠ 0
  wt : Wt fun x => 1 / ‖l x‖
lemma ae_lin (L : E →ₗ[ℝ] Space) (h : Function.Surjective L) (A) : ∀ᵐ x, L x - A ≠ 0 := by
  obtain ⟨a, rfl⟩ := h A; obtain ⟨b, hb⟩ := h (ev 0)
  --> a b : E;  hb : L b = ev 0  ⊢ ∀ᵐ (x : E), L x - L a ≠ 0
  have := Measure.addHaar_submodule volume (LinearMap.ker L) fun e => by
    --> e : L.ker = ⊤  ⊢ False
    rw [LinearMap.ker_eq_top.1 e] at hb; /-> hb : 0 b = ev 0 -/ simpa [ev_ap] using congrArg (· 0) hb
  --> this : volume ↑L.ker = 0
  rw [← measure_preimage_add_right _ (-a)] at this; rw [ae_iff, ← this]; congr 1; ext; /-> this : volume ((fun h => h + -a) ⁻¹' ↑L.ker) = 0  ⊢ x✝ ∈ {a_1 | ¬L a_1 - L a ≠ 0} ↔ x✝ ∈ (fun h => h + -a) ⁻¹' ↑L.ker -/ simp [sub_eq_add_neg]
lemma Cou.eq {l : E → Space} (h : Cou l) {F : E → ℝ} (hF : Dec F) {ι : Type*} (s : Finset ι) (Z w d : ι → ℝ) (hw : ∀ i, 0 < w i)
    (k : ∀ t > 0, ∫ x, hk t (‖l x‖^2) * F x = ∑ i ∈ s, Z i * hk (t + w i) (d i)) : ∫ x, 1 / ‖l x‖ * F x = ∑ i ∈ s, Z i * cb (w i) (d i) := by
  have m := h.co.measurable; have m2 := hF.1.measurable
  --> m : Measurable l;  m2 : Measurable F
  have := integral_integral_swap (μ := volume) (ν := volume.restrict (Set.Ioi 0)) (f := fun x t => hk t (‖l x‖^2) * F x) (by
    --> ⊢ Integrable (Function.uncurry fun x t => hk t (‖l x‖ ^ 2) * F x) (volume.prod (volume.restrict (Set.Ioi 0)))
    refine (integrable_prod_iff (Measurable.aestronglyMeasurable (by simp only [Function.uncurry_def, hk_def]; fun_prop))).2 ⟨h.ae.mono fun x hx => ?_, ?_⟩
    --> x : E;  hx : l x ≠ 0
    --> ⊢ Integrable (fun y => Function.uncurry (fun x t => hk t (‖l x‖ ^ 2) * F x) (x, y)) (volume.restrict (Set.Ioi 0))
    · exact Integrable.mul_const (f := fun t => hk t (‖l x‖^2)) (.of_integral_ne_zero (by rw [inv_int (norm_nonneg _)]; positivity)) (F x)
    --> ⊢ Integrable (fun x => ∫ (y : ℝ) in Set.Ioi 0, ‖Function.uncurry (fun x t => hk t (‖l x‖ ^ 2) * F x) (x, y)‖) volume
    · refine ((h.wt F hF).norm.div_const Real.pi).congr (.of_forall fun x => ?_)
      --> x : E  ⊢ (fun x => ‖(fun x => 1 / ‖l x‖) x * F x‖ / Real.pi) x = … x
      simp only; rw [setIntegral_congr_fun measurableSet_Ioi (g := fun t => hk t (‖l x‖^2) * ‖F x‖) fun t ht => by simp [abs_of_pos (hk_pos ht _)],
        integral_mul_const, inv_int (norm_nonneg _)]; simp; /-> ⊢ ‖l x‖⁻¹ * |F x| / Real.pi = ‖l x‖⁻¹ / Real.pi * |F x| -/ ring)
  --> this : ∫ (x : E), ∫ (y : ℝ) in Set.Ioi 0, hk y (‖l x‖ ^ 2) * F x = ∫ (y : ℝ) in Set.Ioi 0, ∫ (x : E), hk y (‖l x‖ ^ 2) * F x
  rw [setIntegral_congr_fun measurableSet_Ioi k, integral_finset_sum _ fun i _ => (cb_int (hw i) _).1.const_mul _] at this
  --> this : … = ∑ i ∈ s, ∫ (a : ℝ) in Set.Ioi 0, Z i * hk (a + w i) (d i)
  simp only [integral_mul_const, integral_const_mul, inv_int (norm_nonneg _), (cb_int (hw _) _).2] at this
  --> this : ∫ (x : E), 1 / ‖l x‖ / Real.pi * F x = ∑ x ∈ s, Z x * (cb (w x) (d x) / Real.pi)
  simp only [div_mul_eq_mul_div _ Real.pi, ← mul_div_assoc, ← sum_div, integral_div] at this
  --> this : (∫ (a : E), 1 / ‖l a‖ * F a) / Real.pi = (∑ i ∈ s, Z i * cb (w i) (d i)) / Real.pi
  exact (div_left_inj' Real.pi_ne_zero).1 this
end
lemma kern : ∃ k : Space → ℝ, Integrable k ∧ (∀ y, 0 ≤ k y) ∧ ∀ y, 1 / ‖y‖ ≤ k y + 1 := by
  refine ⟨(Metric.ball 0 1).indicator fun y => 1 / ‖y‖, (integrable_indicator_iff measurableSet_ball).2 ?_, Set.indicator_nonneg (by simp), fun y => ?_⟩
  · exact integrableOn_ball_of_norm_le_rpow (C := 1) (α := 1) (by simp) (by simp) (by simp [Real.rpow_neg_one]) (Measurable.aestronglyMeasurable (by fun_prop))
  · by_cases h : ‖y‖ < 1 <;> simp [h]; exact inv_le_one_of_one_le₀ (not_lt.1 h)
lemma kbd {r k f C : ℝ} (h0 : 0 ≤ r) (k0 : 0 ≤ k) (h : r ≤ k + 1) (hf : |f| ≤ C) : ‖r * f‖ ≤ k * C + |f| := by
  rw [Real.norm_eq_abs, abs_mul, abs_of_nonneg h0]; /-> ⊢ r * |f| ≤ k * C + |f| -/ nlinarith [abs_nonneg f]
lemma cou1 (A : Space) : Cou fun x : Space => x - A := by
  refine ⟨by fun_prop, ae_lin .id Function.surjective_id A, fun f hf => ?_⟩
  --> f : Space → ℝ;  hf : Dec f  ⊢ Integrable (fun x => (fun x => 1 / ‖x - A‖) x * f x) volume
  obtain ⟨k, a, b, c⟩ := kern; obtain ⟨C, h⟩ := hf.bd; have := hf.1.measurable
  --> k : Space → ℝ;  a : Integrable k volume;  b : ∀ (y : Space), 0 ≤ k y
  --> c : ∀ (y : Space), 1 / ‖y‖ ≤ k y + 1;  C : ℝ;  h : ∀ (x : Space), |f x| ≤ C;  this : Measurable f
  exact (((a.comp_sub_right A).mul_const C).add hf.int.abs).mono' (Measurable.aestronglyMeasurable (by fun_prop)) (.of_forall fun x => kbd (by positivity) (b _) (c _) (h x))
lemma wt5 (i : Fin 5) {c : Cfg → Space} (hc : Continuous c) (e : ∀ x y, c (update x i y) = c x) : Wt fun x : Cfg => 1 / ‖x i - c x‖ := by
  intro f hf
  --> f : Cfg → ℝ;  hf : Dec f  ⊢ Integrable (fun x => (fun x => 1 / ‖x i - c x‖) x * f x) volume
  obtain ⟨k, a, b, l⟩ := kern; have := hf.1.measurable; have m := hc.measurable; have m2 := (ins i).measurable
  --> k : Space → ℝ;  a : Integrable k volume;  b : ∀ (y : Space), 0 ≤ k y
  --> l : ∀ (y : Space), 1 / ‖y‖ ≤ k y + 1;  this : Measurable f;  m : Measurable c
  --> m2 : Measurable ⇑(ins i)
  have hi := int_exp (E := Fin 4 → Space); have hb : -((Module.finrank ℝ (Fin 4 → Space) : ℝ) + 1) ≤ 0 := neg_nonpos.2 (by positivity)
  --> hi : Integrable (fun x => Real.exp (-(↑(Module.finrank ℝ (Fin 4 → Space)) + 1) * ‖x‖)) volume
  generalize -((Module.finrank ℝ (Fin 4 → Space) : ℝ) + 1) = r at hi hb
  --> r : ℝ;  hi : Integrable (fun x => Real.exp (r * ‖x‖)) volume;  hb : r ≤ 0
  obtain ⟨C, h⟩ := hf.2 r; have C0 := cnn h
  --> C : ℝ;  h : ∀ (x : Cfg), |f x| ≤ C * Real.exp (r * ‖x‖);  C0 : 0 ≤ C
  have p := (ins_mp i).comp (Measure.measurePreserving_swap.comp ((MeasurePreserving.id (volume : Measure (Fin 4 → Space))).skew_product (μc := volume) (μd := volume)
    (g := fun r y => y + c (ins i (0, r))) (by simp only [Function.uncurry_def]; fun_prop) (.of_forall fun r => map_add_right_eq_self _ _)))
  --> p : MeasurePreserving (⇑(ins i) ∘ Prod.swap ∘ fun p => (id p.1, p.2 + c ((ins i) (0, p.1)))) (volume.prod volume) volume
  have M : Measurable fun x : Cfg => 1 / ‖x i - c x‖ * f x := by fun_prop
  refine (p.integrable_comp M.aestronglyMeasurable).1 ((((hi.const_mul C).mul_prod a).add (p.integrable_comp_of_integrable hf.int.abs)).mono'
    (M.comp p.measurable).aestronglyMeasurable (.of_forall fun ⟨x, y⟩ => ?_))
  --> x✝ : (Fin 4 → Space) × Space;  x : Fin 4 → Space;  y : Space
  --> ⊢ ‖((fun x => 1 / ‖x i - c x‖ * f x) ∘ ⇑(ins i) ∘ Prod.swap ∘ fun p => (id p.1, p.2 + c ((ins i) (0, p.1)))) (x, y)‖ ≤ ((fun z => C * Real.exp (r * ‖z.1‖) * k z.2) + (fun a => |f a|) ∘ ⇑(ins i) ∘ Prod.swap ∘ fun p => (id p.1, p.2 + c ((ins i) (0, p.1)))) (x, y)
  simp only [Function.comp, id, Prod.swap, Pi.add_apply]; rw [mul_comm _ (k y)]
  --> ⊢ ‖1 / ‖(ins i) (y + c ((ins i) (0, x)), x) i - c ((ins i) (y + c ((ins i) (0, x)), x))‖ * f ((ins i) (y + c ((ins i) (0, x)), x))‖ ≤ k y * (C * Real.exp (r * ‖x‖)) + |f ((ins i) (y + c ((ins i) (0, x)), x))|
  refine kbd (by positivity) (b _) (by rw [ins_upd, e]; simpa using l y) ((h _).trans ?_)
  --> ⊢ C * Real.exp (r * ‖(ins i) (y + c ((ins i) (0, x)), x)‖) ≤ C * Real.exp (r * ‖x‖)
  gcongr C * Real.exp ?_; refine mul_le_mul_of_nonpos_left ((pi_norm_le_iff_of_nonneg (norm_nonneg _)).2 fun j => ?_) hb
  --> j : Fin 4  ⊢ ‖x j‖ ≤ ‖(ins i) (y + c ((ins i) (0, x)), x)‖
  refine le_of_eq_of_le ?_ (norm_le_pi_norm _ (i.succAbove j)); /-> ⊢ ‖x j‖ = ‖(ins i) (y + c ((ins i) (0, x)), x) (i.succAbove j)‖ -/ simp [ins, Fin.insertNthEquiv]
lemma couN (i : Fin 5) (A : Space) : Cou fun x : Cfg => x i - A :=
  ⟨by fun_prop, ae_lin (E := Cfg) (.proj i) (fun y => ⟨fun _ => y, rfl⟩) A, wt5 i continuous_const fun _ _ => rfl⟩
lemma couE {i j : Fin 5} (h : j ≠ i) : Cou fun x : Cfg => x i - x j :=
  ⟨by fun_prop, by simpa using ae_lin (E := Cfg) ((LinearMap.proj i : Cfg →ₗ[ℝ] Space) - .proj j) (fun y => ⟨Pi.single i y, by simp [h]⟩) 0, wt5 i (continuous_apply j) (by simp [h])⟩

lemma hilb {V : Type} [AddCommGroup V] [Module ℝ V] {B : BF V} (h : PS B) :
    ∃ (H : Type) (_ : NormedAddCommGroup H) (_ : InnerProductSpace ℝ H) (_ : CompleteSpace H) (J : V →ₗ[ℝ] H), ∀ f g, inner ℝ (J f) (J g) = B f g := by
  let c : PreInnerProductSpace.Core ℝ V := { inner f g := B f g, conj_inner_symm f g := h.symm g f, re_inner_nonneg := h.pos, add_left := by simp, smul_left := by simp }
  letI := InnerProductSpace.Core.toSeminormedAddCommGroup (𝕜 := ℝ) (F := V) (c := c)
  letI := InnerProductSpace.ofCore c
  exact ⟨UniformSpace.Completion V, inferInstance, inferInstance, inferInstance, (UniformSpace.Completion.toComplₗᵢ (𝕜 := ℝ) (E := V)).1, fun f g => UniformSpace.Completion.inner_coe f g⟩
lemma heat (g : Ga) (e : S1 Space) : HasDerivAt (fun w => ∫ x, hk w (qd g.c x) * e.1 x) (-1/2 * Tk g.f e) g.w := by
  have p := g.pos
  --> p : 0 < g.w
  refine (dunder (sd e) (fun w x => hk w (qd g.c x)) (fun w x => hk w (qd g.c x) * ((qd g.c x / w - 3/2) / w)) (C := hk (g.w/2) 0 / (g.w/2) * 2)
    (Ioi_mem_nhds (half_lt_self p)) (fun w h => (Ga.de ⟨w, g.c, (half_pos p).trans h⟩).tem) (by fun_prop) (fun w (h : _ < w) x => ?_)
    fun w h x => hk_dw ((half_pos p).trans h) _).congr_deriv ?_
  --> w : ℝ;  h : g.w / 2 < w;  x : Space
  --> ⊢ |hk w (qd g.c x) * ((qd g.c x / w - 3 / 2) / w)| ≤ hk (g.w / 2) 0 / (g.w / 2) * 2
  · have w0 := (half_pos p).trans h; have u0 := div_nonneg (qd_nn g.c x) w0.le
    --> w0 : 0 < w;  u0 : 0 ≤ qd g.c x / w
    rw [hk_zero]; generalize qd g.c x / w = u at *
    --> u : ℝ;  u0 : 0 ≤ u  ⊢ |hk w 0 * Real.exp (-u) * ((u - 3 / 2) / w)| ≤ hk (g.w / 2) 0 / (g.w / 2) * 2
    rw [show hk w 0 * Real.exp (-u) * ((u - 3/2) / w) = hk w 0 / w * ((u - 3/2) / Real.exp u) by rw [Real.exp_neg]; ring, abs_mul, abs_of_pos (div_pos (hk_pos w0 _) w0)]
    --> ⊢ hk w 0 / w * |(u - 3 / 2) / Real.exp u| ≤ hk (g.w / 2) 0 / (g.w / 2) * 2
    simp only [hk_def, neg_zero, zero_div]; gcongr
    --> ⊢ |(u - 3 / 2) / Real.exp u| ≤ 2
    rw [abs_div, Real.abs_exp, div_le_iff₀ (Real.exp_pos _), abs_le]; /-> ⊢ -(2 * Real.exp u) ≤ u - 3 / 2 ∧ u - 3 / 2 ≤ 2 * Real.exp u -/ constructor <;> linarith [Real.add_one_le_exp u]
  --> ⊢ ∫ (x : Space), hk g.w (qd g.c x) * ((qd g.c x / g.w - 3 / 2) / g.w) * ↑e x = -1 / 2 * (Tk g.f) e
  · have a := fun k : Fin 3 => ibp (ev k) (((tco k (g.c k)).md (sd g.f)).mul (sd e))
      ((((sd g.f).add ((tco k (g.c k)).md (dec (dv (ev k) g.f)))).mul (sd e)).add (((tco k (g.c k)).md (sd g.f)).mul (dec (dv (ev k) e)))) fun x =>
      ((((lin0 (x k) (ev k k)).sub_const _).fun_mul (dline g.f x _)).fun_mul (dline e x _)).congr_deriv (by simp [ev_ap])
    --> a : ∀ (k : Fin 3), HI (fun x => (↑g.f x + (x.ofLp k - g.c ↑k) * ↑((dv (ev k)) g.f) x) * ↑e x + (x.ofLp k - g.c ↑k) * ↑g.f x * ↑((dv (ev k)) e) x) 0
    refine ((((hTk g.f e).cm (-1/2)).sub ((HI.sum univ a).cm (1/2/g.w))).cg (fun x => ?_) (by simp)).2
    --> x : Space
    --> ⊢ -1 / 2 * (1 / 2 * ∑ k, ↑((dv (ev k)) g.f) x * ↑((dv (ev k)) e) x) - 1 / 2 / g.w * ∑ i, ((↑g.f x + (x.ofLp i - g.c ↑i) * ↑((dv (ev i)) g.f) x) * ↑e x + (x.ofLp i - g.c ↑i) * ↑g.f x * ↑((dv (ev i)) e) x) = …
    rw [← g.ap, qd3]; simp [Fin.sum_univ_three, g.dv]; ring
lemma riesz : ∃ (H : Type) (_ : NormedAddCommGroup H) (_ : InnerProductSpace ℝ H) (J : S1 Space →ₗ[ℝ] H) (R : Ga → H),
    (∀ f g, inner ℝ (J f) (J g) = Tk f g) ∧ (∀ g e, inner ℝ (R g) (J e) = jp g.f e) ∧ ∀ a b, inner ℝ (R a) (R b) = cb (a.w + b.w) (ds a.c b.c) / (2 * Real.pi) := by
  obtain ⟨H, _, _, _, J, hJ⟩ := hilb TkS
  --> H : Type;  w✝² : NormedAddCommGroup H;  w✝¹ : InnerProductSpace ℝ H;  w✝ : CompleteSpace H
  --> J : ↥(S1 Space) →ₗ[ℝ] H;  hJ : ∀ (f g : ↥(S1 Space)), inner ℝ (J f) (J g) = (Tk f) g
  let G (g : Ga) (t : ℝ) : Ga := ⟨|t| + g.w, g.c, by have := g.pos; /-> g : Ga;  t : ℝ;  this : 0 < g.w  ⊢ 0 < |t| + g.w -/ positivity⟩
  have nr : ∀ f, ‖J f‖ = √(Tk f f) := fun f => by rw [← hJ]; /-> f : ↥(S1 Space)  ⊢ ‖J f‖ = √(inner ℝ (J f) (J f)) -/ exact norm_eq_sqrt_real_inner _
  have I : ∀ g, IntegrableOn (fun t => J (G g t).f) (Set.Ioi 0) := by
    intro g; have p := g.pos
    --> g : Ga;  p : 0 < g.w
    have z : ds g.c g.c = 0 := by simp [ds, sq3]
    have c : Continuous fun t => J (G g t).f := continuous_iff_continuousAt.2 fun s => tendsto_iff_norm_sub_tendsto_zero.2 (by
      --> s : ℝ  ⊢ Tendsto (fun e => ‖J (G g e).f - (fun t => J (G g t).f) s‖) (𝓝 s) (𝓝 0)
      refine Continuous.tendsto' ?_ _ _ (by simp)
      --> ⊢ Continuous fun e => ‖J (G g e).f - (fun t => J (G g t).f) s‖
      simp only [← map_sub, nr, TkS.sub, Ga.Tk, Ga.ov, G, hk_def]; fun_prop (disch := intro; positivity))
    refine ((integrableOn_add_rpow_Ioi_of_lt (a := -(5/4)) (c := 0) (m := g.w) (by norm_num) (by linarith)).const_mul √3).mono' c.aestronglyMeasurable ((ae_restrict_mem measurableSet_Ioi).mono fun t (ht : 0 < t) => ?_)
    --> t : ℝ;  ht : 0 < t  ⊢ ‖J (G g t).f‖ ≤ √3 * (t + g.w) ^ (-(5 / 4))
    simp only [nr, Ga.Tk, Ga.ov, G, z, hk_def, abs_of_pos ht]; have q := add_pos ht p; generalize t + g.w = u at *
    --> u : ℝ;  q : 0 < u
    --> ⊢ √(Real.exp (-0 / (u + u)) / (Real.pi * (u + u) * √(Real.pi * (u + u))) * ((3 - 2 * 0 / (u + u)) / (u + u))) ≤ √3 * u ^ (-(5 / 4))
    rw [Real.sqrt_le_left (by positivity), mul_pow, Real.sq_sqrt (by norm_num), ← Real.rpow_natCast, ← Real.rpow_mul q.le,
      show -(5/4) * ((2:ℕ):ℝ) = -(1+1/2+1) by norm_num, Real.rpow_neg q.le, Real.rpow_add q, Real.rpow_add q, ← Real.sqrt_eq_rpow, Real.rpow_one]
    --> ⊢ … * ((3 - 2 * 0 / (u + u)) / (u + u)) ≤ 3 * (u * √u * u)⁻¹
    have : u ≤ Real.pi * (u+u) := by nlinarith [Real.pi_gt_three]
    simp only [neg_zero, zero_div, Real.exp_zero, mul_zero, sub_zero]
    --> ⊢ 1 / (Real.pi * (u + u) * √(Real.pi * (u + u))) * (3 / (u + u)) ≤ 3 * (u * √u * u)⁻¹
    calc _ ≤ 1 / (u * √u) * (3 / u) := by gcongr; /-> ⊢ u ≤ u + u -/ linarith
      _ = _ := by ring
  let R (g : Ga) : H := (1/2 : ℝ) • ∫ t in Set.Ioi 0, J (G g t).f
  have hR : ∀ g v, inner ℝ (R g) v = 1/2 * ∫ t in Set.Ioi 0, inner ℝ v (J (G g t).f) := fun g v => by
    --> g : Ga;  v : H  ⊢ inner ℝ (R g) v = 1 / 2 * ∫ (t : ℝ) in Set.Ioi 0, inner ℝ v (J (G g t).f)
    rw [integral_inner (I g), real_inner_comm, real_inner_smul_right]
  have h1 : ∀ g e, inner ℝ (R g) (J e) = jp g.f e := by
    intro g e
    --> g : Ga;  e : ↥(S1 Space)
    have l : Tendsto (fun w => ∫ x, hk w (qd g.c x) * e.1 x) atTop (𝓝 0) := by
      refine squeeze_zero_norm' ((eventually_gt_atTop 0).mono fun w h => ?_) (by simpa using hk_lim.mul_const (∫ x, |e.1 x|))
      --> w : ℝ;  h : 0 < w  ⊢ ‖∫ (x : Space), hk w (qd g.c x) * ↑e x‖ ≤ hk w 0 * ∫ (x : Space), |↑e x|
      rw [← integral_const_mul]; refine norm_integral_le_of_norm_le ((sd e).int.abs.const_mul _) (.of_forall fun x => ?_)
      --> x : Space  ⊢ ‖hk w (qd g.c x) * ↑e x‖ ≤ hk w 0 * |↑e x|
      rw [Real.norm_eq_abs, abs_mul, abs_of_pos (hk_pos h _)]; gcongr; /-> ⊢ hk w (qd g.c x) ≤ hk w 0 -/ exact hk_anti h (qd_nn _ _)
    have := integral_Ioi_of_hasDerivAt_of_tendsto' (a := 0) (f := fun t => ∫ x, hk (t + g.w) (qd g.c x) * e.1 x) (fun t (ht : 0 ≤ t) => by
      --> t : ℝ;  ht : 0 ≤ t
      --> ⊢ HasDerivAt (fun t => ∫ (x : Space), hk (t + g.w) (qd g.c x) * ↑e x) (-1 / 2 * inner ℝ (J e) (J (G g t).f)) t
      have := heat (G g t) e; rw [show (G g t).w = t + g.w by simp [G, ht], TkS.symm, ← hJ] at this; /-> this : HasDerivAt (fun w => ∫ (x : Space), hk w (qd (G g t).c x) * ↑e x) (-1 / 2 * inner ℝ (J e) (J (G g t).f)) (t + g.w) -/ exact this.comp_add_const t g.w)
      (((I g).const_inner (𝕜 := ℝ) (J e)).const_mul (-1/2)) (l.comp (tendsto_atTop_add_const_right _ g.w tendsto_id))
    --> this : ∫ (x : ℝ) in Set.Ioi 0, -1 / 2 * inner ℝ (J e) (J (G g x).f) = 0 - ∫ (x : Space), hk (0 + g.w) (qd g.c x) * ↑e x
    simp only [integral_const_mul, zero_add, ← g.ap, (hjp _ _).2] at this; rw [hR]; /-> this : -1 / 2 * ∫ (a : ℝ) in Set.Ioi 0, inner ℝ (J e) (J (G g a).f) = 0 - (jp g.f) e  ⊢ 1 / 2 * ∫ (t : ℝ) in Set.Ioi 0, inner ℝ (J e) (J (G g t).f) = (jp g.f) e -/ linarith
  refine ⟨H, _, ‹_›, J, R, hJ, h1, fun a b => ?_⟩
  --> a b : Ga
  rw [hR, setIntegral_congr_fun measurableSet_Ioi (g := fun t => hk (t + (a.w + b.w)) (ds a.c b.c)) fun t (ht : 0 < t) => by
    --> t : ℝ;  ht : 0 < t  ⊢ inner ℝ (R b) (J (G a t).f) = (fun t => hk (t + (a.w + b.w)) (ds a.c b.c)) t
    simp only [h1]; rw [jpS.symm, Ga.jp]; simp [Ga.ov, G, abs_of_pos ht, add_assoc], (cb_int (add_pos a.pos b.pos) _).2]; /-> ⊢ 1 / 2 * (cb (a.w + b.w) (ds a.c b.c) / Real.pi) = cb (a.w + b.w) (ds a.c b.c) / (2 * Real.pi) -/ ring
end Pf
end
noncomputable section
open MeasureTheory Finset Filter Topology
open Numerics (psd dl sgn hk cb sq3)
open Function (update)
namespace Pf
lemma tinv {E : Type*} [NormedAddCommGroup E] {q : E → ℝ} (h : Continuous q) (n : ∀ x, 0 ≤ q x) {e : ℝ} (p : 0 < e) : Tem fun x => (q x + e)⁻¹ :=
  .bdd ((h.add continuous_const).inv₀ fun x => (add_pos_of_nonneg_of_pos (n x) p).ne') e⁻¹ fun x => by
    --> ⊢ |(q x + e)⁻¹| ≤ e⁻¹
    have := n x; rw [abs_of_pos (by positivity)]; gcongr; /-> this : 0 ≤ q x  ⊢ e ≤ q x + e -/ linarith
lemma hardy (c : ℕ → ℝ) (e : S1 Space) (W : ℝ → ℝ) {Z a I : ℝ} (ha : 0 ≤ a) (hW : Antitone W) (h : ∀ r > 0, Z / r ≤ W (r^2) + a / r^2)
    (hI : HI (fun x => W (qd c x) * (e.1 x * e.1 x)) I) : Z * ∫ x, 1 / ‖x - mk3 c‖ * (e.1 x * e.1 x) ≤ I + 8 * a * Tk e e := by
  have ee := (sd e).mul (sd e); have m := (sd e).1.measurable
  --> ee : Dec fun x => ↑e x * ↑e x;  m : Measurable ↑e
  suffices Z * ∫ x, 1 / √(qd c x + 0^2) * (e.1 x * e.1 x) ≤ I + 8 * a * Tk e e by simpa [qd_norm] using this
  refine lim0 (f := fun t => Z * ∫ x, 1 / √(qd c x + t^2) * (e.1 x * e.1 x)) (continuousAt_const.mul ?_) fun t ht => ?_
  --> ⊢ ContinuousAt (fun t => ∫ (x : Space), 1 / √(qd c x + t ^ 2) * (↑e x * ↑e x)) 0
  · refine continuousAt_of_dominated (.of_forall fun t => Measurable.aestronglyMeasurable (by fun_prop)) (.of_forall fun t => (cou1 (mk3 c)).ae.mono fun x hx => ?_)
      ((cou1 (mk3 c)).wt _ ee) ((cou1 (mk3 c)).ae.mono fun x hx => by simp only [qd_norm]; /-> x : Space;  hx : x - mk3 c ≠ 0  ⊢ ContinuousAt (fun x_1 => 1 / √(‖x - mk3 c‖ ^ 2 + x_1 ^ 2) * (↑e x * ↑e x)) 0 -/ fun_prop (disch := positivity))
    --> t : ℝ;  x : Space;  hx : x - mk3 c ≠ 0
    --> ⊢ ‖1 / √(qd c x + t ^ 2) * (↑e x * ↑e x)‖ ≤ (fun x => 1 / ‖x - mk3 c‖) x * (↑e x * ↑e x)
    have := mul_self_nonneg (e.1 x)
    --> this : 0 ≤ ↑e x * ↑e x
    rw [Real.norm_of_nonneg (by positivity)]
    --> ⊢ 1 / √(qd c x + t ^ 2) * (↑e x * ↑e x) ≤ (fun x => 1 / ‖x - mk3 c‖) x * (↑e x * ↑e x)
    exact mul_le_mul_of_nonneg_right (one_div_le_one_div_of_le (norm_pos_iff.2 hx) (Real.le_sqrt_of_sq_le (by rw [qd_norm]; nlinarith))) this
  --> t : ℝ;  ht : t > 0  ⊢ Z * ∫ (x : Space), 1 / √(qd c x + t ^ 2) * (↑e x * ↑e x) ≤ I + 8 * a * (Tk e) e
  have p : ∀ x, 0 < qd c x + t^2 := fun x => by have := qd_nn c x; /-> x : Space;  this : 0 ≤ qd c x  ⊢ 0 < qd c x + t ^ 2 -/ positivity
  have u := tinv (qd_cont c) (qd_nn c) (pow_pos ht 2)
  --> u : Tem fun x => (qd c x + t ^ 2)⁻¹
  have u2 : Tem fun x => 1 / √(qd c x + t^2) := .bdd (continuous_const.div (by fun_prop) fun x => (Real.sqrt_pos.2 (p x)).ne') (1/t) fun x => by
    --> x : Space  ⊢ |1 / √(qd c x + t ^ 2)| ≤ 1 / t
    rw [abs_of_nonneg (by positivity)]; gcongr; /-> ⊢ t ≤ √(qd c x + t ^ 2) -/ exact Real.le_sqrt_of_sq_le (by linarith [qd_nn c x])
  have b := fun k : Fin 3 => ibp (ev k) (((tco k (c k)).mul u).md ee)
    (((u.md ee).sub (((((tco k (c k)).mul u).mul ((tco k (c k)).mul u)).md ee).cm 2)).add ((((tco k (c k)).mul u).md ((sd e).mul (dec (dv (ev k) e)))).cm 2)) fun x =>
    ((((lin0 (x k) (ev k k)).sub_const _).fun_mul (((qd_line c x (ev k)).add_const (t^2)).fun_inv (p _).ne')).fun_mul ((dline e x _).fun_mul (dline e x _))).congr_deriv (by
      --> k : Fin 3;  x : Space  ⊢ (long)
      have := p x; simp [ev_ap]; field_simp; /-> this : 0 < qd c x + t ^ 2  ⊢ ↑e x * ((qd c x + t ^ 2 + -((x.ofLp k - c ↑k) ^ 2 * 2)) * ↑e x + (qd c x + t ^ 2) * (x.ofLp k - c ↑k) * ↑((dv (ev k)) e) x * (1 + 1)) = ↑e x * (↑e x * (qd c x + t ^ 2 - (x.ofLp k - c ↑k) ^ 2 * 2) + (qd c x + t ^ 2) * (x.ofLp k - c ↑k) * 2 * ↑((dv (ev k)) e) x) -/ ring)
  --> b : ∀ (k : Fin 3), HI (fun x => (qd c x + t ^ 2)⁻¹ * (↑e x * ↑e x) - 2 * ((x.ofLp k - c ↑k) * (qd c x + t ^ 2)⁻¹ * ((x.ofLp k - c ↑k) * (qd c x + t ^ 2)⁻¹) * (↑e x * ↑e x)) + 2 * ((x.ofLp k - c ↑k) * (qd c x + t ^ 2)⁻¹ * (↑e x * ↑((dv (ev k)) e) x))) 0
  have := ((u2.md ee).hi.cm Z).le (hI.add ((((hTk e e).cm 8).add ((HI.sum univ b).cm 2)).cm a)) fun x => by
    --> x : Space
    --> ⊢ Z * (1 / √(qd c x + t ^ 2) * (↑e x * ↑e x)) ≤ W (qd c x) * (↑e x * ↑e x) + a * (8 * (1 / 2 * ∑ k, ↑((dv (ev k)) e) x * ↑((dv (ev k)) e) x) + 2 * ∑ i, ((qd c x + t ^ 2)⁻¹ * (↑e x * ↑e x) - 2 * ((x.ofLp i - c ↑i) * (qd c x + t ^ 2)⁻¹ * ((x.ofLp i - c ↑i) * (qd c x + t ^ 2)⁻¹) * (↑e x * ↑e x)) + 2 * ((x.ofLp i - c ↑i) * (qd c x + t ^ 2)⁻¹ * (↑e x * ↑((dv (ev i)) e) x))))
    have h1 := h _ (Real.sqrt_pos.2 (p x)); rw [Real.sq_sqrt (p x).le] at h1
    --> h1 : Z / √(qd c x + t ^ 2) ≤ W (qd c x + t ^ 2) + a / (qd c x + t ^ 2)
    have h2 := hW (show qd c x ≤ qd c x + t^2 by nlinarith)
    --> h2 : W (qd c x + t ^ 2) ≤ W (qd c x)
    calc _ = Z / √(qd c x + t^2) * (e.1 x * e.1 x) := by ring
      _ ≤ (W (qd c x) + a / (qd c x + t^2)) * (e.1 x * e.1 x) := mul_le_mul_of_nonneg_right (by linarith) (mul_self_nonneg _)
      _ = W (qd c x) * (e.1 x * e.1 x) + a * ((qd c x + t^2)⁻¹ * (e.1 x * e.1 x)) := by ring
      _ ≤ _ := by
        gcongr _ + a * ?_
        --> ⊢ (qd c x + t ^ 2)⁻¹ * (↑e x * ↑e x) ≤ … + …
        have h3 := inv_mul_cancel₀ (p x).ne'; generalize (qd c x + t^2)⁻¹ = v at *
        --> v : ℝ;  h3 : v * (qd c x + t ^ 2) = 1
        --> ⊢ v * (↑e x * ↑e x) ≤ … + 2 * ∑ i, (v * (↑e x * ↑e x) - 2 * ((x.ofLp i - c ↑i) * v * ((x.ofLp i - c ↑i) * v) * (↑e x * ↑e x)) + 2 * ((x.ofLp i - c ↑i) * v * (↑e x * ↑((dv (ev i)) e) x)))
        have h4 := congrArg (· * (v * e.1 x ^ 2)) h3
        --> h4 : v * (qd c x + t ^ 2) * (v * ↑e x ^ 2) = 1 * (v * ↑e x ^ 2)
        have h5 := fun k : Fin 3 => sq_nonneg (2 * (dv (ev k) e).1 x + (x k - c k) * v * e.1 x)
        --> h5 : ∀ (k : Fin 3), 0 ≤ (2 * ↑((dv (ev k)) e) x + (x.ofLp k - c ↑k) * v * ↑e x) ^ 2
        simp only [qd, Fin.sum_univ_three] at h4 ⊢
        --> h4 : v * ((x.ofLp 0 - c ↑0) ^ 2 + (x.ofLp 1 - c ↑1) ^ 2 + (x.ofLp 2 - c ↑2) ^ 2 + t ^ 2) * (v * ↑e x ^ 2) = 1 * (v * ↑e x ^ 2)
        --> ⊢ (long)
        linarith [h5 0, h5 1, h5 2, sq_nonneg (v * t * e.1 x)]
  --> this : Z * ∫ (x : Space), 1 / √(qd c x + t ^ 2) * (↑e x * ↑e x) ≤ I + a * (8 * (Tk e) e + 2 * ∑ i, 0)
  simp only [sum_const_zero] at this; /-> this : Z * ∫ (x : Space), 1 / √(qd c x + t ^ 2) * (↑e x * ↑e x) ≤ I + a * (8 * (Tk e) e + 2 * 0) -/ linarith

abbrev PP := Space × Space
instance : Measure.IsAddHaarMeasure (volume : Measure PP) := Measure.prod.instIsAddHaarMeasure _ _
lemma Dec.pr {f g : Space → ℝ} (h : Dec f) (k : Dec g) : Dec fun p : PP => f p.1 * g p.2 := by
  refine .of (h.1.fst'.mul k.1.snd') fun a ha => ?_
  --> a : ℝ;  ha : a ≤ 0  ⊢ ∃ C, ∀ (x : PP), |f x.1 * g x.2| ≤ C * Real.exp (a * ‖x‖)
  obtain ⟨C, h⟩ := h.2 a; obtain ⟨D, k⟩ := k.2 a; have := cnn h; have := cnn k
  --> C : ℝ;  h : ∀ (x : Space), |f x| ≤ C * Real.exp (a * ‖x‖);  D : ℝ
  --> k : ∀ (x : Space), |g x| ≤ D * Real.exp (a * ‖x‖);  this✝ : 0 ≤ C;  this : 0 ≤ D
  refine ⟨C * D, fun p => ?_⟩; rw [abs_mul]; refine (mul_le_mul (h _) (k _) (abs_nonneg _) (by positivity)).trans ?_
  --> p : PP  ⊢ C * Real.exp (a * ‖p.1‖) * (D * Real.exp (a * ‖p.2‖)) ≤ C * D * Real.exp (a * ‖p‖)
  rw [mul_mul_mul_comm, ← Real.exp_add, ← mul_add]; gcongr C * D * Real.exp ?_
  --> ⊢ a * (‖p.1‖ + ‖p.2‖) ≤ a * ‖p‖
  exact mul_le_mul_of_nonpos_left (max_le_add_of_nonneg (norm_nonneg _) (norm_nonneg _)) ha
lemma HI.pr {f g : Space → ℝ} {a b} (h : HI f a) (k : HI g b) : HI (fun p : PP => f p.1 * g p.2) (a*b) :=
  ⟨h.1.pr k.1, by rw [← h.2, ← k.2]; /-> ⊢ ∫ (x : PP), f x.1 * g x.2 = (∫ (x : Space), f x) * ∫ (x : Space), g x -/ exact integral_prod_mul f g⟩
def swv (k : Fin 3) : PP := (ev k, -ev k)
def swa (k : Fin 3) : PP →L[ℝ] ℝ := (EuclideanSpace.proj k).comp (.fst ℝ Space Space - .snd ℝ Space Space)
lemma swa_ap (k p) : swa k p = p.1 k - p.2 k := rfl
def sw (k : Fin 3) : PP →L[ℝ] PP := .id ℝ PP - (swa k).smulRight (swv k)
lemma sw1 (k p l) : (sw k p).1 l = if l = k then p.2 l else p.1 l := by by_cases h : l = k <;> simp [sw, swv, swa_ap, ev_ap, h]
lemma sw2 (k p l) : (sw k p).2 l = if l = k then p.1 l else p.2 l := by by_cases h : l = k <;> simp [sw, swv, swa_ap, ev_ap, h]
lemma poinc (g : Ga) (e : S1 Space) : ∫ x, g.f.1 x * (e.1 x * e.1 x) ≤ jp g.f e ^ 2 + g.w / 2 * ∑ k, ∫ x, g.f.1 x * ((dv (ev k) e).1 x * (dv (ev k) e).1 x) := by
  have w0 := g.pos
  --> w0 : 0 < g.w
  let G (p : PP) := g.f.1 p.1 * g.f.1 p.2
  have GD : Dec G := (sd g.f).pr (sd g.f)
  have G0 : ∀ p, 0 ≤ G p := fun p => mul_nonneg (g.nn _) (g.nn _)
  have Gs : ∀ k p, G (sw k p) = G p := fun k p => by
    --> k : Fin 3;  p : PP  ⊢ G ((sw k) p) = G p
    simp only [G, g.ap, hk_def, div_mul_div_comm, ← Real.exp_add, qd3, sw1, sw2]; congr 2; fin_cases k <;> simp <;> ring
  have ss : ∀ k p, sw k (sw k p) = p := fun k p => by ext l <;> simp only [sw1, sw2] <;> split_ifs <;> rfl
  have T2 : ∀ u v : PP → Space, Continuous u → Continuous v → Tem fun p => e.1 (u p) - e.1 (v p) := fun u v a b => by
    --> u v : PP → Space;  a : Continuous u;  b : Continuous v  ⊢ Tem fun p => ↑e (u p) - ↑e (v p)
    obtain ⟨C, h⟩ := (sd e).bd; /-> C : ℝ;  h : ∀ (x : Space), |↑e x| ≤ C -/ exact .bdd (((sd e).1.comp a).sub ((sd e).1.comp b)) (C+C) fun p => (abs_sub _ _).trans (add_le_add (h _) (h _))
  let Q (u v : PP → Space) := ∫ p, (e.1 (u p) - e.1 (v p)) * (e.1 (u p) - e.1 (v p)) * G p
  have hQ : ∀ u v : PP → Space, Continuous u → Continuous v → HI (fun p => (e.1 (u p) - e.1 (v p)) * (e.1 (u p) - e.1 (v p)) * G p) (Q u v) :=
    fun u v a b => (((T2 u v a b).mul (T2 u v a b)).md GD).hi
  have mv : ∀ k {u v : PP → Space} {a}, Continuous u → Continuous v → HI (fun p => (e.1 (u p) - e.1 (v p)) * (e.1 (u p) - e.1 (v p)) * G p) a →
      HI (fun p => (e.1 (u (sw k p)) - e.1 (v (sw k p))) * (e.1 (u (sw k p)) - e.1 (v (sw k p))) * G p) a := fun k u v a c d h => by
    --> k : Fin 3;  u v : PP → Space;  a : ℝ;  c : Continuous u;  d : Continuous v
    --> h : HI (fun p => (↑e (u p) - ↑e (v p)) * (↑e (u p) - ↑e (v p)) * G p) a
    --> ⊢ HI (fun p => (↑e (u ((sw k) p)) - ↑e (v ((sw k) p))) * (↑e (u ((sw k) p)) - ↑e (v ((sw k) p))) * G p) a
    simpa only [Gs] using h.inv (sw k) (ss k) (by simpa only [Gs] using (hQ (fun p => u (sw k p)) (fun p => v (sw k p)) (by fun_prop) (by fun_prop)).1)
  have edge : ∀ k, Q (·.1) (fun p => (sw k p).1) ≤ g.w * ∫ x, g.f.1 x * ((dv (ev k) e).1 x * (dv (ev k) e).1 x) := by
    intro k
    --> k : Fin 3
    have dD := dec (dv (ev k) e); set d := (dv (ev k) e).1 with hd
    --> ⊢ (Q (fun x => x.1) fun p => ((sw k) p).1) ≤ g.w * ∫ (x : Space), ↑g.f x * (d x * d x)
    have h1 : HI (fun p : PP => d p.1 * d p.1 * G p) (∫ x, g.f.1 x * (d x * d x)) := (((sd g.f).mul (dD.mul dD)).hi.pr g.hi).cg (fun p => by simp only [G]; ring) (mul_one _)
    have t1 := dD.tc (continuous_fst (Y := Space)); have t2 := dD.tc (sw k).continuous.fst
    --> t1 : Tem fun x => d x.1;  t2 : Tem fun x => d ((sw k) x).1
    have h2 := h1.inv (sw k) (ss k) (by simpa only [Gs] using (t2.mul t2).md GD)
    --> h2 : HI (fun x => d ((sw k) x).1 * d ((sw k) x).1 * G ((sw k) x)) (∫ (x : Space), ↑g.f x * (d x * d x))
    let F (p : PP) := e.1 p.1 - e.1 (sw k p).1
    have FT : Tem F := T2 _ _ continuous_fst (sw k).continuous.fst
    obtain ⟨L, hL⟩ := dD.bd
    --> L : ℝ;  hL : ∀ (x : Space), |d x| ≤ L
    have FL : ∀ p, F p * F p ≤ L^2 * swa k p ^ 2 := fun p => by
      --> p : PP  ⊢ F p * F p ≤ L ^ 2 * (swa k) p ^ 2
      have := convex_univ.norm_image_sub_le_of_norm_hasDerivWithin_le (x := -swa k p) (y := 0) (f := fun t : ℝ => e.1 (p.1 + t • ev k)) (C := L)
        (fun t _ => (hline ((sm e).df _)).hasDerivWithinAt) (fun t _ => hL _) trivial trivial
      --> this : ‖↑e (p.1 + 0 • ev k) - ↑e (p.1 + -(swa k) p • ev k)‖ ≤ L * ‖0 - -(swa k) p‖
      have : |F p| ≤ L * |swa k p| := by simpa [F, sw, swv, sub_eq_add_neg] using this
      simpa [mul_pow, ← sq] using pow_le_pow_left₀ (abs_nonneg _) this 2
    have F0 : ∀ p, swa k p = 0 → F p = 0 := fun p h => by have := FL p; rw [h] at this; /-> p : PP;  h : (swa k) p = 0;  this : F p * F p ≤ L ^ 2 * 0 ^ 2  ⊢ F p = 0 -/ exact mul_self_eq_zero.1 (le_antisymm (by simpa using this) (mul_self_nonneg _))
    let f (t : ℝ) (p : PP) := F p * F p * (swa k p ^ 2 / (swa k p ^ 2 + t^2) - g.w * t^2 / (swa k p ^ 2 + t^2)^2) * G p
    rw [show Q (·.1) (fun p => (sw k p).1) = ∫ p, f 0 p from integral_congr_ae (.of_forall fun p => by
      --> p : PP
      --> ⊢ (fun p => (↑e ((fun x => x.1) p) - ↑e ((fun p => ((sw k) p).1) p)) * (↑e ((fun x => x.1) p) - ↑e ((fun p => ((sw k) p).1) p)) * G p) p = f 0 p
      show F p * F p * G p = _; /-> ⊢ F p * F p * G p = f 0 p -/ by_cases h : swa k p = 0 <;> simp [f, h, F0 p])]
    --> ⊢ ∫ (p : PP), f 0 p ≤ g.w * ∫ (x : Space), ↑g.f x * (d x * d x)
    have FF := (FT.mul FT).md GD
    --> FF : Dec fun x => F x * F x * G x
    refine lim0 (f := fun t => ∫ p, f t p) ?_ fun t ht => ?_
    --> ⊢ ContinuousAt (fun t => ∫ (p : PP), f t p) 0
    · have m1 := FT.1.measurable; have m2 := GD.1.measurable
      --> m1 : Measurable F;  m2 : Measurable G
      refine continuousAt_of_dominated (.of_forall fun t => Measurable.aestronglyMeasurable (by fun_prop)) (.of_forall fun t => .of_forall fun p => ?_) (FF.add (GD.cm (g.w * L^2))).int (.of_forall fun p => ?_)
      --> t : ℝ;  p : PP  ⊢ ‖f t p‖ ≤ F p * F p * G p + g.w * L ^ 2 * G p
      · have := G0 p
        --> this : 0 ≤ G p
        by_cases h : swa k p = 0
        --> h : (swa k) p = 0
        · simp [f, F0 p h]; /-> ⊢ 0 ≤ g.w * L ^ 2 * G p -/ positivity
        --> h : ¬(swa k) p = 0
        have n := mul_self_nonneg (F p)
        --> n : 0 ≤ F p * F p
        have a : F p * F p * (swa k p ^ 2 / (swa k p ^ 2 + t^2)) ≤ F p * F p := mul_le_of_le_one_right n (div_le_one_of_le₀ (by nlinarith) (by positivity))
        have b : F p * F p * (g.w * t^2 / (swa k p ^ 2 + t^2)^2) ≤ g.w * L^2 := (mul_le_mul_of_nonneg_right (FL p) (by positivity)).trans (by
          --> ⊢ L ^ 2 * (swa k) p ^ 2 * (g.w * t ^ 2 / ((swa k) p ^ 2 + t ^ 2) ^ 2) ≤ g.w * L ^ 2
          rw [← mul_div_assoc, div_le_iff₀ (by positivity)]
          --> ⊢ L ^ 2 * (swa k) p ^ 2 * (g.w * t ^ 2) ≤ g.w * L ^ 2 * ((swa k) p ^ 2 + t ^ 2) ^ 2
          linarith [show 0 ≤ g.w * L^2 * (swa k p ^ 4 + t^4 + swa k p ^ 2 * t^2) by positivity])
        have a0 : 0 ≤ F p * F p * (swa k p ^ 2 / (swa k p ^ 2 + t^2)) := by positivity
        have b0 : 0 ≤ F p * F p * (g.w * t^2 / (swa k p ^ 2 + t^2)^2) := by positivity
        simp only [f]; rw [Real.norm_eq_abs, abs_mul, abs_of_nonneg this, ← add_mul]; gcongr; rw [abs_le]; /-> ⊢ -(F p * F p + g.w * L ^ 2) ≤ F p * F p * ((swa k) p ^ 2 / ((swa k) p ^ 2 + t ^ 2) - g.w * t ^ 2 / ((swa k) p ^ 2 + t ^ 2) ^ 2) ∧ F p * F p * ((swa k) p ^ 2 / ((swa k) p ^ 2 + t ^ 2) - g.w * t ^ 2 / ((swa k) p ^ 2 + t ^ 2) ^ 2) ≤ F p * F p + g.w * L ^ 2 -/ constructor <;> linarith
      --> p : PP  ⊢ ContinuousAt (fun x => f x p) 0
      · by_cases h : swa k p = 0
        --> h : (swa k) p = 0
        · simpa [f, F0 p h] using continuousAt_const
        --> h : ¬(swa k) p = 0
        · simp only [f]; /-> ⊢ ContinuousAt (fun x => F p * F p * ((swa k) p ^ 2 / ((swa k) p ^ 2 + x ^ 2) - g.w * x ^ 2 / ((swa k) p ^ 2 + x ^ 2) ^ 2) * G p) 0 -/ fun_prop (disch := positivity)
    --> t : ℝ;  ht : t > 0  ⊢ ∫ (p : PP), f t p ≤ g.w * ∫ (x : Space), ↑g.f x * (d x * d x)
    have al : Tem fun p => swa k p := by simpa using Tem.aff (swa k) 0
    have u := tinv (q := fun p => swa k p ^ 2) (by fun_prop) (fun _ => sq_nonneg _) (pow_pos ht 2)
    --> u : Tem fun x => ((swa k) x ^ 2 + t ^ 2)⁻¹
    have h := al.mul u
    --> h : Tem fun x => (swa k) x * ((swa k) x ^ 2 + t ^ 2)⁻¹
    have b := ibp (swv k) (h.md FF) (((((u.md FF).sub (((h.mul h).md FF).cm 2)).sub (((h.mul al).md FF).cm (1/g.w))).add ((h.mul FT).md ((t1.md GD).add (t2.md GD)))).cm 2) fun p => by
      --> p : PP  ⊢ (long)
      have s2 : swa k (swv k) = 2 := by simp [swa_ap, swv, ev_ap]; /-> ⊢ 1 + 1 = 2 -/ norm_num
      have a : HasDerivAt (fun s : ℝ => swa k (p + s • swv k)) 2 0 := by simpa only [map_add, map_smul, s2, smul_eq_mul] using lin0 (swa k p) 2
      have s3 : (sw k (swv k)).1 = -ev k := by ext l; rw [sw1]; /-> l : Fin 3  ⊢ (if l = k then (swv k).2.ofLp l else (swv k).1.ofLp l) = (-ev k).ofLp l -/ by_cases h : l = k <;> simp [swv, ev_ap, h]
      have ng : ∀ (f : S1 Space) x, (dv (-ev k) f).1 x = -(dv (ev k) f).1 x := by simp [dv_ap]
      have b : HasDerivAt (fun s : ℝ => F (p + s • swv k)) (d p.1 + d (sw k p).1) 0 := by
        simp only [F, map_add, map_smul, Prod.fst_add, Prod.smul_fst, s3]
        --> ⊢ HasDerivAt (fun s => ↑e (p.1 + s • (swv k).1) - ↑e (((sw k) p).1 + s • -ev k)) (d p.1 + d ((sw k) p).1) 0
        exact ((dline e _ (ev k)).fun_sub (dline e _ _)).congr_deriv (by simp [ng, hd])
      have c : HasDerivAt (fun s : ℝ => G (p + s • swv k)) (-2 / g.w * swa k p * G p) 0 :=
        ((dline g.f p.1 (ev k)).fun_mul (dline g.f p.2 (-ev k))).congr_deriv (by simp [ng, g.dv, G, swa_ap]; /-> ⊢ -2 / g.w * ((p.1.ofLp k - g.c ↑k) * ↑g.f p.1) * ↑g.f p.2 + -(↑g.f p.1 * (-2 / g.w * ((p.2.ofLp k - g.c ↑k) * ↑g.f p.2))) = -2 / g.w * (p.1.ofLp k - p.2.ofLp k) * (↑g.f p.1 * ↑g.f p.2) -/ ring)
      refine ((a.fun_mul (((a.fun_pow 2).add_const (t^2)).fun_inv (by positivity))).fun_mul ((b.fun_mul b).fun_mul c)).congr_deriv ?_
      simp only [zero_smul, add_zero]; norm_num; field_simp; /-> ⊢ F p * G p * (2 * ((swa k) p ^ 2 + t ^ 2 + -(2 * (swa k) p ^ 2)) * F p * g.w + (swa k) p * ((swa k) p ^ 2 + t ^ 2) * ((d p.1 + d ((sw k) p).1) * (1 + 1) * g.w + -(2 * (swa k) p * F p))) = 2 * F p * G p * (F p * (g.w * ((swa k) p ^ 2 + t ^ 2 - 2 * (swa k) p ^ 2) - (swa k) p ^ 2 * ((swa k) p ^ 2 + t ^ 2)) + (swa k) p * ((swa k) p ^ 2 + t ^ 2) * (d p.1 + d ((sw k) p).1) * g.w) -/ ring
    --> b : HI (fun x => 2 * (((swa k) x ^ 2 + t ^ 2)⁻¹ * (F x * F x * G x) - 2 * ((swa k) x * ((swa k) x ^ 2 + t ^ 2)⁻¹ * ((swa k) x * ((swa k) x ^ 2 + t ^ 2)⁻¹) * (F x * F x * G x)) - 1 / g.w * ((swa k) x * ((swa k) x ^ 2 + t ^ 2)⁻¹ * (swa k) x * (F x * F x * G x)) + (swa k) x * ((swa k) x ^ 2 + t ^ 2)⁻¹ * F x * (d x.1 * G x + d ((sw k) x).1 * G x))) 0
    have := ((((h.mul al).md FF).sub (((u.mul u).md FF).cm (g.w * t^2))).cg (g := f t) fun p => by simp only [f]; field_simp).hi.le (((h1.add h2).sub b).cm (g.w/2)) fun p => by
      --> p : PP
      --> ⊢ f t p ≤ g.w / 2 * (d p.1 * d p.1 * G p + d ((sw k) p).1 * d ((sw k) p).1 * G ((sw k) p) - 2 * (((swa k) p ^ 2 + t ^ 2)⁻¹ * (F p * F p * G p) - 2 * ((swa k) p * ((swa k) p ^ 2 + t ^ 2)⁻¹ * ((swa k) p * ((swa k) p ^ 2 + t ^ 2)⁻¹) * (F p * F p * G p)) - 1 / g.w * ((swa k) p * ((swa k) p ^ 2 + t ^ 2)⁻¹ * (swa k) p * (F p * F p * G p)) + (swa k) p * ((swa k) p ^ 2 + t ^ 2)⁻¹ * F p * (d p.1 * G p + d ((sw k) p).1 * G p)))
      have := G0 p; rw [Gs, ← sub_nonneg]
      --> this : 0 ≤ G p
      --> ⊢ 0 ≤ g.w / 2 * (d p.1 * d p.1 * G p + d ((sw k) p).1 * d ((sw k) p).1 * G p - …) - f t p
      refine le_of_le_of_eq (b := g.w / 4 * G p * ((d p.1 - d (sw k p).1)^2 + (d p.1 + d (sw k p).1 - 2 * F p * swa k p / (swa k p ^ 2 + t^2))^2)) (by positivity) ?_
      --> ⊢ g.w / 4 * G p * ((d p.1 - d ((sw k) p).1) ^ 2 + (d p.1 + d ((sw k) p).1 - 2 * F p * (swa k) p / ((swa k) p ^ 2 + t ^ 2)) ^ 2) = …
      simp only [f]; field_simp; ring
    --> this : ∫ (x : PP), f t x ≤ g.w / 2 * (((∫ (x : Space), ↑g.f x * (d x * d x)) + ∫ (x : Space), ↑g.f x * (d x * d x)) - 0)
    linarith
  have E := fun k => hQ (·.1) (fun p => (sw k p).1) (by fun_prop) (by fun_prop)
  --> E : ∀ (k : Fin 3), HI (fun p => (↑e p.1 - ↑e ((sw k) p).1) * (↑e p.1 - ↑e ((sw k) p).1) * G p) (Q (fun x => x.1) fun p => ((sw k) p).1)
  have E4 := fun k a b => (((E k).add (mv a (by fun_prop) (by fun_prop) (E k))).add (mv b (by fun_prop) (by fun_prop) (E k))).add
    (mv b (by fun_prop) (by fun_prop) (mv a (by fun_prop) (by fun_prop) (E k)))
  have a := ((sd g.f).mul ((sd e).mul (sd e))).hi
  --> a : HI (fun x => ↑g.f x * (↑e x * ↑e x)) (∫ (x : Space), ↑g.f x * (↑e x * ↑e x))
  have D : HI (fun p : PP => (e.1 p.1 - e.1 p.2) * (e.1 p.1 - e.1 p.2) * G p) _ :=
    (((a.pr g.hi).add (g.hi.pr a)).sub (((hjp g.f e).pr (hjp g.f e)).cm 2)).cg (fun p => by simp only [G]; ring) rfl
  --> D : HI (fun p => (↑e p.1 - ↑e p.2) * (↑e p.1 - ↑e p.2) * G p) (((∫ (x : Space), ↑g.f x * (↑e x * ↑e x)) * 1 + 1 * ∫ (x : Space), ↑g.f x * (↑e x * ↑e x)) - 2 * ((jp g.f) e * (jp g.f) e))
  have D1 := fun k => mv k continuous_fst continuous_snd D
  --> D1 : ∀ (k : Fin 3), HI (fun p => (↑e ((sw k) p).1 - ↑e ((sw k) p).2) * (↑e ((sw k) p).1 - ↑e ((sw k) p).2) * G p) (((∫ (x : Space), ↑g.f x * (↑e x * ↑e x)) * 1 + 1 * ∫ (x : Space), ↑g.f x * (↑e x * ↑e x)) - 2 * ((jp g.f) e * (jp g.f) e))
  have := (((D.add (D1 0)).add (D1 1)).add (D1 2)).le (((E4 0 1 2).add (E4 1 0 2)).add (E4 2 0 1)) fun p => by
    --> p : PP  ⊢ (long)
    obtain ⟨f, hf⟩ : ∃ f : ℝ → ℝ → ℝ → ℝ, ∀ x, e.1 x = f (x 0) (x 1) (x 2) := ⟨fun a b c => e.1 !₂[a,b,c], fun x => congrArg e.1 (by ext l; /-> x : Space;  l : Fin 3  ⊢ x.ofLp l = !₂[x.ofLp 0, x.ofLp 1, x.ofLp 2].ofLp l -/ fin_cases l <;> rfl)⟩
    simp only [← add_mul]; refine mul_le_mul_of_nonneg_right ?_ (G0 p)
    simp only [hf, sw1, sw2, Fin.reduceEq, ↓reduceIte]
    generalize f (p.1 0) (p.1 1) (p.1 2) = a0, f (p.2 0) (p.2 1) (p.1 2) = a1, f (p.2 0) (p.1 1) (p.2 2) = a2, f (p.1 0) (p.2 1) (p.2 2) = a3,
      f (p.2 0) (p.2 1) (p.2 2) = b0, f (p.1 0) (p.1 1) (p.2 2) = b1, f (p.1 0) (p.2 1) (p.1 2) = b2, f (p.2 0) (p.1 1) (p.1 2) = b3
    --> a0 a1 a2 a3 b0 b1 b2 b3 : ℝ
    --> ⊢ (a0 - b0) * (a0 - b0) + (b3 - a3) * (b3 - a3) + (b2 - a2) * (b2 - a2) + (b1 - a1) * (b1 - a1) ≤ (a0 - b3) * (a0 - b3) + (b2 - a1) * (b2 - a1) + (b1 - a2) * (b1 - a2) + (a3 - b0) * (a3 - b0) + ((a0 - b2) * (a0 - b2) + (b3 - a1) * (b3 - a1) + (b1 - a3) * (b1 - a3) + (a2 - b0) * (a2 - b0)) + ((a0 - b1) * (a0 - b1) + (b3 - a2) * (b3 - a2) + (b2 - a3) * (b2 - a3) + (a1 - b0) * (a1 - b0))
    linarith [sq_nonneg (a0+a1+a2+a3-b0-b1-b2-b3), sq_nonneg (a0+b0+a1+b1-a2-b2-a3-b3), sq_nonneg (a0+b0-a1-b1+a2+b2-a3-b3), sq_nonneg (a0+b0-a1-b1-a2-b2+a3+b3)]
  rw [Fin.sum_univ_three]; /-> ⊢ … ≤ (jp g.f) e ^ 2 + g.w / 2 * (((∫ (x : Space), ↑g.f x * (↑((dv (ev 0)) e) x * ↑((dv (ev 0)) e) x)) + ∫ (x : Space), ↑g.f x * (↑((dv (ev 1)) e) x * ↑((dv (ev 1)) e) x)) + ∫ (x : Space), ↑g.f x * (↑((dv (ev 2)) e) x * ↑((dv (ev 2)) e) x)) -/ linarith [edge 0, edge 1, edge 2]
end Pf
end
noncomputable section
open MeasureTheory Finset
open Numerics (psd dl sgn hk cb sq3 pm)
open Function (update)
namespace Pf
abbrev Orb := S1 Space
abbrev WF := DS Cfg
def Op (i : Fin 5) (g h : Orb) : Module.End ℝ WF where
  toFun f := ⟨fun x => g.1 (x i) * ∫ y, h.1 y * f.1 (update x i y), ((((sd h).tc (continuous_apply i)).md (dec f)).marg (sd g) i).cg (by simp)⟩
  map_add' f k := by ext x; /-> x : Cfg  ⊢ ↑⟨fun x => ↑g (x i) * ∫ (y : Space), ↑h y * ↑(f + k) (update x i y), ⋯⟩ x = ↑(⟨fun x => ↑g (x i) * ∫ (y : Space), ↑h y * ↑f (update x i y), ⋯⟩ + ⟨fun x => ↑g (x i) * ∫ (y : Space), ↑h y * ↑k (update x i y), ⋯⟩) x -/ simp [mul_add, iadd ((sd h).mul ((dec f).upd x i)) ((sd h).mul ((dec k).upd x i))]
  map_smul' c f := by ext x; /-> x : Cfg  ⊢ ↑⟨fun x => ↑g (x i) * ∫ (y : Space), ↑h y * ↑(c • f) (update x i y), ⋯⟩ x = ↑((RingHom.id ℝ) c • ⟨fun x => ↑g (x i) * ∫ (y : Space), ↑h y * ↑f (update x i y), ⋯⟩) x -/ simp [mul_left_comm _ c, integral_const_mul]
lemma Op_ap (i g h f x) : (Op i g h f).1 x = g.1 (x i) * ∫ y, h.1 y * f.1 (update x i y) := rfl
lemma Op_sl (i g h f x) (u : Space → ℝ) : ∫ y, u y * (Op i g h f).1 (update x i y) = (∫ y, g.1 y * u y) * ∫ y, h.1 y * f.1 (update x i y) := by
  rw [← integral_mul_const]; congr 1; ext y; simp [Op_ap]; /-> y : Space  ⊢ u y * (↑g y * ∫ (y : Space), ↑h y * ↑f (update x i y)) = ↑g y * u y * ∫ (y : Space), ↑h y * ↑f (update x i y) -/ ring
lemma Op_adj (i g h f k) : ip (Op i g h f) k = ip f (Op i h g k) := by
  rw [ipS.symm]; /-> ⊢ (ip k) ((Op i g h) f) = (ip f) ((Op i h g) k) -/ exact ((hip _ _).slice (hip f (Op i h g k)).1 i fun x => by rw [Op_sl, Op_sl, mul_comm]).un (hip _ _) fun _ => rfl
lemma Op_Op (i a b c d f) : Op i a b (Op i c d f) = jp c b • Op i a d f := by
  ext x; rw [Op_ap, Op_sl, (hjp c b).2]; simp [Op_ap]; /-> x : Cfg  ⊢ ↑a (x i) * ((jp c) b * ∫ (y : Space), ↑d y * ↑f (update x i y)) = (jp c) b * (↑a (x i) * ∫ (y : Space), ↑d y * ↑f (update x i y)) -/ ring
def u2 (x : Cfg) (i j : Fin 5) (p : PP) : Cfg := update (update x i p.1) j p.2
section
variable {i j : Fin 5} (h : i ≠ j)
@[simp] lemma u2j (x p) : u2 x i j p j = p.2 := by simp [u2]
include h
lemma u2i (x p) : u2 x i j p i = p.1 := by simp [u2, h]
lemma u2s (x) (p : PP) : u2 x j i p.swap = u2 x i j p := (Function.update_comm h _ _ _).symm
lemma Dec.u2 {F : Cfg → ℝ} (k : Dec F) (x) : Dec fun p => F (u2 x i j p) := k.comp (by unfold Pf.u2; fun_prop) 0 fun p => by
  --> ⊢ ‖p‖ ≤ ‖Pf.u2 x i j p‖ + 0
  rw [add_zero]; /-> ⊢ ‖p‖ ≤ ‖Pf.u2 x i j p‖ -/ exact max_le (by simpa [u2i h] using norm_le_pi_norm (Pf.u2 x i j p) i) (nupd _ _ _)
lemma Op2 (a b c d f x) : (Op i a c (Op j b d f)).1 x = a.1 (x i) * b.1 (x j) * ∫ p : PP, c.1 p.1 * d.1 p.2 * f.1 (u2 x i j p) := by
  rw [Measure.volume_eq_prod, integral_prod _ (((sd c).pr (sd d)).mul ((dec f).u2 h x)).int]
  --> ⊢ ↑((Op i a c) ((Op j b d) f)) x = ↑a (x i) * ↑b (x j) * ∫ (x_1 : Space) (y : Space), ↑c (x_1, y).1 * ↑d (x_1, y).2 * ↑f (u2 x i j (x_1, y))
  simp only [Op_ap, Function.update_of_ne h.symm, mul_assoc, mul_left_comm (c.1 _), integral_const_mul, u2]
  --> ⊢ ↑a (x i) * (↑b (x j) * ∫ (a : Space), ↑c a * ∫ (y : Space), ↑d y * ↑f (update (update x i a) j y)) = ↑a (x i) * (↑b (x j) * ∫ (x_1 : Space) (y : Space), ↑d y * (↑c x_1 * ↑f (update (update x i x_1) j y)))
  simp only [mul_left_comm (d.1 _), integral_const_mul]
lemma Op_comm (a b c d f) : Op i a c (Op j b d f) = Op j b d (Op i a c f) := by
  ext x; rw [Op2 h, Op2 h.symm, mul_comm (a.1 _)]; congr 1
  --> x : Cfg
  --> ⊢ ∫ (p : PP), ↑c p.1 * ↑d p.2 * ↑f (u2 x i j p) = ∫ (p : PP), ↑d p.1 * ↑c p.2 * ↑f (u2 x j i p)
  refine Eq.trans ?_ (integral_prod_swap _); simp only [u2s h, Prod.fst_swap, Prod.snd_swap, mul_comm (d.1 _)]; /-> ⊢ … = ∫ (z : Space × Space), ↑c z.1 * ↑d z.2 * ↑f (u2 x i j z) ∂volume.prod volume -/ rfl
lemma slice2 {F : Cfg → ℝ} {a} (k : HI F a) (l : ∀ x, 0 ≤ ∫ p, F (u2 x i j p)) : 0 ≤ a := by
  let g : Ga := ⟨1, 0, one_pos⟩
  have := k.slice (k.1.marg (sd g.f) j) j fun x => by simp [integral_mul_const, g.hi.2]
  --> this : HI (fun x => ↑g.f (x j) * ∫ (y : Space), F (update x j y)) a
  rw [← this.2]; refine slice this.1.int i fun x => ?_
  --> x : Fin 5 → Space
  --> ⊢ 0 ≤ ∫ (y : Space), ↑g.f (update x i y j) * ∫ (y_1 : Space), F (update (update x i y) j y_1)
  simp only [Function.update_of_ne h.symm, integral_const_mul]
  --> ⊢ 0 ≤ ↑g.f (x j) * ∫ (a : Space) (y : Space), F (update (update x i a) j y)
  exact mul_nonneg (g.nn _) ((l x).trans_eq (integral_prod _ (k.1.u2 h x).int))
end
abbrev Pm := Equiv.Perm (Fin 5)
lemma Dec.perm {F : Cfg → ℝ} (k : Dec F) (s : Pm) : Dec fun x : Cfg => F (x ∘ s) := k.comp (continuous_pi fun _ => continuous_apply _) 0 fun x => by
  --> ⊢ ‖x‖ ≤ ‖x ∘ ⇑s‖ + 0
  rw [add_zero]; /-> ⊢ ‖x‖ ≤ ‖x ∘ ⇑s‖ -/ exact (pi_norm_le_iff_of_nonneg (norm_nonneg _)).2 fun j => by simpa using norm_le_pi_norm (x ∘ s) (s.symm j)
lemma int_perm (F : Cfg → ℝ) (s : Pm) : ∫ x : Cfg, F (x ∘ s) = ∫ x, F x :=
  (volume_measurePreserving_piCongrLeft (fun _ => Space) s).symm.integral_comp' F
def Rp (s : Pm) : Module.End ℝ WF := ⟨⟨fun f => ⟨_, (dec f).perm s⟩, fun _ _ => rfl⟩, fun _ _ => rfl⟩
lemma Rp_ap (s f x) : (Rp s f).1 x = f.1 (x ∘ s) := rfl
lemma Rp_Rp (s t f) : Rp s (Rp t f) = Rp (s * t) f := rfl
lemma Rp_ip (s f g) : ip (Rp s f) (Rp s g) = ip f g := by rw [ip_ap, ip_ap]; /-> ⊢ ∫ (x : Cfg), ↑((Rp s) f) x * ↑((Rp s) g) x = ∫ (x : Cfg), ↑f x * ↑g x -/ exact int_perm (fun x => f.1 x * g.1 x) s
def Sw (i j : Fin 5) := Rp (Equiv.swap i j)
lemma Sw_Sw (i j f) : Sw i j (Sw i j f) = f := by rw [Sw, Rp_Rp, Equiv.swap_mul_self]; /-> ⊢ (Rp 1) f = f -/ rfl
lemma Sw_adj (i j f g) : ip (Sw i j f) g = ip f (Sw i j g) := by rw [← Rp_ip (Equiv.swap i j), ← Sw, Sw_Sw]
lemma Rp_Op (s i a b f) : Rp s (Op i a b f) = Op (s i) a b (Rp s f) := by
  ext x; /-> x : Cfg  ⊢ ↑((Rp s) ((Op i a b) f)) x = ↑((Op (s i) a b) ((Rp s) f)) x -/ simp [Rp_ap, Op_ap, Function.update_comp_equiv]
lemma Op_Sw {i j} (h : i ≠ j) (a b c d f) : Op i a c (Op j b d (Sw i j f)) = Op i a d (Op j b c f) := by
  ext x; rw [Op2 h, Op2 h]; congr 1
  --> x : Cfg
  --> ⊢ ∫ (p : PP), ↑c p.1 * ↑d p.2 * ↑((Sw i j) f) (u2 x i j p) = ∫ (p : PP), ↑d p.1 * ↑c p.2 * ↑f (u2 x i j p)
  refine Eq.trans ?_ (integral_prod_swap _); refine integral_congr_ae (.of_forall fun p => ?_)
  --> p : PP  ⊢ (fun p => …) p = (fun z => ↑d z.swap.1 * ↑c z.swap.2 * ↑f (u2 x i j z.swap)) p
  simp only [Prod.fst_swap, Prod.snd_swap, mul_comm (d.1 _), Sw, Rp_ap]; refine congrArg (_ * f.1 ·) ?_; funext k
  --> k : Fin 5  ⊢ (u2 x i j p ∘ ⇑(Equiv.swap i j)) k = u2 x i j (Prod.swap p) k
  simp only [u2, Function.comp, Function.update_apply, Equiv.swap_apply_def]; /-> ⊢ (if (if k = i then j else if k = j then i else k) = j then p.2 else if (if k = i then j else if k = j then i else k) = i then p.1 else x (if k = i then j else if k = j then i else k)) = if k = j then (Prod.swap p).2 else if k = i then (Prod.swap p).1 else x k -/ split_ifs <;> simp_all
def tens (f : Fin 5 → Orb) : S1 Cfg := by
  have c : ContDiff ℝ (⊤ : ℕ∞) fun x : Cfg => ∏ i, (f i).1 (x i) := contDiff_prod fun i _ => (sm (f i)).cd.comp (contDiff_apply ℝ _ i)
  refine ⟨_, c, .tens fun i => sd (f i), fun v => (Dec.sum univ fun i => Dec.tens (f := fun j => (if j = i then dv (v j) (f j) else inc (f j)).1) fun j => dec _).cg fun x => ?_⟩
  --> v x : Cfg
  --> ⊢ ∑ i, ∏ i_1, ↑(if i_1 = i then (dv (v i_1)) (f i_1) else inc (f i_1)) (x i_1) = (fderiv ℝ (fun x => ∏ i, ↑(f i) (x i)) x) v
  refine (fd_line (c.differentiable (by simp) x) ((HasDerivAt.fun_finset_prod fun i _ => dline (f i) (x i) (v i)).congr_deriv (sum_congr rfl fun i _ => ?_))).symm
  --> i : Fin 5;  x✝ : i ∈ univ
  --> ⊢ (∏ j ∈ univ.erase i, ↑(f j) (x j + 0 • v j)) • ↑((dv (v i)) (f i)) (x i) = …
  rw [← prod_erase_mul _ _ (mem_univ i), if_pos rfl, smul_eq_mul]; congr 1; /-> ⊢ ∏ j ∈ univ.erase i, ↑(f j) (x j + 0 • v j) = ∏ x_1 ∈ univ.erase i, ↑(if x_1 = i then (dv (v x_1)) (f x_1) else inc (f x_1)) (x x_1) -/ exact prod_congr rfl fun j hj => by simp [ne_of_mem_erase hj]
lemma tens_ap (f x) : (tens f).1 x = ∏ i, (f i).1 (x i) := rfl
lemma tens_jp (f g) : jp (tens f) (tens g) = ∏ i, jp (f i) (g i) := (hjp _ _).un (HI.tens fun i => hjp (f i) (g i)) fun _ => by rw [prod_mul_distrib]; /-> ⊢ ↑(tens f) x✝ * ↑(tens g) x✝ = (∏ x, ↑(f x) (x✝ x)) * ∏ x, ↑(g x) (x✝ x) -/ rfl
lemma tens_upd (f x i y) : (tens f).1 (update x i y) = (f i).1 y * ∏ j ∈ univ.erase i, (f j).1 (x j) := by
  rw [tens_ap, ← mul_prod_erase _ _ (mem_univ i), Function.update_self]; congr 1; /-> ⊢ ∏ x_1 ∈ univ.erase i, ↑(f x_1) (update x i y x_1) = ∏ j ∈ univ.erase i, ↑(f j) (x j) -/ exact prod_congr rfl fun j hj => by simp [ne_of_mem_erase hj]
lemma tens_upf (f x i g) : (tens (update f i g)).1 x = g.1 (x i) * ∏ j ∈ univ.erase i, (f j).1 (x j) := by
  rw [tens_ap, ← mul_prod_erase _ _ (mem_univ i), Function.update_self]; congr 1; /-> ⊢ ∏ x_1 ∈ univ.erase i, ↑(update f i g x_1) (x x_1) = ∏ j ∈ univ.erase i, ↑(f j) (x j) -/ exact prod_congr rfl fun j hj => by simp [ne_of_mem_erase hj]
lemma Op_tens (i g h f) : Op i g h (inc (tens f)) = jp h (f i) • inc (tens (update f i g)) := by
  ext x; /-> x : Cfg  ⊢ ↑((Op i g h) (inc (tens f))) x = ↑((jp h) (f i) • inc (tens (update f i g))) x -/ simp [Op_ap, tens_upd, tens_upf, ← mul_assoc, integral_mul_const, (hjp _ _).2, mul_comm (g.1 _) (jp _ _)]
lemma Rp_tens (s : Pm) (f : Fin 5 → Orb) : Rp s (inc (tens fun i => f (s i))) = inc (tens f) := by
  ext x; /-> x : Cfg  ⊢ ↑((Rp s) (inc (tens fun i => f (s i)))) x = ↑(inc (tens f)) x -/ exact Equiv.prod_comp s fun i => (f i).1 (x i)
def pmf (p : Fin 12) (i : Fin 5) : Fin 5 := ⟨pm p i, by unfold pm; /-> ⊢ (if ↑i < 3 then (↑i * (1 + ↑p % 2) + ↑p / 4) % 3 else 3 + (↑i + 1 + ↑p / 2) % 2) < 5 -/ split_ifs <;> omega⟩
lemma pmf_inj : ∀ p i j, pmf p i = pmf p j → i = j := by decide +kernel
def pe (p : Fin 12) : Pm := .ofBijective (pmf p) (Finite.injective_iff_bijective.1 (pmf_inj p))
def sg (p : Fin 12) : ℝ := sgn (p + p / 2)
lemma sgn_eq (k) : sgn k = (-1)^k := by rw [neg_one_pow_eq_ite]; simp [sgn, Nat.even_iff]
lemma sgn_mod {a b} (h : a % 2 = b % 2) : sgn a = sgn b := by simp only [sgn, h]
lemma sgn_add (a b) : sgn (a+b) = sgn a * sgn b := by simp only [sgn_eq, pow_add]
lemma sgn_sq (a) : sgn a * sgn a = 1 := by unfold sgn; split_ifs <;> simp
abbrev Same (i j : Fin 5) : Prop := i.val < 3 ↔ j.val < 3
def Anti (f : WF) : Prop := ∀ i j, i ≠ j → Same i j → Sw i j f = -f
lemma anti_iff (f : WF) : Anti f ↔ Pauli 3 f.1 := by simp only [Anti, Pauli, Subtype.ext_iff, funext_iff]; /-> ⊢ (∀ (i j : Fin 5), i ≠ j → Same i j → ∀ (x : Cfg), ↑((Sw i j) f) x = ↑(-f) x) ↔ ∀ (i j : Fin 5), i ≠ j → (↑i < 3 ↔ ↑j < 3) → ∀ (x : Fin 5 → Space), ↑f (x ∘ ⇑(Equiv.swap i j)) = -↑f x -/ rfl
lemma Anti.pe {f} (h : Anti f) (p) : Rp (pe p) f = sg p • f := by
  have : ∀ p : Fin 12, ∃ i, Same 0 i ∧ ∃ j, Same 1 j ∧ ∃ k, Same 3 k ∧ (∀ l, pmf p l = Equiv.swap 0 i (Equiv.swap 1 j (Equiv.swap 3 k l))) ∧
    (p.val + p.val / 2) % 2 = ((if 3 = k then 0 else 1) + ((if 1 = j then 0 else 1) + (if 0 = i then 0 else 1))) % 2 := by decide +kernel
  obtain ⟨i, a, j, b, k, c, d, e⟩ := this p
  --> i : Fin 5;  a : Same 0 i;  j : Fin 5;  b : Same 1 j;  k : Fin 5;  c : Same 3 k
  --> d : ∀ (l : Fin 5), pmf p l = (Equiv.swap 0 i) ((Equiv.swap 1 j) ((Equiv.swap 3 k) l))
  --> e : (↑p + ↑p / 2) % 2 = ((if 3 = k then 0 else 1) + ((if 1 = j then 0 else 1) + if 0 = i then 0 else 1)) % 2
  have s : ∀ i j, Same i j → Sw i j f = sgn (if i = j then 0 else 1) • f := fun i j s => by
    --> a : Same 0 i✝;  b : Same 1 j✝
    --> d : ∀ (l : Fin 5), pmf p l = (Equiv.swap 0 i✝) ((Equiv.swap 1 j✝) ((Equiv.swap 3 k) l))
    --> e : (↑p + ↑p / 2) % 2 = ((if 3 = k then 0 else 1) + ((if 1 = j✝ then 0 else 1) + if 0 = i✝ then 0 else 1)) % 2
    --> s : Same i j  ⊢ (Sw i j) f = sgn (if i = j then 0 else 1) • f
    split_ifs with e
    --> e : i = j  ⊢ (Sw i j) f = sgn 0 • f
    · subst e; simp [sgn, Sw]; /-> b : Same 1 j;  d : ∀ (l : Fin 5), pmf p l = (Equiv.swap 0 i✝) ((Equiv.swap 1 j) ((Equiv.swap 3 k) l));  e : (↑p + ↑p / 2) % 2 = ((if 3 = k then 0 else 1) + ((if 1 = j then 0 else 1) + if 0 = i✝ then 0 else 1)) % 2;  s : Same i i  ⊢ (Rp (Equiv.refl (Fin 5))) f = f -/ rfl
    --> e : ¬i = j  ⊢ (Sw i j) f = sgn 1 • f
    · ext; /-> x✝ : Cfg  ⊢ ↑((Sw i j) f) x✝ = ↑(sgn 1 • f) x✝ -/ simp [h i j e s, sgn]
  rw [show Pf.pe p = Equiv.swap 0 i * (Equiv.swap 1 j * Equiv.swap 3 k) from Equiv.ext d, sg, sgn_mod e]
  --> ⊢ (Rp (Equiv.swap 0 i * (Equiv.swap 1 j * Equiv.swap 3 k))) f = sgn ((if 3 = k then 0 else 1) + ((if 1 = j then 0 else 1) + if 0 = i then 0 else 1)) • f
  show Sw 0 i (Sw 1 j (Sw 3 k f)) = _
  --> ⊢ (Sw 0 i) ((Sw 1 j) ((Sw 3 k) f)) = …
  simp only [s _ _ a, s _ _ b, s _ _ c, map_smul, sgn_add, mul_smul]
lemma Anti.tens {f} (h : Anti f) (p) (g : Fin 5 → Orb) : ip (inc (tens fun i => g (pmf p i))) f = sg p * ip (inc (tens g)) f := by
  rw [← Rp_ip (Pf.pe p), h.pe, map_smul]; /-> ⊢ sg p • (ip ((Rp (Pf.pe p)) (inc (Pf.tens fun i => g (pmf p i))))) f = sg p * (ip (inc (Pf.tens g))) f -/ exact congrArg (sg p * ip · f) (Rp_tens (Pf.pe p) g)

section
variable {V : Type*} [AddCommGroup V] [Module ℝ V]
def Ao (T : Fin 5 → Module.End ℝ V) (J : Finset (Fin 5)) : Module.End ℝ V := 1 - ∑ i ∈ J, T i
lemma Ao_ap (T J) (F : V) : Ao T J F = F - ∑ i ∈ J, T i F := by simp [Ao]
lemma Ao_adj {B : BF V} {T : Fin 5 → Module.End ℝ V} (h : ∀ i f g, B (T i f) g = B f (T i g)) (J f g) : B (Ao T J f) g = B f (Ao T J g) := by simp [Ao_ap, h]
lemma Ao_sq (T : Fin 5 → Module.End ℝ V) (J) (e : Fin 5 → ℝ) (F : V) (h1 : ∀ i, T i (T i F) = e i • F) (h2 : ∀ i, e i • T i F = T i F)
    (h3 : ∀ i ∈ J, ∀ j ∈ J, i ≠ j → T i (T j F) = -(e i • T j F)) : Ao T J (Ao T J F) = (1 + ∑ i ∈ J, e i) • Ao T J F := by
  have : ∀ i ∈ J, T i (Ao T J F) = -(e i • Ao T J F) := fun i hi => by
    --> i : Fin 5;  hi : i ∈ J  ⊢ (T i) ((Ao T J) F) = -(e i • (Ao T J) F)
    rw [Ao_ap, ← add_sum_erase _ _ hi, map_sub, map_add, map_sum, sum_congr rfl fun j hj => h3 i hi j (mem_of_mem_erase hj) (ne_of_mem_erase hj).symm,
      h1, smul_sub, smul_add, h2, smul_sum, sum_neg_distrib]; /-> ⊢ (T i) F - (e i • F + -∑ x ∈ J.erase i, e i • (T x) F) = -(e i • F - ((T i) F + ∑ x ∈ J.erase i, e i • (T x) F)) -/ abel
  rw [Ao_ap, sum_congr rfl this, sum_neg_distrib, add_smul, sum_smul]; /-> ⊢ (Ao T J) F - -∑ x ∈ J, e x • (Ao T J) F = 1 • (Ao T J) F + ∑ i ∈ J, e i • (Ao T J) F -/ simp
lemma Qpos {B : BF V} (hB : PS B) (T P : Fin 5 → Module.End ℝ V) (aT : ∀ i f g, B (T i f) g = B f (T i g)) (aP : ∀ i f g, B (P i f) g = B f (P i g))
    (PT : ∀ i j f, P i (T j f) = T j (P i f)) (PP : ∀ i j f, P i (P j f) = P j (P i f)) (P2 : ∀ i f, P i (P i f) = P i f)
    (T2 : ∀ i f, T i (T i f) = P i f) (TP : ∀ i f, T i (P i f) = T i f) (TT : ∀ i j : Fin 5, i.val < 3 → ¬ j.val < 3 → ∀ f, T i (T j f) = T j (T i f))
    (F : V) (h : ∀ i j, i ≠ j → Same i j → T i (T j F) = -T j (P i F)) : 0 ≤ B (Ao T {0,1,2} F) (Ao T {3,4} F) := by
  have c : ∀ f, Ao T {0,1,2} (Ao T {3,4} f) = Ao T {3,4} (Ao T {0,1,2} f) := fun f => by
    --> f : V  ⊢ (Ao T {0, 1, 2}) ((Ao T {3, 4}) f) = (Ao T {3, 4}) ((Ao T {0, 1, 2}) f)
    have : Commute (Ao T {0,1,2}) (Ao T {3,4}) := (Commute.one_left _).sub_left (.sum_left _ _ _ fun i hi => (Commute.one_right _).sub_right (.sum_right _ _ _ fun j hj =>
      LinearMap.ext (TT i j (by clear hj; revert i; decide) (by revert j; /-> i : Fin 5;  hi : i ∈ {0, 1, 2}  ⊢ ∀ j ∈ {3, 4}, ¬↑j < 3 -/ decide))))
    exact LinearMap.congr_fun this f
  suffices ∀ U : Finset (Fin 5), ∀ F, (∀ i j, i ≠ j → Same i j → T i (T j F) = -T j (P i F)) → (∀ i ∉ U, ∃ e : ℝ, 0 ≤ e ∧ P i F = e • F) → 0 ≤ B (Ao T {0,1,2} F) (Ao T {3,4} F) from
    this univ F h (by simp)
  clear h F; intro U; induction U using Finset.induction with
  | empty =>
    --> ⊢ ∀ (F : V), … → (∀ i ∉ ∅, ∃ e, 0 ≤ e ∧ (P i) F = e • F) → …
    intro F h k; choose e e0 k using fun i => k i (by simp)
    --> k✝ : ∀ i ∉ ∅, ∃ e, 0 ≤ e ∧ (P i) F = e • F;  e : Fin 5 → ℝ;  e0 : ∀ (i : Fin 5), 0 ≤ e i
    --> k : ∀ (i : Fin 5), (P i) F = e i • F
    have s := fun J (hJ : ∀ i ∈ J, ∀ j ∈ J, Same i j) => Ao_sq T J e F (by simp [T2, k]) (fun i => by rw [← map_smul, ← k, TP]) fun i a j b c => by rw [h i j c (hJ i a j b), k, map_smul]
    --> s : ∀ (J : Finset (Fin 5)), (∀ i ∈ J, ∀ j ∈ J, Same i j) → (Ao T J) ((Ao T J) F) = (1 + ∑ i ∈ J, e i) • (Ao T J) F
    have := hB.pos (Ao T {0,1,2} (Ao T {3,4} F))
    --> this : 0 ≤ (B ((Ao T {0, 1, 2}) ((Ao T {3, 4}) F))) ((Ao T {0, 1, 2}) ((Ao T {3, 4}) F))
    nth_rw 1 [c] at this
    --> this : 0 ≤ (B ((Ao T {3, 4}) ((Ao T {0, 1, 2}) F))) ((Ao T {0, 1, 2}) ((Ao T {3, 4}) F))
    rw [Ao_adj aT {3,4}, ← c, s {3,4} (by decide), ← Ao_adj aT, s _ (by decide)] at this
    --> this : 0 ≤ (B ((1 + ∑ i ∈ {0, 1, 2}, e i) • (Ao T {0, 1, 2}) F)) ((1 + ∑ i ∈ {3, 4}, e i) • (Ao T {3, 4}) F)
    simp only [map_smul, LinearMap.smul_apply, smul_eq_mul] at this
    --> this : 0 ≤ (1 + ∑ i ∈ {3, 4}, e i) * ((1 + ∑ i ∈ {0, 1, 2}, e i) * (B ((Ao T {0, 1, 2}) F)) ((Ao T {3, 4}) F))
    have p := fun J : Finset (Fin 5) => add_pos_of_pos_of_nonneg one_pos (sum_nonneg (s := J) fun i _ => e0 i)
    --> p : ∀ (J : Finset (Fin 5)), 0 < 1 + ∑ i ∈ J, e i
    exact nonneg_of_mul_nonneg_right (nonneg_of_mul_nonneg_right this (p _)) (p _)
  | insert a U _ ih =>
    --> a : Fin 5;  U : Finset (Fin 5);  a✝ : a ∉ U
    --> ih : ∀ (F : V), (∀ (i j : Fin 5), i ≠ j → Same i j → (T i) ((T j) F) = -(T j) ((P i) F)) → (∀ i ∉ U, ∃ e, 0 ≤ e ∧ (P i) F = e • F) → 0 ≤ (B ((Ao T {0, 1, 2}) F)) ((Ao T {3, 4}) F)
    --> ⊢ ∀ (F : V), … → (∀ i ∉ insert a U, ∃ e, 0 ≤ e ∧ (P i) F = e • F) → …
    intro F h k
    --> k : ∀ i ∉ insert a U, ∃ e, 0 ≤ e ∧ (P i) F = e • F
    have h' : ∀ i j, i ≠ j → Same i j → T i (T j (P a F)) = -T j (P i (P a F)) := fun i j x y => by rw [← PT, ← PT, h i j x y, map_neg, PT, PP]
    have x := ih (P a F) h' fun i hi => by
      --> i : Fin 5;  hi : i ∉ U  ⊢ ∃ e, 0 ≤ e ∧ (P i) ((P a) F) = e • (P a) F
      by_cases l : i = a
      --> l : i = a
      · exact ⟨1, by simp [l, P2]⟩
      --> l : ¬i = a
      · obtain ⟨e, e0, k⟩ := k i (by simp [*]); /-> e : ℝ;  e0 : 0 ≤ e;  k : (P i) F = e • F -/ exact ⟨e, e0, by rw [PP, k, map_smul]⟩
    --> x : 0 ≤ (B ((Ao T {0, 1, 2}) ((P a) F))) ((Ao T {3, 4}) ((P a) F))
    have y := ih (F - P a F) (fun i j x y => by simp only [map_sub, h i j x y, h' i j x y]; abel) fun i hi => by
      --> i : Fin 5;  hi : i ∉ U  ⊢ ∃ e, 0 ≤ e ∧ (P i) (F - (P a) F) = e • (F - (P a) F)
      by_cases l : i = a
      --> l : i = a
      · exact ⟨0, by simp [l, P2]⟩
      --> l : ¬i = a
      · obtain ⟨e, e0, k⟩ := k i (by simp [l, hi]); exact ⟨e, e0, by rw [map_sub, PP, k, map_smul, smul_sub]⟩
    --> y : 0 ≤ (B ((Ao T {0, 1, 2}) (F - (P a) F))) ((Ao T {3, 4}) (F - (P a) F))
    have z : ∀ J f, Ao T J (P a f) = P a (Ao T J f) := by simp [Ao_ap, PT]
    simp only [map_sub, LinearMap.sub_apply, z, aP, P2] at x y; /-> x : 0 ≤ (B ((Ao T {0, 1, 2}) F)) ((P a) ((Ao T {3, 4}) F));  y : 0 ≤ (B ((Ao T {0, 1, 2}) F)) ((Ao T {3, 4}) F) - (B ((Ao T {0, 1, 2}) F)) ((P a) ((Ao T {3, 4}) F)) - ((B ((Ao T {0, 1, 2}) F)) ((P a) ((Ao T {3, 4}) F)) - (B ((Ao T {0, 1, 2}) F)) ((P a) ((Ao T {3, 4}) F))) -/ linarith
end
lemma flip_pos (i : Fin 5) (f : WF) (h : ∀ j k, j ≠ k → ¬ Same i j → ¬ Same i k → Sw j k f = -f) : 0 ≤ ip f (Ao (Sw i) {j | ¬ Same i j} f) := by
  have := ipS.pos (Ao (Sw i) {j | ¬ Same i j} f)
  --> this : 0 ≤ (ip ((Ao (Sw i) {j | ¬Same i j}) f)) ((Ao (Sw i) {j | ¬Same i j}) f)
  rw [Ao_adj (Sw_adj i), Ao_sq _ _ 1 f (by simp [Sw_Sw]) (by simp), map_smul] at this
  --> this : 0 ≤ (1 + ∑ i with ¬Same i i, 1 i) • (ip f) ((Ao (Sw i) {j | ¬Same i j}) f)
  · exact nonneg_of_mul_nonneg_right this (by simp only [Pi.one_apply]; /-> ⊢ 0 < 1 + ∑ x with ¬Same i x, 1 -/ positivity)
  --> this : 0 ≤ (ip f) ((Ao (Sw i) {j | ¬Same i j}) ((Ao (Sw i) {j | ¬Same i j}) f))
  --> ⊢ ∀ i_1 ∈ {j | ¬Same i j}, ∀ j ∈ {j | ¬Same i j}, i_1 ≠ j → (Sw i i_1) ((Sw i j) f) = -(1 i_1 • (Sw i j) f)
  intro j a k b c; replace a := (mem_filter.1 a).2; replace b := (mem_filter.1 b).2
  --> j k : Fin 5;  c : j ≠ k;  a : ¬Same i j;  b : ¬Same i k
  --> ⊢ (Sw i j) ((Sw i k) f) = -(1 j • (Sw i k) f)
  rw [Pi.one_apply, one_smul, ← map_neg, ← h j k c a b]; simp only [Sw, Rp_Rp]; congr 2; ext1 l
  --> l : Fin 5  ⊢ (Equiv.swap i j * Equiv.swap i k) l = (Equiv.swap i k * Equiv.swap j k) l
  clear this h; revert i j k l; /-> ⊢ ∀ (i j k : Fin 5), j ≠ k → ¬Same i j → ¬Same i k → ∀ (l : Fin 5), … -/ decide +kernel
end Pf
end
noncomputable section
open MeasureTheory Finset
open Function (update)
namespace Pf
variable {ι : Type} [Fintype ι] [DecidableEq ι]
def de (a b : ι) : ℝ := if a = b then 1 else 0
lemma de_c (a b : ι) : de a b = de b a := by simp [de, eq_comm]
structure St (ι : Type) [DecidableEq ι] where
  p : ι → Orb
  on : ∀ a b, jp (p a) (p b) = de a b
  f : WF
  an : Anti f
def s4 (F : ι → ι → ι → ι → ℝ) : ℝ := ∑ a, ∑ b, ∑ c, ∑ d, F a b c d
lemma s12 (F : ι → ι → ι → ι → ℝ) : s4 F = s4 fun a b c d => F b a c d := sum_comm
lemma s23 (F : ι → ι → ι → ι → ℝ) : s4 F = s4 fun a b c d => F a c b d := sum_congr rfl fun _ _ => sum_comm
lemma s34 (F : ι → ι → ι → ι → ℝ) : s4 F = s4 fun a b c d => F a b d c := sum_congr rfl fun _ _ => sum_congr rfl fun _ _ => sum_comm
lemma s4c {F G : ι → ι → ι → ι → ℝ} (h : ∀ a b c d, F a b c d = G a b c d) : s4 F = s4 G := by simp only [s4, h]
namespace St
variable (S : St ι)
def E (i : Fin 5) (a b : ι) := Op i (S.p a) (S.p b)
lemma adj (i a b f g) : ip (S.E i a b f) g = ip f (S.E i b a g) := Op_adj ..
lemma EE (i a b c d f) : S.E i a b (S.E i c d f) = if b = c then S.E i a d f else 0 := by simp [E, Op_Op, S.on, de, eq_comm]
lemma comm {i j} (h : i ≠ j) (a b c d f) : S.E i a c (S.E j b d f) = S.E j b d (S.E i a c f) := Op_comm h ..
lemma ex {i j} (h : i ≠ j) (s : Same i j) (a b c d) : S.E i a d (S.E j b c S.f) = -S.E i a c (S.E j b d S.f) := by
  simp only [E]; rw [← Op_Sw h, S.an i j h s]; /-> ⊢ (Op i (S.p a) (S.p c)) ((Op j (S.p b) (S.p d)) (-S.f)) = -(Op i (S.p a) (S.p c)) ((Op j (S.p b) (S.p d)) S.f) -/ simp
def g1 (i : Fin 5) (o : ι → ι → ℝ) : ℝ := ∑ a, ∑ b, o a b * ip S.f (S.E i a b S.f)
def g2 (i j : Fin 5) (w : ι → ι → ι → ι → ℝ) : ℝ := s4 fun a b c d => w a b c d * ip S.f (S.E i a c (S.E j b d S.f))
def Lin (c : ℝ) (o : ι → ι → ℝ) (w : ι → ι → ι → ι → ℝ) : ℝ := c * ip S.f S.f + ∑ i, ∑ j, if i = j then S.g1 i o else S.g2 i j w
lemma g1_add (i) (o o' : ι → ι → ℝ) : S.g1 i (fun a b => o a b + o' a b) = S.g1 i o + S.g1 i o' := by simp only [g1, add_mul, sum_add_distrib]
lemma g1_mul (i t) (o : ι → ι → ℝ) : S.g1 i (fun a b => t * o a b) = t * S.g1 i o := by simp only [g1, mul_sum, mul_assoc]
lemma g2_add (i j) (w w' : ι → ι → ι → ι → ℝ) : S.g2 i j (fun a b c d => w a b c d + w' a b c d) = S.g2 i j w + S.g2 i j w' := by simp only [g2, s4, add_mul, sum_add_distrib]
lemma g2_mul (i j t) (w : ι → ι → ι → ι → ℝ) : S.g2 i j (fun a b c d => t * w a b c d) = t * S.g2 i j w := by simp only [g2, s4, mul_sum, mul_assoc]
lemma g2_sw {i j} (h : i ≠ j) (w) : S.g2 j i w = S.g2 i j fun a b c d => w b a d c := by
  rw [g2, s12, s34]; /-> ⊢ (s4 fun a b c d => w b a d c * (ip S.f) ((S.E j b d) ((S.E i a c) S.f))) = S.g2 i j fun a b c d => w b a d c -/ exact s4c fun _ _ _ _ => by rw [S.comm h]
lemma g2_ex {i j} (h : i ≠ j) (s : Same i j) (w : ι → ι → ι → ι → ℝ) : S.g2 i j (fun a b c d => w a b d c) = -1 * S.g2 i j w := by
  rw [← g2_mul, g2, s34]; /-> ⊢ (s4 fun a b c d => w a b c d * (ip S.f) ((S.E i a d) ((S.E j b c) S.f))) = S.g2 i j fun a b c d => -1 * w a b c d -/ exact s4c fun _ _ _ _ => by rw [S.ex h s]; /-> x✝³ x✝² x✝¹ x✝ : ι  ⊢ w x✝³ x✝² x✝¹ x✝ * (ip S.f) (-(S.E i x✝³ x✝¹) ((S.E j x✝² x✝) S.f)) = (fun a b c d => -1 * w a b c d) x✝³ x✝² x✝¹ x✝ * (ip S.f) ((S.E i x✝³ x✝¹) ((S.E j x✝² x✝) S.f)) -/ simp
lemma Lin_add (c c' o o' w w') : S.Lin c o w + S.Lin c' o' w' = S.Lin (c+c') (fun a b => o a b + o' a b) (fun a b c d => w a b c d + w' a b c d) := by
  simp only [Lin, g1_add, g2_add, ← ite_add_ite, sum_add_distrib]; /-> ⊢ (c * (ip S.f) S.f + ∑ i, ∑ j, if i = j then S.g1 i o else S.g2 i j w) + (c' * (ip S.f) S.f + ∑ i, ∑ j, if i = j then S.g1 i o' else S.g2 i j w') = (c + c') * (ip S.f) S.f + ((∑ i, ∑ j, if i = j then S.g1 i o else S.g2 i j w) + ∑ i, ∑ j, if i = j then S.g1 i o' else S.g2 i j w') -/ ring
lemma Lin_mul (t c o w) : t * S.Lin c o w = S.Lin (t*c) (fun a b => t * o a b) (fun a b c d => t * w a b c d) := by
  simp only [Lin, g1_mul, g2_mul, ← mul_ite, ← mul_sum]; /-> ⊢ t * (c * (ip S.f) S.f + ∑ i, ∑ j, if i = j then S.g1 i o else S.g2 i j w) = t * c * (ip S.f) S.f + t * ∑ i, ∑ i_1, if i = i_1 then S.g1 i o else S.g2 i i_1 w -/ ring
structure Ok (c : ℝ) (o : ι → ι → ℝ) (w : ι → ι → ι → ι → ℝ) : Prop where
  le : 0 ≤ S.Lin c o w
variable {S}
lemma Ok.add {c c' o o' w w'} (h : S.Ok c o w) (k : S.Ok c' o' w') : S.Ok (c+c') (fun a b => o a b + o' a b) (fun a b c d => w a b c d + w' a b c d) :=
  ⟨S.Lin_add .. ▸ add_nonneg h.1 k.1⟩
lemma Ok.mul {t c o w} (h : S.Ok c o w) (k : 0 ≤ t) : S.Ok (t*c) (fun a b => t * o a b) (fun a b c d => t * w a b c d) := ⟨S.Lin_mul .. ▸ mul_nonneg k h.1⟩
lemma Ok.cg {c c' o o' w w'} (h : S.Ok c o w) (a : c = c') (b : ∀ a b, o a b = o' a b) (d : ∀ a b c d, w a b c d = w' a b c d) : S.Ok c' o' w' := by
  rwa [← a, ← funext₂ b, ← funext₂ fun a b => funext₂ (d a b)]
lemma Ok.sum {κ : Type} (s : Finset κ) {c : κ → ℝ} {o : κ → ι → ι → ℝ} {w : κ → ι → ι → ι → ι → ℝ} (h : ∀ k, S.Ok (c k) (o k) (w k)) :
    S.Ok (∑ k ∈ s, c k) (fun a b => ∑ k ∈ s, o k a b) (fun a b c d => ∑ k ∈ s, w k a b c d) := by
  classical induction s using Finset.induction with
  --> ⊢ S.Ok (∑ k ∈ ∅, c k) (fun a b => ∑ k ∈ ∅, o k a b) fun a b c d => ∑ k ∈ ∅, w k a b c d
  | empty => exact ⟨by simp [Lin, g1, g2, s4]⟩
  --> a : κ;  ha : a ∉ s
  --> ih : S.Ok (∑ k ∈ s, c k) (fun a b => ∑ k ∈ s, o k a b) fun a b c d => ∑ k ∈ s, w k a b c d
  --> ⊢ S.Ok (∑ k ∈ insert a s, c k) (fun a_1 b => ∑ k ∈ insert a s, o k a_1 b) fun a_1 b c d => ∑ k ∈ insert a s, w k a_1 b c d
  | insert a s ha ih => simpa only [sum_insert ha] using (h a).add ih
variable (S)
def B (i : Fin 5) (m : ι → ι → ℝ) : WF := ∑ a, ∑ b, m a b • S.E i a b S.f
lemma fB (i m) : ip S.f (S.B i m) = S.g1 i m := by simp [B, g1]
lemma BB (i j m) (f : WF) : ip (S.B i m) (∑ a, ∑ b, m a b • S.E j a b f) = s4 fun a b c d => m c a * m b d * ip S.f (S.E i a c (S.E j b d f)) := by
  rw [s23, s12, B]; simp only [LinearMap.map_sum₂]; simp only [map_sum]; /-> ⊢ ∑ x, ∑ x_1, ∑ x_2, ∑ x_3, (ip (m x x_1 • (S.E i x x_1) S.f)) (m x_2 x_3 • (S.E j x_2 x_3) f) = s4 fun a b c d => m a b * m c d * (ip S.f) ((S.E i b a) ((S.E j c d) f)) -/ exact s4c fun a b c d => by simp [adj]; /-> a b c d : ι  ⊢ m c d * (m a b * …) = m a b * m c d * (ip S.f) ((S.E i b a) ((S.E j c d) f)) -/ ring
lemma BB' (i j m) : ip (S.B i m) (S.B j m) = if i = j then S.g1 i fun b d => ∑ a, m a b * m a d else S.g2 i j fun a b c d => m c a * m b d := by
  refine (S.BB i j m S.f).trans ?_; split_ifs with h; swap; /-> h : ¬i = j  ⊢ (s4 fun a b c d => m c a * m b d * (ip S.f) ((S.E i a c) ((S.E j b d) S.f))) = … -/ rfl
  --> h : i = j  ⊢ (s4 fun a b c d => m c a * m b d * (ip S.f) ((S.E i a c) ((S.E j b d) S.f))) = …
  subst h; rw [s34, s23]; /-> ⊢ (s4 fun a b c d => m d a * m c b * (ip S.f) ((S.E i a d) ((S.E i c b) S.f))) = … -/ simp [s4, g1, EE, apply_ite (ip S.f), sum_mul]
lemma G0 (m : ι → ι → ℝ) (t : ℝ) : S.Ok (t*t) (fun b d => ∑ a, m a b * m a d + -2 * t * m b d) (fun a b c d => m c a * m b d) := by
  refine ⟨(ipS.pos (t • S.f - ∑ i, S.B i m)).trans_eq ?_⟩
  --> ⊢ (ip (t • S.f - ∑ i, S.B i m)) (t • S.f - ∑ i, S.B i m) = S.Lin (t * t) … fun a b c d => m c a * m b d
  rw [ipS.sub, LinearMap.map_sum₂]; simp only [Lin, g1_add, g1_mul, map_sum, BB', map_smul, LinearMap.smul_apply, fB]; simp [Fin.sum_univ_five]; ring
lemma G1 (m : ι → ι → ℝ) : S.Ok 0 (fun b d => 3 * ∑ a, m a b * m a d) (fun a b c d => -1 * (m c a * m b d) + -2 * (m d a * m b c)) := by
  have R : ∀ j k i, Sw j k (S.B i m) = ∑ a, ∑ b, m a b • S.E (Equiv.swap j k i) a b (Sw j k S.f) := by simp [B, E, Sw, Rp_Op]
  have a := fun i => flip_pos i (S.B i m) fun j k h a b => by
    --> i j k : Fin 5;  h : j ≠ k;  a : ¬Same i j;  b : ¬Same i k  ⊢ (Sw j k) (S.B i m) = -S.B i m
    rw [R, S.an j k h (by unfold Same at *; omega), Equiv.swap_apply_of_ne_of_ne (by rintro rfl; exact a .rfl) (by rintro rfl; exact b .rfl)]; /-> ⊢ ∑ a, ∑ b, m a b • (S.E i a b) (-S.f) = -S.B i m -/ simp [B]
  --> a : ∀ (i : Fin 5), 0 ≤ (ip (S.B i m)) ((Ao (Sw i) {j | ¬Same i j}) (S.B i m))
  refine ⟨(add_nonneg (ipS.pos (∑ i : Fin 5, (if i.val < 3 then 1 else -1 : ℝ) • S.B i m)) (sum_nonneg (s := univ) fun i _ => mul_nonneg two_pos.le (a i))).trans_eq ?_⟩
  --> ⊢ (ip (∑ i, (if ↑i < 3 then 1 else -1) • S.B i m)) (∑ i, (if ↑i < 3 then 1 else -1) • S.B i m) + ∑ i, 2 * (ip (S.B i m)) ((Ao (Sw i) {j | ¬Same i j}) (S.B i m)) = S.Lin 0 (fun b d => 3 * ∑ a, m a b * m a d) …
  rw [Lin, zero_mul, zero_add, LinearMap.map_sum₂, ← sum_add_distrib]; refine sum_congr rfl fun i _ => ?_
  --> i : Fin 5;  x✝ : i ∈ univ
  --> ⊢ (ip ((if ↑i < 3 then 1 else -1) • S.B i m)) … + … = ∑ j, if i = j then S.g1 i fun b d => 3 * ∑ a, m a b * m a d else S.g2 i j …
  rw [Ao_ap, map_sub, map_sum, map_sum, sum_filter, ← Fintype.sum_ite_eq i fun _ => ip (S.B i m) (S.B i m), ← sum_sub_distrib, mul_sum, ← sum_add_distrib]
  --> ⊢ ∑ x, (… ((if ↑x < 3 then 1 else -1) • S.B x m) + 2 * ((if i = x then (ip (S.B i m)) (S.B i m) else 0) - if ¬Same i x then (ip (S.B i m)) ((Sw i x) (S.B i m)) else 0)) = …
  refine sum_congr rfl fun j _ => ?_
  --> j : Fin 5;  x✝ : j ∈ univ
  --> ⊢ … ((if ↑j < 3 then 1 else -1) • S.B j m) + 2 * ((if i = j then (ip (S.B i m)) (S.B i m) else 0) - if ¬Same i j then (ip (S.B i m)) ((Sw i j) (S.B i m)) else 0) = …
  simp only [map_smul, LinearMap.smul_apply, BB', g1_mul, g2_add, g2_mul, smul_eq_mul]
  by_cases h : i = j
  --> h : i = j  ⊢ (long)
  · subst h; by_cases k : i.val < 3 <;> simp [k, Same] <;> ring
  --> h : ¬i = j  ⊢ (long)
  have : ip (S.B i m) (Sw i j (S.B i m)) = S.g2 i j fun a b c d => m d a * m b c := by
    rw [R, BB, Equiv.swap_apply_left, s34]; /-> ⊢ (s4 fun a b c d => m d a * m b c * (ip S.f) ((S.E i a d) ((S.E j b c) ((Sw i j) S.f)))) = … -/ simp only [g2, E, Op_Sw h]
  have e := fun s => S.g2_ex h s fun a b c d => m c a * m b d
  --> e : Same i j → (S.g2 i j fun a b c d => m d a * m b c) = -1 * S.g2 i j fun a b c d => m c a * m b d
  --> ⊢ (long)
  rw [this]; by_cases k : i.val < 3 <;> by_cases l : j.val < 3 <;> simp only [Same, k, l] at e ⊢ <;> simp [h, e] <;> ring
def P (i : Fin 5) : Module.End ℝ WF := ∑ a, S.E i a a
lemma P_ap (i f) : S.P i f = ∑ a, S.E i a a f := by simp [P]
lemma Padj (i f g) : ip (S.P i f) g = ip f (S.P i g) := by simp [P, adj]
lemma EP (i a b f) : S.E i a b (S.P i f) = S.E i a b f := by simp [P, EE]
lemma PE (i j a b f) : S.P i (S.E j a b f) = S.E j a b (S.P i f) := by
  by_cases h : i = j
  --> h : i = j
  · simp [P, h, EE]
  --> h : ¬i = j
  · simp [P, S.comm h]
lemma P2 (i f) : S.P i (S.P i f) = S.P i f := by rw [P_ap]; simp only [EP]; /-> ⊢ ∑ x, (S.E i x x) f = (S.P i) f -/ rw [P_ap]
lemma PP (i j f) : S.P i (S.P j f) = S.P j (S.P i f) := by simp only [S.P_ap j, map_sum, PE]
lemma Q (m : ι → ι → ℝ) (hm : ∀ a b, m a b = m b a) : S.Ok (∑ a, ∑ b, m a b * m a b) (fun b d => -1 * ∑ a, m b a * m d a) (fun a b c d => 0.5 * (m a b * m c d)) := by
  let π (a b : ι) : (ι → ι → WF) →ₗ[ℝ] WF := (LinearMap.proj b : (ι → WF) →ₗ[ℝ] WF) ∘ₗ LinearMap.proj a
  obtain ⟨β, hβ⟩ : ∃ β : BF (ι → ι → WF), ∀ F G, β F G = ∑ a, ∑ b, ip (F a b) (G a b) := ⟨∑ a, ∑ b, ip.compl₁₂ (π a b) (π a b), by simp [π]⟩
  obtain ⟨T, hT⟩ : ∃ T : Fin 5 → Module.End ℝ (ι → ι → WF), ∀ i F a b, T i F a b = if i.val < 3 then ∑ c, S.E i c a (F c b) else ∑ c, S.E i c b (F a c) :=
    ⟨fun i => .pi fun a => .pi fun b => if i.val < 3 then ∑ c, S.E i c a ∘ₗ π c b else ∑ c, S.E i c b ∘ₗ π a c, fun i F a b => by by_cases h : i.val < 3 <;> simp [π, h]⟩
  obtain ⟨P, hP⟩ : ∃ P : Fin 5 → Module.End ℝ (ι → ι → WF), ∀ i F a b, P i F a b = S.P i (F a b) := ⟨fun i => .pi fun a => .pi fun b => S.P i ∘ₗ π a b, fun _ _ _ _ => rfl⟩
  obtain ⟨F, hF⟩ : ∃ F : ι → ι → WF, ∀ a b, F a b = m a b • S.f := ⟨_, fun _ _ => rfl⟩
  have aT : ∀ i f g, β (T i f) g = β f (T i g) := fun i f g => by
    --> i : Fin 5;  f g : ι → ι → ↥WF  ⊢ (β ((T i) f)) g = (β f) ((T i) g)
    simp only [hβ, hT]; split_ifs <;> simp only [LinearMap.map_sum₂, adj] <;> simp only [map_sum]
    --> h✝ : ↑i < 3
    --> ⊢ ∑ x, ∑ x_1, ∑ x_2, (ip (f x_2 x_1)) ((S.E i x x_2) (g x x_1)) = ∑ x, ∑ x_1, ∑ x_2, (ip (f x x_1)) ((S.E i x_2 x) (g x_2 x_1))
    · rw [sum_comm]; refine Eq.trans ?_ sum_comm; /-> ⊢ ∑ y, ∑ x, ∑ x_1, (ip (f x_1 y)) ((S.E i x x_1) (g x y)) = ∑ x, ∑ y, ∑ x_1, (ip (f y x)) ((S.E i x_1 y) (g x_1 x)) -/ exact sum_congr rfl fun _ _ => sum_comm
    --> h✝ : ¬↑i < 3
    --> ⊢ ∑ x, ∑ x_1, ∑ x_2, (ip (f x x_2)) ((S.E i x_1 x_2) (g x x_1)) = ∑ x, ∑ x_1, ∑ x_2, (ip (f x x_1)) ((S.E i x_2 x_1) (g x x_2))
    · exact sum_congr rfl fun _ _ => sum_comm
  have := Qpos (B := β) ⟨fun f g => by simp only [hβ, ipS.symm (f _ _)], fun f => hβ f f ▸ sum_nonneg fun _ _ => sum_nonneg fun _ _ => ipS.pos _⟩ T P aT
    (by simp [hβ, hP, Padj]) (fun i j f => funext₂ fun a b => by simp only [hT, hP]; /-> i j : Fin 5;  f : ι → ι → ↥WF;  a b : ι  ⊢ (S.P i) (if ↑j < 3 then ∑ c, (S.E j c a) (f c b) else ∑ c, (S.E j c b) (f a c)) = if ↑j < 3 then ∑ x, (S.E j x a) ((S.P i) (f x b)) else ∑ x, (S.E j x b) ((S.P i) (f a x)) -/ split_ifs <;> simp only [map_sum, PE])
    (fun i j f => funext₂ fun a b => by simp only [hP]; exact S.PP ..) (fun i f => funext₂ fun a b => by simp only [hP, P2])
    (fun i f => funext₂ fun a b => by simp only [hT, hP]; split_ifs <;> simp [EE, P_ap]) (fun i f => funext₂ fun a b => by simp only [hT, hP, EP])
    (fun i j x y f => funext₂ fun a b => by simp only [hT, x, y, ↓reduceIte, map_sum, S.comm (show i ≠ j by omega)]; exact sum_comm) F
    fun i j h s => funext₂ fun a b => by
      --> i j : Fin 5;  h : i ≠ j;  s : Same i j;  a b : ι  ⊢ (T i) ((T j) F) a b = (-(T j) ((P i) F)) a b
      simp only [hT, hP, hF, Pi.neg_apply, P_ap, show i.val < 3 ↔ _ from s]
      --> ⊢ (if ↑j < 3 then ∑ x, (S.E i x a) (if ↑j < 3 then ∑ x_1, (S.E j x_1 x) (m x_1 b • S.f) else ∑ x_1, (S.E j x_1 b) (m x x_1 • S.f)) else ∑ x, (S.E i x b) (if ↑j < 3 then ∑ x_1, (S.E j x_1 a) (m x_1 x • S.f) else ∑ x_1, (S.E j x_1 x) (m a x_1 • S.f))) = -if ↑j < 3 then ∑ x, (S.E j x a) (∑ a, (S.E i a a) (m x b • S.f)) else ∑ x, (S.E j x b) (∑ a_1, (S.E i a_1 a_1) (m a x • S.f))
      split_ifs <;> simp only [map_sum, map_smul, ← sum_neg_distrib] <;> rw [sum_comm] <;>
        exact sum_congr rfl fun _ _ => sum_congr rfl fun _ _ => by rw [S.ex h s, S.comm h, smul_neg]
  --> this : 0 ≤ (β ((Ao T {0, 1, 2}) F)) ((Ao T {3, 4}) F)
  have h0 : β F F = (∑ a, ∑ b, m a b * m a b) * ip S.f S.f := by simp [hβ, hF, sum_mul, mul_assoc]
  have h1 : ∀ i, β F (T i F) = S.g1 i fun b d => ∑ a, m b a * m d a := fun i => by
    --> i : Fin 5  ⊢ (β F) ((T i) F) = S.g1 i fun b d => ∑ a, m b a * m d a
    rw [← aT]; simp only [hβ, hT, hF, g1, sum_mul]; split_ifs; swap; rw [sum_comm]
    --> h✝ : ¬↑i < 3
    --> ⊢ ∑ y, ∑ x, (ip (∑ x_1, (S.E i x_1 y) (m x x_1 • S.f))) (m x y • S.f) = ∑ x, ∑ x_1, ∑ i_1, m x i_1 * m x_1 i_1 * (ip S.f) ((S.E i x x_1) S.f)
    all_goals simp only [LinearMap.map_sum₂, adj]; refine sum_congr rfl fun a _ => sum_comm.trans (sum_congr rfl fun b _ => sum_congr rfl fun c _ => ?_); simp [hm c]; ring
  have h2 : ∀ i j : Fin 5, i.val < 3 → ¬ j.val < 3 → β (T i F) (T j F) = S.g2 i j fun a b c d => m a b * m c d := fun i j x y => by
    --> i j : Fin 5;  x : ↑i < 3;  y : ¬↑j < 3
    --> ⊢ (β ((T i) F)) ((T j) F) = S.g2 i j fun a b c d => m a b * m c d
    rw [g2, s23, s34, s23]; simp only [hβ, hT, hF, x, y, ↓reduceIte, LinearMap.map_sum₂]; simp only [map_sum]; /-> ⊢ ∑ x, ∑ x_1, ∑ x_2, ∑ x_3, (ip ((S.E i x_2 x) (m x_2 x_1 • S.f))) ((S.E j x_3 x_1) (m x x_3 • S.f)) = s4 fun a b c d => m a d * m c b * (ip S.f) ((S.E i a c) ((S.E j d b) S.f)) -/ exact s4c fun a b c d => by simp [adj]; /-> a b c d : ι  ⊢ m a d * (m c b * …) = m a d * m c b * (ip S.f) ((S.E i a c) ((S.E j d b) S.f)) -/ ring
  have h3 : ∀ i j, j < i → S.g2 i j (fun a b c d => m a b * m c d) = S.g2 j i fun a b c d => m a b * m c d := fun i j h => by
    --> i j : Fin 5;  h : j < i
    --> ⊢ (S.g2 i j fun a b c d => m a b * m c d) = S.g2 j i fun a b c d => m a b * m c d
    rw [S.g2_sw h.ne]; congr 1; ext a b c d; /-> a b c d : ι  ⊢ m b a * m d c = m a b * m c d -/ rw [hm b, hm d]
  have h4 : ∀ i j, i ≠ j → Same i j → S.g2 i j (fun a b c d => m a b * m c d) = 0 := fun i j h s => by
    --> i j : Fin 5;  h : i ≠ j;  s : Same i j  ⊢ (S.g2 i j fun a b c d => m a b * m c d) = 0
    have := S.g2_ex h s fun a b c d => m a b * m c d
    --> this : (S.g2 i j fun a b c d => m a b * m d c) = -1 * S.g2 i j fun a b c d => m a b * m c d
    rw [show (fun a b c d => m a b * m d c) = fun a b c d => m a b * m c d by ext a b c d; rw [hm d]] at this; /-> this : (S.g2 i j fun a b c d => m a b * m c d) = -1 * S.g2 i j fun a b c d => m a b * m c d -/ linarith
  refine ⟨this.trans_eq ?_⟩
  --> ⊢ (β ((Ao T {0, 1, 2}) F)) ((Ao T {3, 4}) F) = S.Lin (∑ a, ∑ b, m a b * m a b) … …
  simp only [Lin, g1_mul, g2_mul, Ao_ap, map_sub, map_sum, LinearMap.sub_apply, LinearMap.sum_apply, aT _ F F, h0, h1]
  --> ⊢ ((∑ a, ∑ b, m a b * m a b) * (ip S.f) S.f - ∑ x ∈ {0, 1, 2}, S.g1 x fun b d => ∑ a, m b a * m d a) - ∑ x ∈ {3, 4}, ((S.g1 x fun b d => ∑ a, m b a * m d a) - ∑ d ∈ {0, 1, 2}, (β ((T d) F)) ((T x) F)) = (∑ a, ∑ b, m a b * m a b) * (ip S.f) S.f + ∑ x, ∑ x_1, if x = x_1 then -1 * S.g1 x fun b d => ∑ a, m b a * m d a else 0.5 * S.g2 x x_1 fun a b c d => m a b * m c d
  simp +decide [Fin.sum_univ_five, h2, h3, h4]; ring
lemma g1d (i) (x : ι → ℝ) : S.g1 i (fun a b => de a b * x a) = ∑ a, x a * ip S.f (S.E i a a S.f) := by simp [g1, de]
lemma g2d (i j) (x : ι → ι → ℝ) : S.g2 i j (fun a b c d => de b d * (de a c * x a b)) = ∑ a, ∑ b, x a b * ip S.f (S.E i a a (S.E j b b S.f)) := by simp [g2, s4, de]
lemma zpos (i) (z : ι → ℝ) (f) : 0 ≤ ∑ a, ∑ b, z a * z b * ip f (S.E i a b f) := by
  rcases isEmpty_or_nonempty ι with h | ⟨⟨k⟩⟩; /-> h : IsEmpty ι -/ simp
  --> k : ι
  refine (ipS.pos (∑ a, z a • S.E i k a f)).trans_eq ?_
  --> ⊢ (ip (∑ a, z a • (S.E i k a) f)) (∑ a, z a • (S.E i k a) f) = ∑ a, ∑ b, z a * z b * (ip f) ((S.E i a b) f)
  rw [LinearMap.map_sum₂]; simp only [map_sum]; /-> ⊢ ∑ x, ∑ x_1, (ip (z x • (S.E i k x) f)) (z x_1 • (S.E i k x_1) f) = … -/ exact sum_congr rfl fun a _ => sum_congr rfl fun b _ => by simp [adj, EE]; /-> a : ι;  x✝¹ : a ∈ univ;  b : ι;  x✝ : b ∈ univ  ⊢ z b * (z a * (ip f) ((S.E i a b) f)) = z a * z b * (ip f) ((S.E i a b) f) -/ ring
lemma QE (i j a b) : ip (S.f - S.P j S.f) (S.E i a b (S.f - S.P j S.f)) = ip S.f (S.E i a b S.f) - ∑ c, ip S.f (S.E i a b (S.E j c c S.f)) := by
  simp only [map_sub, LinearMap.sub_apply, Padj, PE, P2]; /-> ⊢ (ip S.f) ((S.E i a b) S.f) - (ip S.f) ((S.E i a b) ((S.P j) S.f)) - ((ip S.f) ((S.E i a b) ((S.P j) S.f)) - (ip S.f) ((S.E i a b) ((S.P j) S.f))) = … -/ simp [P_ap]
lemma QQ (j) : ip (S.f - S.P j S.f) (S.f - S.P j S.f) = ip S.f S.f - ∑ c, ip S.f (S.E j c c S.f) := by
  simp only [map_sub, LinearMap.sub_apply, Padj, P2]; /-> ⊢ (ip S.f) S.f - (ip S.f) ((S.P j) S.f) - ((ip S.f) ((S.P j) S.f) - (ip S.f) ((S.P j) S.f)) = … -/ simp [P_ap]
lemma One (z : ι → ℝ) : S.Ok 0 (fun a b => z a * z b) (fun _ _ _ _ => 0) :=
  ⟨by simpa [Lin, g2, s4, g1] using sum_nonneg (s := univ) fun i _ => S.zpos i z S.f⟩
lemma offs {x : Fin 5 → Fin 5 → ℝ} (h : ∀ i j, 0 ≤ x i j) : 0 ≤ ∑ i, ∑ j, if i = j then 0 else x i j :=
  sum_nonneg fun i _ => sum_nonneg fun j _ => ite_nonneg le_rfl (h i j)
lemma Z (z : ι → ℝ) : S.Ok 0 (fun a b => 4 * (z a * z b)) (fun a b c d => -1 * (de b d * (z a * z c))) := by
  have : ∀ i j, 0 ≤ S.g1 i (fun a b => z a * z b) - S.g2 i j fun a b c d => de b d * (z a * z c) := fun i j => (S.zpos i z (S.f - S.P j S.f)).trans_eq (by
    --> i j : Fin 5
    --> ⊢ ∑ a, ∑ b, z a * z b * (ip (S.f - (S.P j) S.f)) ((S.E i a b) (S.f - (S.P j) S.f)) = (S.g1 i fun a b => z a * z b) - S.g2 i j fun a b c d => de b d * (z a * z c)
    rw [g2, s23]; simp only [QE]; /-> ⊢ ∑ x, ∑ x_1, z x * z x_1 * ((ip S.f) ((S.E i x x_1) S.f) - ∑ c, (ip S.f) ((S.E i x x_1) ((S.E j c c) S.f))) = (S.g1 i fun a b => z a * z b) - s4 fun a b c d => de c d * (z a * z b) * (ip S.f) ((S.E i a b) ((S.E j c d) S.f)) -/ simp [g1, s4, de, mul_sub, mul_sum])
  refine ⟨(offs this).trans_eq ?_⟩; simp only [Lin, g1_mul, g2_mul]; simp [Fin.sum_univ_five]; ring
lemma Nu : S.Ok 20 (fun a b => -8 * (de a b * 1)) (fun a b c d => de b d * (de a c * 1)) := by
  have : ∀ i j, 0 ≤ ip (S.f - S.P j S.f) (S.f - S.P j S.f) - ∑ a, ip (S.f - S.P j S.f) (S.E i a a (S.f - S.P j S.f)) := fun i j => by
    --> i j : Fin 5
    --> ⊢ 0 ≤ (ip (S.f - (S.P j) S.f)) (S.f - (S.P j) S.f) - ∑ a, (ip (S.f - (S.P j) S.f)) ((S.E i a a) (S.f - (S.P j) S.f))
    generalize S.f - S.P j S.f = f
    --> f : ↥WF  ⊢ 0 ≤ (ip f) f - ∑ a, (ip f) ((S.E i a a) f)
    have := ipS.pos (f - S.P i f); rw [ipS.sub, Padj, P2, P_ap, map_sum] at this; /-> this : 0 ≤ (ip f) f - 2 * ∑ x, (ip f) ((S.E i x x) f) + ∑ x, (ip f) ((S.E i x x) f) -/ linarith
  refine ⟨(offs this).trans_eq ?_⟩; simp only [Lin, g1_mul, g1d, g2d, QQ, QE]; simp [Fin.sum_univ_five]; ring
lemma Pau (k : ι) : S.Ok 10 (fun a b => -2 * (de a b * 1) + -4 * (de a b * de k a)) (fun a b c d => de b d * (de a c * de k a)) := by
  have h : ∀ l, ∀ J : Finset (Fin 5), (∀ i ∈ J, ∀ j ∈ J, Same i j) → ∑ i ∈ J, ip (S.f - S.P l S.f) (S.E i k k (S.f - S.P l S.f)) ≤ ip (S.f - S.P l S.f) (S.f - S.P l S.f) := by
    intro l J hJ
    --> l : Fin 5;  J : Finset (Fin 5);  hJ : ∀ i ∈ J, ∀ j ∈ J, Same i j
    have z : ∀ i j, i ≠ j → Same i j → S.E i k k (S.E j k k (S.f - S.P l S.f)) = 0 := fun i j h s => by
      --> i j : Fin 5;  h : i ≠ j;  s : Same i j  ⊢ (S.E i k k) ((S.E j k k) (S.f - (S.P l) S.f)) = 0
      have : S.E i k k (S.E j k k S.f) = 0 := by linear_combination (norm := module) (1/2 : ℝ) • S.ex h s k k k k
      simp [← PE, this]
    generalize S.f - S.P l S.f = f at z
    --> f : ↥WF;  z : ∀ (i j : Fin 5), i ≠ j → Same i j → (S.E i k k) ((S.E j k k) f) = 0
    --> ⊢ ∑ i ∈ J, (ip f) ((S.E i k k) f) ≤ (ip f) f
    have := ipS.pos (f - ∑ i ∈ J, S.E i k k f)
    --> this : 0 ≤ (ip (f - ∑ i ∈ J, (S.E i k k) f)) (f - ∑ i ∈ J, (S.E i k k) f)
    rw [ipS.sub, LinearMap.map_sum₂, sum_congr rfl fun i hi => (show ip (S.E i k k f) (∑ i ∈ J, S.E i k k f) = ip f (S.E i k k f) by
      rw [adj, map_sum, sum_eq_single_of_mem i hi fun j hj h => z i j h.symm (hJ i hi j hj), EE, if_pos rfl]), map_sum] at this; /-> this : 0 ≤ (ip f) f - 2 * ∑ x ∈ J, (ip f) ((S.E x k k) f) + ∑ i ∈ J, (ip f) ((S.E i k k) f) -/ linarith
  have := sum_le_sum (s := univ) fun l _ => add_le_add (h l {i | i ≠ l ∧ i.val < 3} (by revert l; decide +kernel)) (h l {i | i ≠ l ∧ ¬ i.val < 3} (by revert l; /-> ⊢ ∀ l ∈ univ, ∀ i ∈ {i | i ≠ l ∧ ¬↑i < 3}, ∀ j ∈ {i | i ≠ l ∧ ¬↑i < 3}, Same i j -/ decide +kernel))
  --> this : ∑ i, (∑ i_1 with i_1 ≠ i ∧ ↑i_1 < 3, (ip (S.f - (S.P i) S.f)) ((S.E i_1 k k) (S.f - (S.P i) S.f)) + ∑ i_1 with i_1 ≠ i ∧ ¬↑i_1 < 3, (ip (S.f - (S.P i) S.f)) ((S.E i_1 k k) (S.f - (S.P i) S.f))) ≤ ∑ i, ((ip (S.f - (S.P i) S.f)) (S.f - (S.P i) S.f) + (ip (S.f - (S.P i) S.f)) (S.f - (S.P i) S.f))
  constructor; simp only [Lin, g1_add, g1_mul, g1d, g2d]; simp only [QQ, QE, sum_filter] at this
  --> this : ∑ x, ((∑ a, if a ≠ x ∧ ↑a < 3 then (ip S.f) ((S.E a k k) S.f) - ∑ c, (ip S.f) ((S.E a k k) ((S.E x c c) S.f)) else 0) + ∑ a, if a ≠ x ∧ ¬↑a < 3 then (ip S.f) ((S.E a k k) S.f) - ∑ c, (ip S.f) ((S.E a k k) ((S.E x c c) S.f)) else 0) ≤ ∑ x, ((ip S.f) S.f - ∑ c, (ip S.f) ((S.E x c c) S.f) + ((ip S.f) S.f - ∑ c, (ip S.f) ((S.E x c c) S.f)))
  --> ⊢ 0 ≤ 10 * (ip S.f) S.f + ∑ x, ∑ x_1, if x = x_1 then -2 * ∑ a, 1 * (ip S.f) ((S.E x a a) S.f) + -4 * ∑ a, de k a * (ip S.f) ((S.E x a a) S.f) else ∑ a, ∑ b, de k a * (ip S.f) ((S.E x a a) ((S.E x_1 b b) S.f))
  simp [Fin.sum_univ_five, de] at this ⊢; linarith

abbrev Lb := Option (Fin 4)
lemma rank1 (g : Fin 5 → Orb) (hg : ∀ i, jp (g i) (g i) = 1) (f : WF) (h : ∀ i, Op i (g i) (g i) f = f) : ip f f = ip (inc (tens g)) f ^ 2 := by
  have k : ∀ (x y : Cfg) (U : Finset (Fin 5)), f.1 x * ∏ i ∈ U, (g i).1 (y i) = f.1 (U.piecewise y x) * ∏ i ∈ U, (g i).1 (x i) := by
    intro x y U; induction U using Finset.induction with
    --> x y : Cfg  ⊢ ↑f x * ∏ i ∈ ∅, ↑(g i) (y i) = ↑f (∅.piecewise y x) * ∏ i ∈ ∅, ↑(g i) (x i)
    | empty => simp
    | insert a U ha ih =>
      --> x y : Cfg;  a : Fin 5;  U : Finset (Fin 5);  ha : a ∉ U
      --> ih : ↑f x * ∏ i ∈ U, ↑(g i) (y i) = ↑f (U.piecewise y x) * ∏ i ∈ U, ↑(g i) (x i)
      --> ⊢ ↑f x * ∏ i ∈ insert a U, ↑(g i) (y i) = ↑f ((insert a U).piecewise y x) * ∏ i ∈ insert a U, ↑(g i) (x i)
      have : f.1 (update (U.piecewise y x) a (y a)) * (g a).1 (x a) = f.1 (U.piecewise y x) * (g a).1 (y a) := by rw [← h a]; simp [Op_ap, ha]; /-> ⊢ (↑(g a) (y a) * ∫ (y_1 : Space), ↑(g a) y_1 * ↑f (update (U.piecewise y x) a y_1)) * ↑(g a) (x a) = (↑(g a) (x a) * ∫ (y_1 : Space), ↑(g a) y_1 * ↑f (update (U.piecewise y x) a y_1)) * ↑(g a) (y a) -/ ring
      rw [prod_insert ha, prod_insert ha, piecewise_insert]; /-> ⊢ ↑f x * (↑(g a) (y a) * ∏ x ∈ U, ↑(g x) (y x)) = ↑f (update (U.piecewise y x) a (y a)) * (↑(g a) (x a) * ∏ x_1 ∈ U, ↑(g x_1) (x x_1)) -/ linear_combination (g a).1 (y a) * ih - (∏ i ∈ U, (g i).1 (x i)) * this
  have e : f = ip (inc (tens g)) f • inc (tens g) := by
    ext x
    --> x : Cfg  ⊢ ↑f x = ↑((ip (inc (tens g))) f • inc (tens g)) x
    have := ((hjp (tens g) (tens g)).cm (f.1 x)).un ((hip (inc (tens g)) f).cm ((tens g).1 x)) fun y => by
      --> y : Cfg  ⊢ ↑f x * (↑(tens g) y * ↑(tens g) y) = ↑(tens g) x * (↑(inc (tens g)) y * ↑f y)
      have := k x y univ; simp only [piecewise_univ, ← tens_ap] at this; rw [inc_ap]; /-> this : ↑f x * ↑(tens g) y = ↑f y * ↑(tens g) x  ⊢ ↑f x * (↑(tens g) y * ↑(tens g) y) = ↑(tens g) x * (↑(tens g) y * ↑f y) -/ linear_combination (tens g).1 y * this
    --> this : ↑f x * (jp (tens g)) (tens g) = ↑(tens g) x * (ip (inc (tens g))) f
    simpa [tens_jp, hg, mul_comm] using this
  nth_rw 1 [e]; /-> ⊢ (ip ((ip (inc (tens g))) f • inc (tens g))) f = (ip (inc (tens g))) f ^ 2 -/ simp [sq]
lemma Pen (e : Fin 4 → ι) (he : Function.Injective e) :
    let L := S.Lin 5 (fun a b => -1 * (de a b * (de (e 0) a + de (e 1) a + (de (e 2) a + de (e 3) a))))
      (fun a b c d => 0.5 * (de b d * (de a c * ((de (e 2) a + de (e 3) a) * (de (e 2) b + de (e 3) b)))))
    0 ≤ L ∧ ip S.f S.f ≤ L + 12 * ∑ m : Fin 2, ip (inc (tens fun i => S.p (e (![0,1,m.succ.succ,0,1] i)))) S.f ^ 2 := by
  intro L
  --> L : ℝ
  --> ⊢ 0 ≤ L ∧ (ip S.f) S.f ≤ L + 12 * ∑ m, (ip (inc (tens fun i => S.p (e (![0, 1, m.succ.succ, 0, 1] i))))) S.f ^ 2
  obtain ⟨q, q0, q1⟩ : ∃ q : Fin 5 → Option (Fin 4) → Module.End ℝ WF, (∀ i f, q i none f = f - ∑ a, S.E i (e a) (e a) f) ∧ ∀ i a, q i (some a) = S.E i (e a) (e a) :=
    ⟨fun i l => l.elim (1 - ∑ a, S.E i (e a) (e a)) fun a => S.E i (e a) (e a), by simp, by simp⟩
  have qa : ∀ i l f g, ip (q i l f) g = ip f (q i l g) := by rintro i (_|l) <;> simp [q0, q1, adj]
  have qs : ∀ i f, ∑ l, q i l f = f := by simp [q0, q1]
  have qq : ∀ i k l f, q i k (q i l f) = de l k • q i l f := by
    rintro i (_|k) (_|l) f <;> simp [q0, q1, EE, he.eq_iff, de]; /-> i : Fin 5;  k l : Fin 4;  f : ↥WF  ⊢ (if k = l then (S.E i (e k) (e l)) f else 0) = if l = k then (S.E i (e l) (e l)) f else 0 -/ split_ifs <;> simp_all
  have qc : ∀ i j, j < i → ∀ k l f, q i k (q j l f) = q j l (q i k f) := by
    intro i j h
    --> i j : Fin 5;  h : j < i
    have : ∀ a l f, S.E i a a (q j l f) = q j l (S.E i a a f) := by rintro a (_|l) f <;> simp [q0, q1, S.comm h.ne']
    rintro (_|k) l f <;> simp only [q0 i, q1 i, this, map_sub, map_sum]

  let lb (l : Lb × Lb × Lb × Lb × Lb) : Fin 5 → Lb := ![l.1, l.2.1, l.2.2.1, l.2.2.2.1, l.2.2.2.2]
  let v (l : Fin 5 → Lb) := q 0 (l 0) (q 1 (l 1) (q 2 (l 2) (q 3 (l 3) (q 4 (l 4) S.f))))
  have vs : ∑ l, v (lb l) = S.f := by
    show ∑ l : Lb × Lb × Lb × Lb × Lb, q 0 l.1 (q 1 l.2.1 (q 2 l.2.2.1 (q 3 l.2.2.2.1 (q 4 l.2.2.2.2 S.f)))) = _
    --> ⊢ ∑ l, (q 0 l.1) ((q 1 l.2.1) ((q 2 l.2.2.1) ((q 3 l.2.2.2.1) ((q 4 l.2.2.2.2) S.f)))) = S.f
    simp only [Fintype.sum_prod_type, ← map_sum, qs]
  have vq : ∀ i k l, q i k (v l) = de (l i) k • v l := fun i k l => by
    --> i : Fin 5;  k : Option (Fin 4);  l : Fin 5 → Lb  ⊢ (q i k) (v l) = de (l i) k • v l
    obtain rfl | rfl | rfl | rfl | rfl : i = 0 ∨ i = 1 ∨ i = 2 ∨ i = 3 ∨ i = 4 := by omega
    --> ⊢ (q 0 k) (v l) = de (l 0) k • v l
    all_goals simp +decide only [v, qc 1 0 (by decide), qc, qq, map_smul]
  have vf : ∀ l f, (∀ i, q i (l i) f = f) → ip f (v l) = ip f S.f := fun l f h => by simp only [v, ← qa, h]
  have vv : ∀ l : Fin 5 → Lb, ip S.f (v l) = ip (v l) (v l) := fun l => by rw [vf l (v l) (by simp [vq, de]), ipS.symm]
  have w0 : ∀ l, 0 ≤ ip S.f (v l) := fun l => vv l ▸ ipS.pos _
  let x (k : Lb) : ℝ := de k (some 2) + de k (some 3)
  let pn (l : Fin 5 → Lb) (i j : Fin 5) : ℝ := if i = j then de (l i) none else 0.5 * (x (l i) * x (l j))
  have p0 : ∀ l i j, 0 ≤ pn l i j := fun l i j => by simp only [pn, x, de]; /-> l : Fin 5 → Lb;  i j : Fin 5  ⊢ 0 ≤ if i = j then if l i = none then 1 else 0 else 0.5 * (((if l i = some 2 then 1 else 0) + if l i = some 3 then 1 else 0) * ((if l j = some 2 then 1 else 0) + if l j = some 3 then 1 else 0)) -/ positivity
  have hL : L = ∑ l, (∑ i, ∑ j, pn (lb l) i j) * ip S.f (v (lb l)) := by
    simp only [sum_mul, L, Lin]; rw [show 5 * ip S.f S.f = ∑ i : Fin 5, ∑ j, if i = j then ip S.f S.f else 0 by simp, ← sum_add_distrib]
    --> ⊢ ∑ x, ((∑ j, if x = j then (ip S.f) S.f else 0) + ∑ j, if x = j then S.g1 x fun a b => -1 * (de a b * (de (e 0) a + de (e 1) a + (de (e 2) a + de (e 3) a))) else S.g2 x j fun a b c d => 0.5 * (de b d * (de a c * ((de (e 2) a + de (e 3) a) * (de (e 2) b + de (e 3) b))))) = ∑ x, ∑ x_1, ∑ i, pn (lb x) x_1 i * (ip S.f) (v (lb x))
    refine Eq.trans (sum_congr rfl fun i _ => ?_) sum_comm; rw [← sum_add_distrib]; refine Eq.trans (sum_congr rfl fun j _ => ?_) sum_comm
    --> i : Fin 5;  x✝¹ : i ∈ univ;  j : Fin 5;  x✝ : j ∈ univ
    --> ⊢ ((if i = j then (ip S.f) S.f else 0) + if i = j then S.g1 i … else S.g2 i j …) = ∑ y, pn (lb y) i j * (ip S.f) (v (lb y))
    simp only [pn, g1_mul, g2_mul, g1d, g2d]; split_ifs
    --> h✝ : i = j
    --> ⊢ (ip S.f) S.f + -1 * ∑ a, … * (ip S.f) ((S.E i a a) S.f) = ∑ x, de (lb x i) none * (ip S.f) (v (lb x))
    · have := congrArg (fun f => ip S.f (q i none f)) vs
      --> this : (ip S.f) ((q i none) (∑ l, v (lb l))) = (ip S.f) ((q i none) S.f)
      simp only [map_sum, vq, map_smul, smul_eq_mul] at this; rw [this, q0]; simp [add_mul, sum_add_distrib, de, Fin.sum_univ_four]; /-> this : ∑ x, de (lb x i) none * (ip S.f) (v (lb x)) = (ip S.f) ((q i none) S.f)  ⊢ (ip S.f) S.f + (-(ip S.f) ((S.E i (e 3) (e 3)) S.f) + -(ip S.f) ((S.E i (e 2) (e 2)) S.f) + (-(ip S.f) ((S.E i (e 1) (e 1)) S.f) + -(ip S.f) ((S.E i (e 0) (e 0)) S.f))) = (ip S.f) S.f - ((ip S.f) ((S.E i (e 0) (e 0)) S.f) + (ip S.f) ((S.E i (e 1) (e 1)) S.f) + (ip S.f) ((S.E i (e 2) (e 2)) S.f) + (ip S.f) ((S.E i (e 3) (e 3)) S.f)) -/ ring
    --> h✝ : ¬i = j
    --> ⊢ 0 + 0.5 * ∑ a, ∑ b, (de (e 2) a + de (e 3) a) * (de (e 2) b + de (e 3) b) * (ip S.f) ((S.E i a a) ((S.E j b b) S.f)) = ∑ x_1, 0.5 * (x (lb x_1 i) * x (lb x_1 j)) * (ip S.f) (v (lb x_1))
    · have := fun a b => congrArg (fun f => ip S.f (q i (some a) (q j (some b) f))) vs
      --> this : ∀ (a b : Fin 4), (ip S.f) ((q i (some a)) ((q j (some b)) (∑ l, v (lb l)))) = (ip S.f) ((q i (some a)) ((q j (some b)) S.f))
      simp only [map_sum, vq, map_smul, smul_eq_mul] at this
      --> this : ∀ (a b : Fin 4), ∑ x, de (lb x j) (some b) * (de (lb x i) (some a) * (ip S.f) (v (lb x))) = …
      simp only [mul_assoc (0.5 : ℝ), ← mul_sum, mul_comm (x (lb _ i))]
      --> ⊢ … = 0.5 * ∑ i_1, x (lb i_1 j) * x (lb i_1 i) * (ip S.f) (v (lb i_1))
      simp only [x, add_mul, mul_add, mul_assoc, sum_add_distrib, this, q1]; simp [de]; ring
  let r (m : Fin 2) : Fin 5 → Fin 4 := ![0,1,m.succ.succ,0,1]
  have gd : ∀ (g : Fin 5 → Fin 4) (l : Fin 5 → Lb), (∀ i, l i = some (g i)) → ip S.f (v l) = ip (inc (tens fun i => S.p (e (g i)))) S.f ^ 2 := fun g l h => by
    --> g : Fin 5 → Fin 4;  l : Fin 5 → Lb;  h : ∀ (i : Fin 5), l i = some (g i)
    --> ⊢ (ip S.f) (v l) = (ip (inc (tens fun i => S.p (e (g i))))) S.f ^ 2
    have o : ∀ a, jp (S.p a) (S.p a) = 1 := by simp [S.on, de]
    rw [vv, rank1 (fun i => S.p (e (g i))) (fun _ => o _) _ fun i => by rw [← E, ← q1, vq]; simp [de, h], vf]
    --> ⊢ ∀ (i : Fin 5), (q i (l i)) (inc (tens fun i => S.p (e (g i)))) = inc (tens fun i => S.p (e (g i)))
    intro i; rw [h, q1, E, Op_tens, o, one_smul]; congr 2; /-> i : Fin 5  ⊢ update (fun i => S.p (e (g i))) i (S.p (e (g i))) = fun i => S.p (e (g i)) -/ exact Function.update_eq_self i _
  have good := fun m p => (gd (fun i => r m (pmf p i)) _ fun _ => rfl).trans (show _ = ip (inc (tens fun i => S.p (e (r m i)))) S.f ^ 2 by
    rw [S.an.tens p fun i => S.p (e (r m i)), mul_pow, sq, sg, sgn_sq, one_mul])
  --> good : ∀ (m : Fin 2) (p : Fin 12), (ip S.f) (v fun x => some (r m (pmf p x))) = (ip (inc (tens fun i => S.p (e (r m i))))) S.f ^ 2
  have dc : ∀ a b c d g : Lb, let l := lb (a,b,c,d,g); (∃ i, l i = none) ∨ (∃ i j, i ≠ j ∧ (Same i j ∧ l i = l j ∨ (l i = some 2 ∨ l i = some 3) ∧ (l j = some 2 ∨ l j = some 3))) ∨
      ∃ m p, ∀ i, l i = some (r m (pmf p i)) := by simp only [lb, r]; /-> ⊢ ∀ (a b c d g : Lb), (∃ i, ![a, b, c, d, g] i = none) ∨ (∃ i j, i ≠ j ∧ (Same i j ∧ ![a, b, c, d, g] i = ![a, b, c, d, g] j ∨ (![a, b, c, d, g] i = some 2 ∨ ![a, b, c, d, g] i = some 3) ∧ (![a, b, c, d, g] j = some 2 ∨ ![a, b, c, d, g] j = some 3))) ∨ ∃ m p, ∀ (i : Fin 5), ![a, b, c, d, g] i = some (![0, 1, m.succ.succ, 0, 1] (pmf p i)) -/ decide +kernel
  have P0 := fun l => sum_nonneg (s := univ) fun i _ => sum_nonneg (s := univ) fun j _ => p0 l i j
  --> P0 : ∀ (l : Fin 5 → Lb), 0 ≤ ∑ i, ∑ i_1, pn l i i_1
  refine ⟨hL ▸ sum_nonneg fun l _ => mul_nonneg (P0 _) (w0 _), ?_⟩
  --> ⊢ (ip S.f) S.f ≤ L + 12 * ∑ m, (ip (inc (tens fun i => S.p (e (![0, 1, m.succ.succ, 0, 1] i))))) S.f ^ 2
  let u (z : Fin 2 × Fin 12) : Lb × Lb × Lb × Lb × Lb := let l := fun i => some (r z.1 (pmf z.2 i)); (l 0, l 1, l 2, l 3, l 4)
  have lu : ∀ z, lb (u z) = fun i => some (r z.1 (pmf z.2 i)) := fun z => by funext i; /-> z : Fin 2 × Fin 12;  i : Fin 5  ⊢ lb (u z) i = some (r z.1 (pmf z.2 i)) -/ fin_cases i <;> rfl
  have : 12 * ∑ m, ip (inc (tens fun i => S.p (e (r m i)))) S.f ^ 2 = ∑ l, ∑ z, if l = u z then ip S.f (v (lb l)) else 0 := by
    rw [sum_comm]; simp only [Fintype.sum_ite_eq', lu, good]; simp [Fintype.sum_prod_type]; /-> ⊢ 12 * ((ip (inc (tens fun i => S.p (e (r 0 i))))) S.f ^ 2 + (ip (inc (tens fun i => S.p (e (r 1 i))))) S.f ^ 2) = 12 * (ip (inc (tens fun i => S.p (e (r 0 i))))) S.f ^ 2 + 12 * (ip (inc (tens fun i => S.p (e (r 1 i))))) S.f ^ 2 -/ ring
  rw [this, hL, ← sum_add_distrib]; nth_rw 2 [← vs]; rw [map_sum]; refine sum_le_sum fun l _ => ?_
  --> l : Lb × Lb × Lb × Lb × Lb;  x✝ : l ∈ univ
  --> ⊢ (ip S.f) (v (lb l)) ≤ (∑ i, ∑ j, pn (lb l) i j) * (ip S.f) (v (lb l)) + ∑ z, if l = u z then (ip S.f) (v (lb l)) else 0
  have z0 : ∀ z ∈ univ, 0 ≤ if l = u z then ip S.f (v (lb l)) else 0 := fun z _ => ite_nonneg (w0 _) le_rfl
  have z1 := sum_nonneg z0; have z2 := mul_nonneg (P0 (lb l)) (w0 (lb l))
  --> z1 : 0 ≤ ∑ i, if l = u i then (ip S.f) (v (lb l)) else 0
  --> z2 : 0 ≤ (∑ i, ∑ i_1, pn (lb l) i i_1) * (ip S.f) (v (lb l))
  by_cases big : ∃ i j, 1 ≤ ∑ i ∈ {i, j}, ∑ j, pn (lb l) i j
  --> big : ∃ i j, 1 ≤ ∑ i ∈ {i, j}, ∑ j, pn (lb l) i j
  · obtain ⟨i, j, h⟩ := big
    --> i j : Fin 5;  h : 1 ≤ ∑ i ∈ {i, j}, ∑ j, pn (lb l) i j
    have := h.trans (sum_le_univ_sum_of_nonneg fun i => sum_nonneg fun j _ => p0 _ i j)
    --> this : 1 ≤ ∑ x, ∑ j, pn (lb l) x j
    linarith [mul_le_mul_of_nonneg_right this (w0 (lb l))]
  --> big : ¬∃ i j, 1 ≤ ∑ i ∈ {i, j}, ∑ j, pn (lb l) i j
  have sl := fun i j => single_le_sum (fun j _ => p0 (lb l) i j) (mem_univ j)
  --> sl : ∀ (i j : Fin 5), pn (lb l) i j ≤ ∑ x, pn (lb l) i x
  have nn : ∀ i, lb l i ≠ none := fun i h => big ⟨i, i, by rw [pair_eq_singleton, sum_singleton]; /-> i : Fin 5;  h : lb l i = none  ⊢ 1 ≤ ∑ j, pn (lb l) i j -/ exact le_trans (by simp [pn, h, de]) (sl i i)⟩
  rcases dc l.1 l.2.1 l.2.2.1 l.2.2.2.1 l.2.2.2.2 with ⟨i, h⟩ | ⟨i, j, h, ⟨s, k⟩ | ⟨a, b⟩⟩ | ⟨m, p, h⟩
  --> i : Fin 5;  h : lb (l.1, l.2.1, l.2.2.1, l.2.2.2.1, l.2.2.2.2) i = none
  · exact (nn i h).elim
  --> i j : Fin 5;  h : i ≠ j;  s : Same i j
  --> k : lb (l.1, l.2.1, l.2.2.1, l.2.2.2.1, l.2.2.2.2) i = lb (l.1, l.2.1, l.2.2.1, l.2.2.2.1, l.2.2.2.2) j
  · obtain ⟨a, ha⟩ := Option.ne_none_iff_exists'.1 (nn j); change lb l i = lb l j at k
    --> a : Fin 4;  ha : lb l j = some a
    have := congrArg (ip · (v (lb l))) (S.ex h s (e a) (e a) (e a) (e a))
    --> this : (ip ((S.E i (e a) (e a)) ((S.E j (e a) (e a)) S.f))) (v (lb l)) = (ip (-(S.E i (e a) (e a)) ((S.E j (e a) (e a)) S.f))) (v (lb l))
    simp only [map_neg, LinearMap.neg_apply, ← q1, qa, vq, k, ha, de, if_true, one_smul] at this; /-> this : (ip S.f) (v (lb l)) = -(ip S.f) (v (lb l)) -/ linarith
  --> i j : Fin 5;  h : i ≠ j
  --> a : lb (l.1, l.2.1, l.2.2.1, l.2.2.2.1, l.2.2.2.2) i = some 2 ∨ lb (l.1, l.2.1, l.2.2.1, l.2.2.2.1, l.2.2.2.2) i = some 3
  --> b : lb (l.1, l.2.1, l.2.2.1, l.2.2.2.1, l.2.2.2.2) j = some 2 ∨ lb (l.1, l.2.1, l.2.2.1, l.2.2.2.1, l.2.2.2.2) j = some 3
  · have X : ∀ k : Lb, k = some 2 ∨ k = some 3 → x k = 1 := by rintro _ (rfl | rfl) <;> simp +decide [x, de]
    have a := X (lb l i) a; have b := X (lb l j) b
    --> a : x (lb l i) = 1;  b : x (lb l j) = 1
    refine (big ⟨i, j, ?_⟩).elim; rw [sum_pair h]; /-> ⊢ 1 ≤ ∑ j, pn (lb l) i j + ∑ j_1, pn (lb l) j j_1 -/ exact le_trans (by simp [pn, h, h.symm, a, b]; norm_num) (add_le_add (sl i j) (sl j i))
  --> m : Fin 2;  p : Fin 12
  --> h : ∀ (i : Fin 5), lb (l.1, l.2.1, l.2.2.1, l.2.2.2.1, l.2.2.2.2) i = some (r m (pmf p i))
  · have := single_le_sum z0 (mem_univ (m, p))
    --> this : (if l = u (m, p) then (ip S.f) (v (lb l)) else 0) ≤ ∑ x, if l = u x then (ip S.f) (v (lb l)) else 0
    rw [if_pos (Prod.ext (h 0) (Prod.ext (h 1) (Prod.ext (h 2) (Prod.ext (h 3) (h 4)))))] at this; /-> this : (ip S.f) (v (lb l)) ≤ ∑ x, if l = u x then (ip S.f) (v (lb l)) else 0 -/ linarith
end St
end Pf
end
noncomputable section
open MeasureTheory Finset Numerics
set_option maxHeartbeats 1000000
namespace Pf
macro "fct% " h:term:max k:num : term => do
  let mut t := h
  for _ in [0:k.getNat] do t ← `(And.right $t)
  `(And.left $t)
def gG (i : ℕ) : Ga := ⟨gw i, gx i, Real.exp_pos _⟩
def gU (i : ℕ) : Ga := ⟨uw i, ux i, Real.exp_pos _⟩
def G (i : ℕ) : Orb := (gG i).f
lemma between (g : ℕ → ℝ) {r : ℝ} (h : g 0 ≤ r) (N) (k : r < g N) : ∃ i < N, g i ≤ r ∧ r ≤ g (i+1) := by
  induction N with
  | zero => linarith
  | succ N ih =>
    rcases lt_or_ge r (g N) with l | l
    · obtain ⟨i, a, b⟩ := ih l; exact ⟨i, by omega, b⟩
    · exact ⟨N, by omega, l, k.le⟩
lemma chg_pos (a) : 0 < chg a := by unfold chg; /-> ⊢ 0 < if a = 0 then 4 else 1 -/ positivity
lemma uc_neg {m} (h : m ∈ range nw) : 0 ≤ -uc m := by simp [uc, mem_range.1 h, Real.exp_nonneg]
lemma Wn_anti (a) : Antitone (Wn a) := fun x y h => sum_le_sum fun m hm => by
  --> ⊢ (if own m % 3 = a then -uc m * hk (uw m) y else 0) ≤ if own m % 3 = a then -uc m * hk (uw m) x else 0
  split_ifs; /-> h✝ : own m % 3 = a  ⊢ -uc m * hk (uw m) y ≤ -uc m * hk (uw m) x -/ exacts [mul_le_mul_of_nonneg_left (hk_anti (gU m).pos h) (uc_neg hm), le_rfl]
lemma Wn_ok (hF : Facts) {a} (ha : a < 3) (r) (hr : r > 0) : chg a / r ≤ Wn a (r^2) + chg a * 0.025 + chg a * 0.000001 / r^2 := by
  have c := chg_pos a
  --> c : 0 < chg a
  have n : ∀ d, 0 ≤ Wn a d := fun d => sum_nonneg fun m hm => ite_nonneg (mul_nonneg (uc_neg hm) (hk_pos (gU m).pos _).le) le_rfl
  obtain ⟨h1, h2⟩ := fct% hF 1
  --> h1 : 40 ≤ grid (sz 14)
  --> h2 : ∀ k < sz 14, ∀ a < 3, grid (k + 1) * (chg a - grid k * (Wn a (grid (k + 1) * grid (k + 1)) + chg a * 25e-3)) ≤ chg a * 1e-6
  suffices r * (chg a - r * (Wn a (r^2) + chg a * 0.025)) ≤ chg a * 0.000001 by
    --> this : r * (chg a - r * (Wn a (r ^ 2) + chg a * 25e-3)) ≤ chg a * 1e-6
    rw [← sub_le_iff_le_add', le_div_iff₀ (by positivity)]; refine le_of_eq_of_le ?_ this; /-> ⊢ (chg a / r - (Wn a (r ^ 2) + chg a * 25e-3)) * r ^ 2 = r * (chg a - r * (Wn a (r ^ 2) + chg a * 25e-3)) -/ field_simp
  rcases le_or_gt (chg a - r * (Wn a (r^2) + chg a * 0.025)) 0 with l | l
  --> l : chg a - r * (Wn a (r ^ 2) + chg a * 25e-3) ≤ 0
  · nlinarith
  --> l : 0 < chg a - r * (Wn a (r ^ 2) + chg a * 25e-3)
  obtain ⟨i, hi, x, y⟩ := between grid (r := r) (by simp [grid, hr.le]) (sz 14) (by nlinarith [mul_nonneg hr.le (n (r^2))])
  --> i : ℕ;  hi : i < sz 14;  x : grid i ≤ r;  y : r ≤ grid (i + 1)
  refine le_trans (mul_le_mul y ?_ l.le (by linarith)) (h2 i hi a ha)
  --> ⊢ chg a - r * (Wn a (r ^ 2) + chg a * 25e-3) ≤ chg a - grid i * (Wn a (grid (i + 1) * grid (i + 1)) + chg a * 25e-3)
  have := n (grid (i+1) * grid (i+1)); have := Wn_anti a (show r^2 ≤ grid (i+1) * grid (i+1) by nlinarith); /-> this✝ : 0 ≤ Wn a (grid (i + 1) * grid (i + 1));  this : Wn a (grid (i + 1) * grid (i + 1)) ≤ Wn a (r ^ 2) -/ gcongr
def Rf (d : ℝ) : ℝ := rc0 + ∑ m ∈ range nr, rc m * hk (Numerics.rw m) d
lemma st_pos : 0 < st := Real.exp_pos _
lemma sc_pos : 0 < sc := Real.exp_pos _
lemma Rf_ok (hF : Facts) {r : ℝ} (hr : 0 ≤ r) : 0 < Rf (r^2) ∧ r ≤ Rf (r^2) * (1 - r * (sc * hk st (r^2)) + r * 0.003) := by
  obtain ⟨h1, h2, h3⟩ := fct% hF 2
  --> h1 : 1 ≤ Rinf;  h2 : 1 ≤ Rinf * (3e-3 - sc * hk st (rend * rend))
  --> h3 : ∀ k < sz 15, 0 ≤ Rok (rgrid k) (rgrid (k + 1))
  have g0 : ∀ k, 0 ≤ rgrid k := fun k => mul_nonneg (by norm_num) (sub_nonneg.2 (Real.one_le_exp (by positivity)))
  have p : ∀ m, 0 < Numerics.rw m := fun m => Real.exp_pos _
  have := sc_pos; have := hk_pos st_pos (r^2)
  --> this✝ : 0 < sc;  this : 0 < hk st (r ^ 2)
  suffices ∃ v u, 0 < v ∧ v ≤ Rf (r^2) ∧ u ≤ 1 - r * (sc * hk st (r^2)) + r * 0.003 ∧ r ≤ v * u by
    --> this : ∃ v u, 0 < v ∧ v ≤ Rf (r ^ 2) ∧ u ≤ 1 - r * (sc * hk st (r ^ 2)) + r * 3e-3 ∧ r ≤ v * u
    obtain ⟨v, u, a, b, c, d⟩ := this; /-> this : 0 < hk st (r ^ 2);  v u : ℝ;  a : 0 < v;  b : v ≤ Rf (r ^ 2);  c : u ≤ 1 - r * (sc * hk st (r ^ 2)) + r * 3e-3;  d : r ≤ v * u -/ exact ⟨by linarith, d.trans (mul_le_mul b c (by nlinarith) (by linarith))⟩
  rcases lt_or_ge r rend with l | l
  --> l : r < rend
  · obtain ⟨i, hi, x, y⟩ := between rgrid (r := r) (by simp [rgrid, hr]) _ l
    --> i : ℕ;  hi : i < sz 15;  x : rgrid i ≤ r;  y : r ≤ rgrid (i + 1)
    obtain ⟨a, b⟩ := le_min_iff.1 (h3 i hi)
    --> a : 0 ≤ Rlo (rgrid i * rgrid i) (rgrid (i + 1) * rgrid (i + 1)) - 1e-3
    --> b : 0 ≤ Rlo (rgrid i * rgrid i) (rgrid (i + 1) * rgrid (i + 1)) * (1 - rgrid (i + 1) * (sc * hk st (rgrid i * rgrid i)) + rgrid i * 3e-3) - rgrid (i + 1)
    have x2 : rgrid i * rgrid i ≤ r^2 := by nlinarith [g0 i]
    refine ⟨Rlo (rgrid i * rgrid i) (rgrid (i+1) * rgrid (i+1)), _, by linarith, add_le_add le_rfl (sum_le_sum fun m _ => ?_), ?_, y.trans (sub_nonneg.1 b)⟩
    --> m : ℕ;  x✝ : m ∈ range nr
    --> ⊢ rc m * hk (rw m) (if 0 ≤ rc m then rgrid (i + 1) * rgrid (i + 1) else rgrid i * rgrid i) ≤ rc m * hk (rw m) (r ^ 2)
    · split_ifs with h
      --> h : 0 ≤ rc m  ⊢ rc m * hk (rw m) (rgrid (i + 1) * rgrid (i + 1)) ≤ rc m * hk (rw m) (r ^ 2)
      exacts [mul_le_mul_of_nonneg_left (hk_anti (p m) (by nlinarith)) h, mul_le_mul_of_nonpos_left (hk_anti (p m) x2) (not_le.1 h).le]
    --> ⊢ 1 - rgrid (i + 1) * (sc * hk st (rgrid i * rgrid i)) + rgrid i * 3e-3 ≤ …
    · have := hk_anti st_pos x2; have := g0 (i+1); /-> this✝ : hk st (r ^ 2) ≤ hk st (rgrid i * rgrid i);  this : 0 ≤ rgrid (i + 1) -/ gcongr
  --> l : rend ≤ r
  · have x2 : rend * rend ≤ r^2 := by nlinarith [show 0 ≤ rend from g0 _]
    refine ⟨Rinf, r * (0.003 - sc * hk st (rend * rend)), by linarith, add_le_add le_rfl (sum_le_sum fun m _ => ?_), ?_, by nlinarith⟩
    --> m : ℕ;  x✝ : m ∈ range nr  ⊢ min (rc m) 0 * hk (rw m) (rend * rend) ≤ rc m * hk (rw m) (r ^ 2)
    · exact (mul_le_mul_of_nonpos_left (hk_anti (p m) x2) (min_le_right _ _)).trans (mul_le_mul_of_nonneg_right (min_le_left _ _) (hk_pos (p m) _).le)
    --> ⊢ r * (3e-3 - sc * hk st (rend * rend)) ≤ 1 - r * (sc * hk st (r ^ 2)) + r * 3e-3
    · linarith [mul_le_mul_of_nonneg_left (hk_anti st_pos x2) (mul_nonneg hr sc_pos.le)]

def t3 (t j : ℕ) (x y z : ℝ) : ℝ := c3 t j * Real.exp (-(iw j * sq3 (x - ux j 0) (y - ux j 1) (z - ux j 2)))
def f3 (t : ℕ) (x y z : ℝ) : ℝ := k3 t + ∑ j ∈ range npo, (t3 t j x y z - min (c3 t j) 0 * Real.exp (-13))
lemma t3_far (t j x y z) (h : z < blo j 2 ∨ bhi j 2 < z ∨ x < blo j 0 ∨ bhi j 0 < x ∨ y < blo j 1 ∨ bhi j 1 < y) : 0 ≤ t3 t j x y z - min (c3 t j) 0 * Real.exp (-13) := by
  have p : 0 < uw j := (gU j).pos
  refine sub_nonneg.2 ((mul_le_mul_of_nonpos_left (Real.exp_le_exp.2 (neg_le_neg ?_)) (min_le_right _ _)).trans (mul_le_mul_of_nonneg_right (min_le_left _ _) (Real.exp_nonneg _)))
  --> ⊢ 13 ≤ iw j * sq3 (x - ux j 0) (y - ux j 1) (z - ux j 2)
  rw [iw, one_div, le_inv_mul_iff₀' p, ← Real.mul_self_sqrt (show 0 ≤ 13 * uw j by positivity), sq3]
  --> ⊢ √(13 * uw j) * √(13 * uw j) ≤ (x - ux j 0) * (x - ux j 0) + (y - ux j 1) * (y - ux j 1) + (z - ux j 2) * (z - ux j 2)
  have k : ∀ v d, v < blo j d ∨ bhi j d < v → √(13 * uw j) * √(13 * uw j) ≤ (v - ux j d) * (v - ux j d) := fun v d h => by
    --> v : ℝ;  d : ℕ;  h : v < blo j d ∨ bhi j d < v
    --> ⊢ √(13 * uw j) * √(13 * uw j) ≤ (v - ux j d) * (v - ux j d)
    have := Real.sqrt_nonneg (13 * uw j); unfold blo bhi at h; /-> h : v < ux j d - √(13 * uw j) ∨ ux j d + √(13 * uw j) < v;  this : 0 ≤ √(13 * uw j) -/ rcases h with h | h <;> nlinarith
  have := mul_self_nonneg (x - ux j 0); have := mul_self_nonneg (y - ux j 1); have := mul_self_nonneg (z - ux j 2)
  --> this✝¹ : 0 ≤ (x - ux j 0) * (x - ux j 0);  this✝ : 0 ≤ (y - ux j 1) * (y - ux j 1)
  --> this : 0 ≤ (z - ux j 2) * (z - ux j 2)
  rcases h with h | h | h | h | h | h <;> first | linarith [k _ _ (.inl h)] | linarith [k _ _ (.inr h)]
lemma minor (c q l e m r : ℝ) (hl : |l| ≤ m) (e0 : 0 ≤ e) (he : e ≤ r) :
    c * Real.exp (-q) * (if 0 ≤ c then 1 - r else Real.exp m - m) - c * Real.exp (-q) * l ≤ c * Real.exp (-(q + (l + e))) := by
  rw [neg_add, Real.exp_add, ← mul_assoc, ← mul_sub]; split_ifs with h
  --> h : 0 ≤ c  ⊢ c * Real.exp (-q) * (1 - r - l) ≤ c * Real.exp (-q) * Real.exp (-(l + e))
  · exact mul_le_mul_of_nonneg_left (by linarith [Real.add_one_le_exp (-(l+e))]) (by positivity)
  --> h : ¬0 ≤ c  ⊢ c * Real.exp (-q) * (Real.exp m - m - l) ≤ c * Real.exp (-q) * Real.exp (-(l + e))
  refine mul_le_mul_of_nonpos_left ((Real.exp_le_exp.2 (show _ ≤ -l by linarith)).trans ?_) (mul_nonpos_of_nonpos_of_nonneg (not_le.1 h).le (Real.exp_nonneg _))
  --> ⊢ Real.exp (-l) ≤ Real.exp m - m - l
  have k : ∀ u, 0 ≤ u → u ≤ m → Real.exp u - u ≤ Real.exp m - m := fun u a b => by
    --> u : ℝ;  a : 0 ≤ u;  b : u ≤ m  ⊢ Real.exp u - u ≤ Real.exp m - m
    have := Real.exp_add u (m-u); rw [add_sub_cancel] at this
    --> this : Real.exp m = Real.exp u * Real.exp (m - u)
    nlinarith [Real.one_le_exp a, Real.add_one_le_exp (m-u)]
  rw [abs_le] at hl; rcases le_total l 0 with a | a
  --> hl : -m ≤ l ∧ l ≤ m;  a : l ≤ 0
  · linarith [k (-l) (by linarith) (by linarith)]
  --> hl : -m ≤ l ∧ l ≤ m;  a : 0 ≤ l
  · have := Real.self_le_sinh_iff.2 a; rw [Real.sinh_eq] at this; /-> this : l ≤ (Real.exp l - Real.exp (-l)) / 2 -/ linarith [k l a hl.2]
lemma cell_ok (t x y z h a b c) (ha : |a - x| ≤ h) (hb : |b - y| ≤ h) (hc : |c - z| ≤ h) : cell t x y z h ≤ f3 t a b c := by
  let far (j : ℕ) : ℕ := if z + h < blo j 2 ∨ bhi j 2 < z - h ∨ x + h < blo j 0 ∨ bhi j 0 < x - h ∨ y + h < blo j 1 ∨ bhi j 1 < y - h then 1 else 0
  let e (j : ℕ) : ℝ := if far j = 1 then 0 else t3 t j x y z
  let m (j : ℕ) : ℝ := 2 * h * iw j * (|x - ux j 0| + |y - ux j 1| + |z - ux j 2|)
  let g (v : ℝ) (d : ℕ) := ∑ j ∈ range npo, if far j = 1 then 0 else e j * iw j * (v - ux j d)
  show k3 t + (∑ j ∈ range npo, if far j = 1 then 0 else e j * if 0 ≤ c3 t j then 1 - 3 * h * h * iw j else Real.exp (m j) - m j) - 2 * h * (|g x 0| + |g y 1| + |g z 2|) ≤ _
  --> ⊢ (k3 t + ∑ j ∈ range npo, if far j = 1 then 0 else e j * if 0 ≤ c3 t j then 1 - 3 * h * h * iw j else Real.exp (m j) - m j) - 2 * h * (|g x 0| + |g y 1| + |g z 2|) ≤ f3 t a b c
  have k : ∀ u v w : ℝ, |2 * ((a-x) * u + (b-y) * v + (c-z) * w)| ≤ 2 * h * (|u| + |v| + |w|) := fun u v w => by
    --> u v w : ℝ  ⊢ |2 * ((a - x) * u + (b - y) * v + (c - z) * w)| ≤ 2 * h * (|u| + |v| + |w|)
    rw [abs_mul, abs_two, mul_assoc, mul_add h, mul_add h]; gcongr; refine (abs_add_three _ _ _).trans ?_; simp only [abs_mul]; /-> ⊢ |a - x| * |u| + |b - y| * |v| + |c - z| * |w| ≤ h * |u| + h * |v| + h * |w| -/ gcongr
  refine (sub_le_sub_left ((le_abs_self _).trans (k _ _ _)) _).trans ?_
  --> ⊢ … - 2 * ((a - x) * g x 0 + (b - y) * g y 1 + (c - z) * g z 2) ≤ f3 t a b c
  rw [add_sub_assoc]; refine add_le_add le_rfl ?_
  --> ⊢ (∑ j ∈ range npo, …) - … ≤ ∑ j ∈ range npo, (t3 t j a b c - min (c3 t j) 0 * Real.exp (-13))
  simp only [g, mul_sum, ← sum_add_distrib, ← sum_sub_distrib]; refine sum_le_sum fun j _ => ?_
  --> j : ℕ;  x✝ : j ∈ range npo
  --> ⊢ (if far j = 1 then 0 else …) - 2 * ((((a - x) * if far j = 1 then 0 else e j * iw j * (x - ux j 0)) + (b - y) * if far j = 1 then 0 else e j * iw j * (y - ux j 1)) + (c - z) * if far j = 1 then 0 else e j * iw j * (z - ux j 2)) ≤ t3 t j a b c - min (c3 t j) 0 * Real.exp (-13)
  rw [abs_le] at ha hb hc
  --> ha : -h ≤ a - x ∧ a - x ≤ h;  hb : -h ≤ b - y ∧ b - y ≤ h;  hc : -h ≤ c - z ∧ c - z ≤ h
  by_cases f : far j = 1
  --> f : far j = 1
  · simp only [f, if_true]; refine le_of_eq_of_le (by simp) (t3_far _ _ _ _ _ ?_)
    --> ⊢ c < blo j 2 ∨ bhi j 2 < c ∨ a < blo j 0 ∨ bhi j 0 < a ∨ b < blo j 1 ∨ bhi j 1 < b
    by_contra! n; refine absurd ((if_neg ?_).symm.trans f) zero_ne_one
    --> n : blo j 2 ≤ c ∧ c ≤ bhi j 2 ∧ blo j 0 ≤ a ∧ a ≤ bhi j 0 ∧ blo j 1 ≤ b ∧ b ≤ bhi j 1
    --> ⊢ ¬(z + h < blo j 2 ∨ bhi j 2 < z - h ∨ x + h < blo j 0 ∨ bhi j 0 < x - h ∨ y + h < blo j 1 ∨ bhi j 1 < y - h)
    push Not; /-> ⊢ blo j 2 ≤ z + h ∧ z - h ≤ bhi j 2 ∧ blo j 0 ≤ x + h ∧ x - h ≤ bhi j 0 ∧ blo j 1 ≤ y + h ∧ y - h ≤ bhi j 1 -/ refine ⟨?_, ?_, ?_, ?_, ?_, ?_⟩ <;> linarith
  --> f : ¬far j = 1
  have p : 0 < iw j := one_div_pos.2 (gU j).pos
  simp only [e, f, if_false, t3]
  refine le_trans ?_ ((le_sub_self_iff _).2 (mul_nonpos_of_nonpos_of_nonneg (min_le_right _ _) (Real.exp_nonneg _)))
  refine le_of_eq_of_le ?_ ((minor (c3 t j) (iw j * sq3 (x - ux j 0) (y - ux j 1) (z - ux j 2)) (iw j * (2 * ((a-x) * (x - ux j 0) + (b-y) * (y - ux j 1) + (c-z) * (z - ux j 2))))
    (iw j * ((a-x)^2 + (b-y)^2 + (c-z)^2)) (m j) (3 * h * h * iw j) ?_ (by positivity) ?_).trans_eq (by simp only [sq3]; congr 2; /-> ⊢ -(iw j * ((x - ux j 0) * (x - ux j 0) + (y - ux j 1) * (y - ux j 1) + (z - ux j 2) * (z - ux j 2)) + (iw j * (2 * ((a - x) * (x - ux j 0) + (b - y) * (y - ux j 1) + (c - z) * (z - ux j 2))) + iw j * ((a - x) ^ 2 + (b - y) ^ 2 + (c - z) ^ 2))) = -(iw j * ((a - ux j 0) * (a - ux j 0) + (b - ux j 1) * (b - ux j 1) + (c - ux j 2) * (c - ux j 2))) -/ ring))
  · ring
  --> ⊢ |iw j * (2 * ((a - x) * (x - ux j 0) + (b - y) * (y - ux j 1) + (c - z) * (z - ux j 2)))| ≤ m j
  · rw [abs_mul, abs_of_pos p]; /-> ⊢ iw j * |2 * ((a - x) * (x - ux j 0) + (b - y) * (y - ux j 1) + (c - z) * (z - ux j 2))| ≤ m j -/ exact (mul_le_mul_of_nonneg_left (k _ _ _) p.le).trans_eq (by simp only [m]; /-> ⊢ iw j * (2 * h * (|x - ux j 0| + |y - ux j 1| + |z - ux j 2|)) = 2 * h * iw j * (|x - ux j 0| + |y - ux j 1| + |z - ux j 2|) -/ ring)
  --> ⊢ iw j * ((a - x) ^ 2 + (b - y) ^ 2 + (c - z) ^ 2) ≤ 3 * h * h * iw j
  · rw [mul_comm]; gcongr; /-> ⊢ (a - x) ^ 2 + (b - y) ^ 2 + (c - z) ^ 2 ≤ 3 * h * h -/ linarith [sq_le_sq' ha.1 ha.2, sq_le_sq' hb.1 hb.2, sq_le_sq' hc.1 hc.2]
lemma bad_ok (t a b c k) : ∀ x y z h, |a - x| ≤ h → |b - y| ≤ h → |c - z| ≤ h → bad k t x y z h = 0 → 0 ≤ f3 t a b c := by
  induction k with
  --> ⊢ ∀ (x y z h : ℝ), |a - x| ≤ h → |b - y| ≤ h → |c - z| ≤ h → bad 0 t x y z h = 0 → 0 ≤ f3 t a b c
  | zero => intro x y z h _ _ _ e; rw [bad] at e; /-> x y z h : ℝ;  a✝² : |a - x| ≤ h;  a✝¹ : |b - y| ≤ h;  a✝ : |c - z| ≤ h;  e : (if 0 = 0 then 1 else if 0 ≤ cell t x y z h then 0 else ∑ i ∈ range 8, bad (0 - 1) t (x + sgn i * (h / 2)) (y + sgn (i / 2) * (h / 2)) (z + sgn (i / 4) * (h / 2)) (h / 2)) = 0 -/ simp at e
  | succ k ih =>
    --> ih : ∀ (x y z h : ℝ), |a - x| ≤ h → |b - y| ≤ h → |c - z| ≤ h → bad k t x y z h = 0 → 0 ≤ f3 t a b c
    --> ⊢ ∀ (x y z h : ℝ), |a - x| ≤ h → |b - y| ≤ h → |c - z| ≤ h → bad (k + 1) t x y z h = 0 → 0 ≤ f3 t a b c
    intro x y z h ha hb hc e; rw [bad, if_neg (by omega)] at e; split_ifs at e with l
    --> x y z h : ℝ;  ha : |a - x| ≤ h;  hb : |b - y| ≤ h;  hc : |c - z| ≤ h;  l : 0 ≤ cell t x y z h
    --> e : 0 = 0
    · exact l.trans (cell_ok _ _ _ _ _ _ _ _ ha hb hc)
    --> x y z h : ℝ;  ha : |a - x| ≤ h;  hb : |b - y| ≤ h;  hc : |c - z| ≤ h;  l : ¬0 ≤ cell t x y z h
    --> e : ∑ i ∈ range 8, bad (k + 1 - 1) t (x + sgn i * (h / 2)) (y + sgn (i / 2) * (h / 2)) (z + sgn (i / 4) * (h / 2)) (h / 2) = 0
    have s : ∀ a x : ℝ, |a - x| ≤ h → ∃ i < 2, ∀ j, j % 2 = i → |a - (x + sgn j * (h / 2))| ≤ h / 2 := fun a x k => by
      --> ih : ∀ (x y z h : ℝ), |a✝ - x| ≤ h → |b - y| ≤ h → |c - z| ≤ h → bad k✝ t x y z h = 0 → 0 ≤ f3 t a✝ b c
      --> ha : |a✝ - x✝| ≤ h;  l : ¬0 ≤ cell t x✝ y z h
      --> e : ∑ i ∈ range 8, bad (k✝ + 1 - 1) t (x✝ + sgn i * (h / 2)) (y + sgn (i / 2) * (h / 2)) (z + sgn (i / 4) * (h / 2)) (h / 2) = 0
      --> k : |a - x| ≤ h  ⊢ ∃ i < 2, ∀ (j : ℕ), j % 2 = i → |a - (x + sgn j * (h / 2))| ≤ h / 2
      rw [abs_le] at k; rcases le_total x a with l | l
      --> k : -h ≤ a - x ∧ a - x ≤ h;  l : x ≤ a
      · exact ⟨0, by omega, fun j e => by rw [sgn, if_pos e, abs_le]; /-> j : ℕ;  e : j % 2 = 0  ⊢ -(h / 2) ≤ a - (x + 1 * (h / 2)) ∧ a - (x + 1 * (h / 2)) ≤ h / 2 -/ constructor <;> linarith⟩
      --> k : -h ≤ a - x ∧ a - x ≤ h;  l : a ≤ x
      · exact ⟨1, by omega, fun j e => by rw [sgn, if_neg (by omega), abs_le]; /-> j : ℕ;  e : j % 2 = 1  ⊢ -(h / 2) ≤ a - (x + -1 * (h / 2)) ∧ a - (x + -1 * (h / 2)) ≤ h / 2 -/ constructor <;> linarith⟩
    obtain ⟨u, _, p⟩ := s _ _ ha; obtain ⟨v, _, q⟩ := s _ _ hb; obtain ⟨w, _, r⟩ := s _ _ hc
    --> u : ℕ;  left✝² : u < 2;  p : ∀ (j : ℕ), j % 2 = u → |a - (x + sgn j * (h / 2))| ≤ h / 2;  v : ℕ
    --> left✝¹ : v < 2;  q : ∀ (j : ℕ), j % 2 = v → |b - (y + sgn j * (h / 2))| ≤ h / 2;  w : ℕ
    --> left✝ : w < 2;  r : ∀ (j : ℕ), j % 2 = w → |c - (z + sgn j * (h / 2))| ≤ h / 2
    exact ih _ _ _ _ (p _ (by omega)) (q _ (by omega)) (r _ (by omega)) (sum_eq_zero_iff.1 e (u + 2*v + 4*w) (mem_range.2 (by omega)))
lemma um_ok (hF : Facts) {m} (hm : m < nu) : uc (um m) = uc m ∧ uw (um m) = uw m ∧ ux (um m) 0 = ux m 0 ∧ ux (um m) 1 = ux m 1 ∧ ux (um m) 2 = -ux m 2 := by
  obtain ⟨l, -, ⟨x, y⟩ | ⟨x, y, z⟩⟩ := (fct% hF 18) m hm
  --> l : um m < nu;  x : m < nw;  y : um m = m
  · simp [y, ux, x, nuc]
  --> l : um m < nu;  x : nw ≤ m;  y : nw ≤ um m
  --> z : uq (um m) = uq m ∧ up (um m) 0 = up m 0 ∧ up (um m) 1 = up m 1 ∧ up (um m) 2 = -up m 2
  · simp [uc, uw, ux, x, y, z, l, hm, not_lt.2 x, not_lt.2 y]
lemma f3_mir (hF : Facts) (t x y z) : f3 t x y z = f3 t x y |z| := by
  rcases abs_choice z with h | h <;> rw [h]
  --> h : |z| = -z  ⊢ f3 t x y z = f3 t x y (-z)
  have U := fun m h => (fct% hF 19) m (mem_range.1 h)
  --> U : ∀ m ∈ range npo, vm m < npo ∧ vm (vm m) = m ∧ pw (vm m) = pw m ∧ (m < nu ∧ vm m = um m ∨ nu ≤ m ∧ nu ≤ vm m ∧ ul (vm m) = ul m ∧ up (vm m) 0 = up m 0 ∧ up (vm m) 1 = up m 1 ∧ up (vm m) 2 = -up m 2)
  refine congrArg (k3 t + ·) (sum_nbij' vm vm (fun m h => mem_range.2 (U m h).1) (fun m h => mem_range.2 (U m h).1) (fun m h => (U m h).2.1) (fun m h => (U m h).2.1) fun m h => ?_)
  --> m : ℕ;  h : m ∈ range npo
  --> ⊢ t3 t m x y z - min (c3 t m) 0 * Real.exp (-13) = t3 t (vm m) x y (-z) - min (c3 t (vm m)) 0 * Real.exp (-13)
  have : c3 t (vm m) = c3 t m ∧ uw (vm m) = uw m ∧ ux (vm m) 0 = ux m 0 ∧ ux (vm m) 1 = ux m 1 ∧ ux (vm m) 2 = -ux m 2 := by
    obtain ⟨-, -, p, ⟨a, b⟩ | ⟨a, b, c⟩⟩ := U m h
    --> p : pw (vm m) = pw m;  a : m < nu;  b : vm m = um m
    · rw [b] at p ⊢; /-> p : pw (um m) = pw m  ⊢ c3 t (um m) = c3 t m ∧ uw (um m) = uw m ∧ ux (um m) 0 = ux m 0 ∧ ux (um m) 1 = ux m 1 ∧ ux (um m) 2 = -ux m 2 -/ simp [c3, p, um_ok hF a, a, ((fct% hF 18) m a).1]
    --> p : pw (vm m) = pw m;  a : nu ≤ m;  b : nu ≤ vm m
    --> c : ul (vm m) = ul m ∧ up (vm m) 0 = up m 0 ∧ up (vm m) 1 = up m 1 ∧ up (vm m) 2 = -up m 2
    · simp [c3, p, uw, ux, c, not_lt.2 a, not_lt.2 b, show ¬ m < nw by unfold nu at a; omega, show ¬ vm m < nw by unfold nu at b; /-> b : nw + nc ≤ vm m -/ omega]
  simp only [t3, iw, this, sq3]; congr 5; /-> ⊢ (x - ux m 0) * (x - ux m 0) + (y - ux m 1) * (y - ux m 1) + (z - ux m 2) * (z - ux m 2) = (x - ux m 0) * (x - ux m 0) + (y - ux m 1) * (y - ux m 1) + (-z - -ux m 2) * (-z - -ux m 2) -/ ring
lemma ok3 (hF : Facts) {t} (ht : t < 2) (x : Space) : 0 ≤ (if t = 0 then 0.13 else eta) +
    ∑ j ∈ range npo, (if t = 0 then pw j * pw j + (if j < nu then uc j else 0) else -(pw j * pw j * uw j)) * (gU j).f.1 x := by
  obtain ⟨h1, h2⟩ := fct% hF 3
  --> h1 : ∀ t < 2, 0 ≤ k3 t ∧ bad (sz 16) t 0 0 128 128 = 0
  --> h2 : ∀ j < npo, ∀ d < 3, -128 ≤ blo j d ∧ bhi j d ≤ 128
  have : 0 ≤ f3 t (x 0) (x 1) (x 2) := by
    rw [f3_mir hF]; have z0 := abs_nonneg (x 2); generalize |x 2| = z at z0 ⊢
    --> z : ℝ;  z0 : 0 ≤ z  ⊢ 0 ≤ f3 t (x.ofLp 0) (x.ofLp 1) z
    by_cases h : |x 0 - 0| ≤ 128 ∧ |x 1 - 0| ≤ 128 ∧ |z - 128| ≤ 128
    --> h : |x.ofLp 0 - 0| ≤ 128 ∧ |x.ofLp 1 - 0| ≤ 128 ∧ |z - 128| ≤ 128
    · exact bad_ok _ _ _ _ _ _ _ _ _ h.1 h.2.1 h.2.2 (h1 t ht).2
    --> h : ¬(|x.ofLp 0 - 0| ≤ 128 ∧ |x.ofLp 1 - 0| ≤ 128 ∧ |z - 128| ≤ 128)
    refine add_nonneg (h1 t ht).1 (sum_nonneg fun j hj => t3_far _ _ _ _ _ ?_)
    --> j : ℕ;  hj : j ∈ range npo
    --> ⊢ z < blo j 2 ∨ bhi j 2 < z ∨ x.ofLp 0 < blo j 0 ∨ bhi j 0 < x.ofLp 0 ∨ x.ofLp 1 < blo j 1 ∨ bhi j 1 < x.ofLp 1
    have k := h2 j (mem_range.1 hj); have a := k 0 (by omega); have b := k 1 (by omega); have c := k 2 (by omega)
    --> k : ∀ d < 3, -128 ≤ blo j d ∧ bhi j d ≤ 128;  a : -128 ≤ blo j 0 ∧ bhi j 0 ≤ 128
    --> b : -128 ≤ blo j 1 ∧ bhi j 1 ≤ 128;  c : -128 ≤ blo j 2 ∧ bhi j 2 ≤ 128
    contrapose! h; simp only [abs_le]; /-> h : blo j 2 ≤ z ∧ z ≤ bhi j 2 ∧ blo j 0 ≤ x.ofLp 0 ∧ x.ofLp 0 ≤ bhi j 0 ∧ blo j 1 ≤ x.ofLp 1 ∧ x.ofLp 1 ≤ bhi j 1  ⊢ (-128 ≤ x.ofLp 0 - 0 ∧ x.ofLp 0 - 0 ≤ 128) ∧ (-128 ≤ x.ofLp 1 - 0 ∧ x.ofLp 1 - 0 ≤ 128) ∧ -128 ≤ z - 128 ∧ z - 128 ≤ 128 -/ refine ⟨⟨?_, ?_⟩, ⟨?_, ?_⟩, ?_, ?_⟩ <;> linarith
  refine this.trans_eq ?_; rw [f3, k3, sum_sub_distrib, add_add_sub_cancel]; congr 1; refine sum_congr rfl fun j _ => ?_
  --> j : ℕ;  x✝ : j ∈ range npo  ⊢ t3 t j (x.ofLp 0) (x.ofLp 1) (x.ofLp 2) = …
  rw [t3, c3, Ga.ap, hk_zero _ (qd _ _), mul_assoc]; congr 4; simp only [iw, qd3, sq3, gU]; /-> ⊢ 1 / uw j * ((x.ofLp 0 - ux j 0) * (x.ofLp 0 - ux j 0) + (x.ofLp 1 - ux j 1) * (x.ofLp 1 - ux j 1) + (x.ofLp 2 - ux j 2) * (x.ofLp 2 - ux j 2)) = ((x.ofLp 0 - ux j 0) ^ 2 + (x.ofLp 1 - ux j 1) ^ 2 + (x.ofLp 2 - ux j 2) ^ 2) / uw j -/ ring

def sv : Space := (1.5 : ℝ) • ev 1
def Uf : Orb := lc nu uc fun m => (gU m).f
lemma Uf_wt : Wt Uf.1 := (sd Uf).tem.wt
def UF : BF Orb := (wf (E := Space) Uf.1 Uf_wt).compl₁₂ inc inc
lemma hUF (f g) : HI (fun x => Uf.1 x * (f.1 x * g.1 x)) (UF f g) := ((sd Uf).mul ((sd f).mul (sd g))).hi
def kF (s : ℕ) : BF Orb := (0.999952 : ℝ) • Tk + UF + lam s • jp ∘ₗ Aop sv + (-0.15 - eps s) • jp
lemma kF_ap (s f g) : kF s f g = 0.999952 * Tk f g + UF f g + lam s * jp (Aop sv f) g + (-0.15 - eps s) * jp f g := rfl
lemma kF_symm (s f g) : kF s f g = kF s g f := by
  rw [kF_ap, kF_ap, TkS.symm, Aop_adj, jpS.symm f, jpS.symm f, show UF f g = UF g f from wf_symm _ Uf_wt _ _]
lemma crude (hF : Facts) {s} (hs : s < 2) (e : Orb) : mu s * (Tk e e + jp e e / 10) ≤ kF s e e + ∑ j ∈ range npo, (pw j * jp (gU j).f e) * (pw j * jp (gU j).f e) := by
  have a := ((((hjp e e).cm 0.13).add (hUF e e)).add (HI.sum (range npo) fun j => ((sd (gU j).f).mul ((sd e).mul (sd e))).hi.cm (pw j * pw j))).nn fun x => by
    --> x : Space
    --> ⊢ 0 ≤ 0.13 * (↑e x * ↑e x) + ↑Uf x * (↑e x * ↑e x) + ∑ i ∈ range npo, pw i * pw i * (↑(gU i).f x * (↑e x * ↑e x))
    refine (mul_nonneg (ok3 hF two_pos x) (mul_self_nonneg (e.1 x))).trans_eq ?_
    --> ⊢ ((if 0 = 0 then 0.13 else eta) + ∑ j ∈ range npo, (if 0 = 0 then pw j * pw j + if j < nu then uc j else 0 else -(pw j * pw j * uw j)) * ↑(gU j).f x) * (↑e x * ↑e x) = …
    have : ∑ j ∈ range npo, (if j < nu then uc j else 0) * (gU j).f.1 x = Uf.1 x := by
      rw [Uf, lc_ap, npo, sum_range_add]; /-> ⊢ ∑ x_1 ∈ range nu, (if x_1 < nu then uc x_1 else 0) * ↑(gU x_1).f x + ∑ x_1 ∈ range ne, (if nu + x_1 < nu then uc (nu + x_1) else 0) * ↑(gU (nu + x_1)).f x = ∑ i ∈ range nu, uc i * ↑(gU i).f x -/ simp +contextual [sum_ite_of_true]
    simp only [if_true, add_mul _ _ ((gU _).f.1 x), sum_add_distrib, this, ← mul_assoc, ← sum_mul]; /-> ⊢ (0.13 + (∑ x_1 ∈ range npo, pw x_1 * pw x_1 * ↑(gU x_1).f x + ↑Uf x)) * ↑e x * ↑e x = 0.13 * ↑e x * ↑e x + ↑Uf x * ↑e x * ↑e x + (∑ i ∈ range npo, pw i * pw i * ↑(gU i).f x) * ↑e x * ↑e x -/ ring
  --> a : 0 ≤ 0.13 * (jp e) e + (UF e) e + ∑ i ∈ range npo, pw i * pw i * ∫ (x : Space), ↑(gU i).f x * (↑e x * ↑e x)
  have b := (HI.sum (range npo) fun j => ((HI.sum univ fun k => ((sd (gU j).f).mul ((dec (dv (ev k) e)).mul (dec (dv (ev k) e)))).hi).cm ((gU j).w / 2)).cm (pw j * pw j)).le ((hTk e e).cm eta) fun x => by
    --> x : Space
    --> ⊢ ∑ i ∈ range npo, pw i * pw i * ((gU i).w / 2 * ∑ i_1, ↑(gU i).f x * (↑((dv (ev i_1)) e) x * ↑((dv (ev i_1)) e) x)) ≤ eta * (1 / 2 * ∑ k, ↑((dv (ev k)) e) x * ↑((dv (ev k)) e) x)
    have := ok3 hF one_lt_two x; simp only [one_ne_zero, if_false, neg_mul, sum_neg_distrib, le_add_neg_iff_add_le, zero_add] at this
    --> this : ∑ x_1 ∈ range npo, pw x_1 * pw x_1 * uw x_1 * ↑(gU x_1).f x ≤ eta
    refine le_of_eq_of_le ?_ (mul_le_mul_of_nonneg_right this (by simp only [← sq]; /-> ⊢ 0 ≤ 1 / 2 * ∑ x_1, ↑((dv (ev x_1)) e) x ^ 2 -/ positivity))
    --> ⊢ … = (∑ x_1 ∈ range npo, pw x_1 * pw x_1 * uw x_1 * ↑(gU x_1).f x) * …
    rw [sum_mul]; refine sum_congr rfl fun j _ => ?_; rw [← mul_sum, show (gU j).w = uw j from rfl]; /-> j : ℕ;  x✝ : j ∈ range npo  ⊢ pw j * pw j * (uw j / 2 * (↑(gU j).f x * ∑ i, ↑((dv (ev i)) e) x * ↑((dv (ev i)) e) x)) = pw j * pw j * uw j * ↑(gU j).f x * … -/ ring
  --> b : ∑ i ∈ range npo, pw i * pw i * ((gU i).w / 2 * ∑ i_1, ∫ (x : Space), ↑(gU i).f x * (↑((dv (ev i_1)) e) x * ↑((dv (ev i_1)) e) x)) ≤ eta * (Tk e) e
  have c := sum_le_sum (s := range npo) fun j _ => mul_le_mul_of_nonneg_left (poinc (gU j) e) (mul_self_nonneg (pw j))
  --> c : ∑ i ∈ range npo, pw i * pw i * ∫ (x : Space), ↑(gU i).f x * (↑e x * ↑e x) ≤ ∑ i ∈ range npo, pw i * pw i * ((jp (gU i).f) e ^ 2 + (gU i).w / 2 * ∑ k, ∫ (x : Space), ↑(gU i).f x * (↑((dv (ev k)) e) x * ↑((dv (ev k)) e) x))
  simp only [mul_add, sum_add_distrib, sq, mul_mul_mul_comm (pw _) (pw _) (jp _ _)] at c
  --> c : … ≤ ∑ x ∈ range npo, pw x * (jp (gU x).f) e * (pw x * (jp (gU x).f) e) + ∑ x ∈ range npo, pw x * pw x * ((gU x).w / 2 * ∑ k, ∫ (x_1 : Space), ↑(gU x).f x_1 * (↑((dv (ev k)) e) x_1 * ↑((dv (ev k)) e) x_1))
  obtain ⟨m1, m2, m3, m4, m5, m6⟩ := fct% hF 7
  --> m1 : mu 0 ≤ 0.4;  m2 : eta ≤ 0.5;  m3 : eps 0 + mu 0 / 10 ≤ -0.73;  m4 : 0 ≤ cs 1 2
  --> m5 : mu 1 + eta + 0.495 * cs 1 2 ≤ 0.999952;  m6 : eps 1 + mu 1 / 10 + 0.44 * (1 - cs 1 2) ^ 2 ≤ -6e-2
  have t := TkS.pos e; have j := jpS.pos e; rw [kF_ap]
  --> t : 0 ≤ (Tk e) e;  j : 0 ≤ (jp e) e
  --> ⊢ mu s * ((Tk e) e + (jp e) e / 10) ≤ 0.999952 * (Tk e) e + (UF e) e + lam s * (jp ((Aop sv) e)) e + (-0.15 - eps s) * (jp e) e + …
  interval_cases s
  --> hs : 0 < 2
  --> ⊢ mu 0 * ((Tk e) e + (jp e) e / 10) ≤ 0.999952 * (Tk e) e + (UF e) e + lam 0 * (jp ((Aop sv) e)) e + (-0.15 - eps 0) * (jp e) e + …
  · rw [show lam 0 = -0.45 from rfl]
    --> ⊢ mu 0 * ((Tk e) e + (jp e) e / 10) ≤ 0.999952 * (Tk e) e + (UF e) e + -0.45 * (jp ((Aop sv) e)) e + (-0.15 - eps 0) * (jp e) e + …
    linarith [Aop_le sv e, mul_le_mul_of_nonneg_right m1 t, mul_le_mul_of_nonneg_right m2 t, mul_le_mul_of_nonneg_right m3 j]
  --> hs : 1 < 2
  --> ⊢ mu 1 * ((Tk e) e + (jp e) e / 10) ≤ 0.999952 * (Tk e) e + (UF e) e + lam 1 * (jp ((Aop sv) e)) e + (-0.15 - eps 1) * (jp e) e + …
  · have g := Aop_ge ((0.75 : ℝ) • ev 1) e m4
    --> g : (1 - 2 * (1 - cs 1 2) ^ 2) * (jp e) e - 2 * cs 1 2 * (ip ((dv (0.75 • ev 1)) e)) ((dv (0.75 • ev 1)) e) ≤ (jp ((Aop (0.75 • ev 1 + 0.75 • ev 1)) e)) e
    rw [show (0.75 : ℝ) • ev 1 + (0.75 : ℝ) • ev 1 = sv by rw [sv]; module, show dv ((0.75 : ℝ) • ev 1) e = (0.75 : ℝ) • dv (ev 1) e by ext; simp [dv_ap]] at g
    --> g : … - 2 * cs 1 2 * (ip (0.75 • (dv (ev 1)) e)) (0.75 • (dv (ev 1)) e) ≤ (jp ((Aop sv) e)) e
    simp only [map_smul, LinearMap.smul_apply, smul_eq_mul] at g
    --> g : … - 2 * cs 1 2 * (0.75 * (0.75 * (ip ((dv (ev 1)) e)) ((dv (ev 1)) e))) ≤ (jp ((Aop sv) e)) e
    have : ip (dv (ev 1) e) (dv (ev 1) e) ≤ 2 * Tk e e := by rw [Tk_ap, Fin.sum_univ_three]; /-> ⊢ … ≤ 2 * (1 / 2 * ((ip ((dv (ev 0)) e)) ((dv (ev 0)) e) + (ip ((dv (ev 1)) e)) ((dv (ev 1)) e) + (ip ((dv (ev 2)) e)) ((dv (ev 2)) e))) -/ linarith [ipS.pos (dv (ev 0) e), ipS.pos (dv (ev 2) e)]
    rw [show lam 1 = 0.22 from rfl]
    --> ⊢ mu 1 * ((Tk e) e + (jp e) e / 10) ≤ 0.999952 * (Tk e) e + (UF e) e + 0.22 * (jp ((Aop sv) e)) e + (-0.15 - eps 1) * (jp e) e + …
    linarith [mul_le_mul_of_nonneg_right this m4, mul_le_mul_of_nonneg_right m5 t, mul_le_mul_of_nonneg_right m6 j]

lemma S_eq (i j) : jp (G i) (G j) = S i j := Ga.jp _ _
lemma T_eq (i j) : Tk (G i) (G j) = T i j := Ga.Tk _ _
lemma AG (g : Ga) : Aop sv g.f = (1/2 : ℝ) • ((g.sh (-1.5)).f + (g.sh 1.5).f) := by
  have := g.shf (-1.5); rw [neg_smul, neg_neg] at this; rw [← this, ← g.shf]; /-> this : (shf (-(1.5 • ev 1))) g.f = (g.sh 1.5).f  ⊢ (Aop sv) g.f = (1 / 2) • ((shf (1.5 • ev 1)) g.f + (shf (-(1.5 • ev 1))) g.f) -/ rfl
lemma SH_eq (y z i j) : jp ((gG i).sh y).f ((gG j).sh z).f = SH (y - z) i j := by
  rw [Ga.jp, Ga.ov, SH, ds]; congr 2 <;> simp [Ga.sh, gG, dl]; /-> ⊢ gx i 1 + y - (gx j 1 + z) = gx i 1 + (y - z) - gx j 1 -/ ring
lemma G_sh (i) : G i = ((gG i).sh 0).f := by simp [Ga.sh, G]
lemma SA1 (i j) : jp (Aop sv (G i)) (G j) = SA 1 i j := by rw [G_sh j, G, AG]; simp [SH_eq, SA]; /-> ⊢ 2⁻¹ * SH (-1.5) i j + 2⁻¹ * SH 1.5 i j = (SH 1.5 i j + SH (-1.5) i j) / 2 -/ ring
lemma SA2 (i j) : jp (Aop sv (G i)) (Aop sv (G j)) = SA 2 i j := by rw [G, G, AG, AG]; norm_num [SH_eq, SA]; /-> ⊢ 1 / 2 * (1 / 2 * SH 0 i j + 1 / 2 * SH (-3) i j) + 1 / 2 * (1 / 2 * SH 3 i j + 1 / 2 * SH 0 i j) = (SH 3 i j + 2 * SH 0 i j + SH (-3) i j) / 4 -/ ring
def gA (b m : ℕ) : Ga := if b < n then (gU m).mul (gG b) else if b < n + n then (gG (b - n)).sh (sgn m * 1.5) else if b < n + n + nz then gG (b - (n+n)) else gU (b - (n + n + nz))
lemma gA_w (b m) : (gA b m).w = aw b m := by unfold gA aw; /-> ⊢ (if b < n then (gU m).mul (gG b) else if b < n + n then (gG (b - n)).sh (sgn m * 1.5) else if b < n + n + nz then gG (b - (n + n)) else gU (b - (n + n + nz))).w = if b < n then uw m * gw b / (uw m + gw b) else if b < n + n then gw (b - n) else if b < n + n + nz then gw (b - (n + n)) else uw (b - (n + n + nz)) -/ split_ifs <;> rfl
lemma gA_c (b m) : (gA b m).c = ax b m := by unfold gA ax; /-> ⊢ (if b < n then (gU m).mul (gG b) else if b < n + n then (gG (b - n)).sh (sgn m * 1.5) else if b < n + n + nz then gG (b - (n + n)) else gU (b - (n + n + nz))).c = fun d => if b < n then (gw b * ux m d + uw m * gx b d) / (uw m + gw b) else if b < n + n then gx (b - n) d + dl d 1 * (sgn m * 1.5) else if b < n + n + nz then gx (b - (n + n)) d else ux (b - (n + n + nz)) d -/ split_ifs <;> rfl
def fb (b : ℕ) : Orb := lc (an b) (ac b) fun m => (gA b m).f
lemma OB_eq (b i) : jp (fb b) (G i) = OB b i := by simp only [fb, lc_l, G, Ga.jp, Ga.ov, gA_w, gA_c]; /-> ⊢ ∑ x ∈ range (an b), ac b x * hk (aw b x + (gG i).w) (ds (ax b x) (gG i).c) = OB b i -/ rfl
lemma fb0 {i} (h : i < n) (e) : jp (fb i) e = UF (G i) e := (hjp _ _).un (hUF _ _) fun x => by
  --> ⊢ ↑(fb i) x * ↑e x = ↑Uf x * (↑(G i) x * ↑e x)
  rw [← mul_assoc]; congr 1; simp only [fb, Uf, lc_ap, an, ac, gA, h, if_true, sum_mul, mul_assoc, G, Ga.mul_ap]; /-> ⊢ ∑ x_1 ∈ range nu, uc x_1 * (hk (uw x_1 + gw i) (sq3 (ux x_1 0 - gx i 0) (ux x_1 1 - gx i 1) (ux x_1 2 - gx i 2)) * ↑((gU x_1).mul (gG i)).f x) = ∑ x_1 ∈ range nu, uc x_1 * ((gU x_1).ov (gG i) * ↑((gU x_1).mul (gG i)).f x) -/ rfl
lemma fb1 {i} (h : i < n) : fb (n + i) = Aop sv (G i) := by rw [G, AG]; simp [fb, lc, an, ac, gA, h, sum_range_succ, sgn]; /-> ⊢ 0.5 • ((gG i).sh 1.5).f + 0.5 • ((gG i).sh (-1.5)).f = 2⁻¹ • ((gG i).sh (-1.5)).f + 2⁻¹ • ((gG i).sh 1.5).f -/ module
lemma fb2 {i} (h : i < nz) : fb (n + n + i) = G i := by simp [fb, lc, an, ac, gA, h, G, show ¬ n + n + i < n by omega]
lemma fb3 (i) : fb (n + n + nz + i) = pw i • (gU i).f := by simp [fb, lc, an, ac, gA, show ¬ n + n + nz + i < n by omega, show ¬ n + n + nz + i < n + n by omega]
lemma mir_mir (i) : mir (mir i) = i := by unfold mir; /-> ⊢ (if (if i < 2 * nmir then i + 1 - 2 * (i % 2) else i) < 2 * nmir then (if i < 2 * nmir then i + 1 - 2 * (i % 2) else i) + 1 - 2 * ((if i < 2 * nmir then i + 1 - 2 * (i % 2) else i) % 2) else if i < 2 * nmir then i + 1 - 2 * (i % 2) else i) = i -/ split_ifs <;> omega
lemma mir_lt (hF : Facts) {i} (h : i < n) : mir i < n := by have := hF.1.2.1; unfold mir; /-> this : 2 * nmir ≤ n  ⊢ (if i < 2 * nmir then i + 1 - 2 * (i % 2) else i) < n -/ split_ifs <;> omega
lemma GF_mir (hF : Facts) {a b} (ha : a < n) (hb : b < n) : GF (mir a) (mir b) = GF a b := by
  have U := fct% hF 18
  --> U : ∀ m < nu, um m < nu ∧ um (um m) = m ∧ (m < nw ∧ um m = m ∨ nw ≤ m ∧ nw ≤ um m ∧ uq (um m) = uq m ∧ up (um m) 0 = up m 0 ∧ up (um m) 1 = up m 1 ∧ up (um m) 2 = -up m 2)
  have R : ∀ F : ℕ → ℝ, ∑ m ∈ range nu, F m = ∑ m ∈ range nu, F (um m) := fun F =>
    sum_nbij' um um (fun m h => mem_range.2 (U m (mem_range.1 h)).1) (fun m h => mem_range.2 (U m (mem_range.1 h)).1) (fun m h => (U m (mem_range.1 h)).2.1)
      (fun m h => (U m (mem_range.1 h)).2.1) fun m h => by rw [(U m (mem_range.1 h)).2.1]
  have K : ∀ a < n, ∀ m ∈ range nu, ac (mir a) (um m) = ac a m ∧ aw (mir a) (um m) = aw a m ∧ ax (mir a) (um m) 0 = ax a m 0 ∧ ax (mir a) (um m) 1 = ax a m 1 ∧ ax (mir a) (um m) 2 = -ax a m 2 := by
    intro a ha m hm; rw [mem_range] at hm
    --> ha✝ : a✝ < n;  m : ℕ;  hm : m < nu
    have u := um_ok hF hm
    --> u : uc (um m) = uc m ∧ uw (um m) = uw m ∧ ux (um m) 0 = ux m 0 ∧ ux (um m) 1 = ux m 1 ∧ ux (um m) 2 = -ux m 2
    simp only [ac, aw, ax, ha, mir_lt hF ha, if_true, u, gw, (fct% hF 16) a ha, true_and, sq3]; exact ⟨by congr 2; ring, by ring⟩
  simp only [GF, an, ha, hb, mir_lt hF, if_true]; congr 1; rw [R]; refine sum_congr rfl fun m hm => ?_
  --> m : ℕ;  hm : m ∈ range nu
  --> ⊢ (∑ x ∈ range nu, ac (mir a) x * cb (aw (mir a) x + aw (mir b) (um m)) (sq3 (ax (mir a) x 0 - ax (mir b) (um m) 0) (ax (mir a) x 1 - ax (mir b) (um m) 1) (ax (mir a) x 2 - ax (mir b) (um m) 2))) * ac (mir b) (um m) = (∑ x ∈ range nu, ac a x * cb (aw a x + aw b m) (sq3 (ax a x 0 - ax b m 0) (ax a x 1 - ax b m 1) (ax a x 2 - ax b m 2))) * ac b m
  rw [R, (K b hb m hm).1]; congr 1; refine sum_congr rfl fun k hk => ?_
  --> k : ℕ;  hk : k ∈ range nu
  --> ⊢ ac (mir a) (um k) * cb (aw (mir a) (um k) + aw (mir b) (um m)) (sq3 (ax (mir a) (um k) 0 - ax (mir b) (um m) 0) (ax (mir a) (um k) 1 - ax (mir b) (um m) 1) (ax (mir a) (um k) 2 - ax (mir b) (um m) 2)) = ac a k * cb (aw a k + aw b m) (sq3 (ax a k 0 - ax b m 0) (ax a k 1 - ax b m 1) (ax a k 2 - ax b m 2))
  simp only [K a ha k hk, K b hb m hm, sq3]; congr 2; /-> ⊢ (ax a k 0 - ax b m 0) * (ax a k 0 - ax b m 0) + (ax a k 1 - ax b m 1) * (ax a k 1 - ax b m 1) + (-ax a k 2 - -ax b m 2) * (-ax a k 2 - -ax b m 2) = (ax a k 0 - ax b m 0) * (ax a k 0 - ax b m 0) + (ax a k 1 - ax b m 1) * (ax a k 1 - ax b m 1) + (ax a k 2 - ax b m 2) * (ax a k 2 - ax b m 2) -/ ring
lemma GM_eq (hF : Facts) {a b} (h : b ≤ a) : GM a b = GF a b := by
  have := hF.1.2.1
  --> this : 2 * nmir ≤ n
  unfold GM; split_ifs with k; /-> k : mir a ≤ a ∧ (n ≤ a ∨ mir a < a ∨ mir b ≤ b)  ⊢ GH a b = GF a b -/ exact if_pos ⟨h, k⟩
  --> k : ¬(mir a ≤ a ∧ (n ≤ a ∨ mir a < a ∨ mir b ≤ b))  ⊢ GH (mir a) (mir b) = GF a b
  have l : a < n := by unfold mir at k; /-> k : ¬((if a < 2 * nmir then a + 1 - 2 * (a % 2) else a) ≤ a ∧ (n ≤ a ∨ (if a < 2 * nmir then a + 1 - 2 * (a % 2) else a) < a ∨ (if b < 2 * nmir then b + 1 - 2 * (b % 2) else b) ≤ b)) -/ split_ifs at k <;> omega
  rw [GH, mir_mir, if_pos (by unfold mir at *; split_ifs at * <;> omega), GF_mir hF l (by omega)]
def fv (s a : ℕ) : Orb := lc (vn a) (vc s a) fun t => fb (vi a t)
lemma resid (hF : Facts) (e : Orb) (he : ∀ i < n, Tk (G i) e + 0.22 * jp (G i) e = 0) (s N x) :
    0 ≤ 1 / mu s * qf N N (RV s) x x + 2 * jp (lc N x (fv s)) e + mu s * (Tk e e + jp e e / 10) := by
  obtain ⟨V, _, _, B, P, z, E, hB, PP, PE, Pz, zz, zE, EE⟩ : ∃ (V : Type) (_ : AddCommGroup V) (_ : Module ℝ V) (B : BF V) (P z : ℕ → V) (E : V), PS B ∧ (∀ a b, B (P a) (P b) = GA a b) ∧
      (∀ a, B (P a) E = jp (fb a) e) ∧ (∀ a k, B (P a) (z k) = ZO a k) ∧ (∀ k < nz, ∀ l < nz, B (z k) (z l) = ZZ k l) ∧ (∀ k < nz, B (z k) E = 0) ∧ B E E = Tk e e + jp e e / 10 := by
    obtain ⟨H, _, _, J, R, h1, h2, h3⟩ := riesz
    --> H : Type;  w✝¹ : NormedAddCommGroup H;  w✝ : InnerProductSpace ℝ H;  J : ↥(S1 Space) →ₗ[ℝ] H
    --> R : Ga → H;  h1 : ∀ (f g : ↥(S1 Space)), inner ℝ (J f) (J g) = (Tk f) g
    --> h2 : ∀ (g : Ga) (e : ↥(S1 Space)), inner ℝ (R g) (J e) = (jp g.f) e
    --> h3 : ∀ (a b : Ga), inner ℝ (R a) (R b) = cb (a.w + b.w) (ds a.c b.c) / (2 * Real.pi)
    obtain ⟨P, a, b⟩ : ∃ P : ℕ → H, (∀ a f, inner ℝ (P a) (J f) = jp (fb a) f) ∧ ∀ a b, inner ℝ (P a) (P b) = if b ≤ a then GM a b else inner ℝ (P a) (P b) := by
      refine ⟨fun b => lc (an b) (ac b) fun m => R (gA b m), fun a f => (lc_l (innerₗ H) ..).trans (by simp [h2, fb, lc_l]), fun a b => ?_⟩
      --> a b : ℕ
      --> ⊢ inner ℝ ((fun b => lc (an b) (ac b) fun m => R (gA b m)) a) ((fun b => lc (an b) (ac b) fun m => R (gA b m)) b) = if b ≤ a then GM a b else inner ℝ ((fun b => lc (an b) (ac b) fun m => R (gA b m)) a) ((fun b => lc (an b) (ac b) fun m => R (gA b m)) b)
      split_ifs with h; swap; /-> h : ¬b ≤ a  ⊢ inner ℝ ((fun b => lc (an b) (ac b) fun m => R (gA b m)) a) ((fun b => lc (an b) (ac b) fun m => R (gA b m)) b) = inner ℝ ((fun b => lc (an b) (ac b) fun m => R (gA b m)) a) ((fun b => lc (an b) (ac b) fun m => R (gA b m)) b) -/ rfl
      --> h : b ≤ a
      --> ⊢ inner ℝ ((fun b => lc (an b) (ac b) fun m => R (gA b m)) a) ((fun b => lc (an b) (ac b) fun m => R (gA b m)) b) = GM a b
      rw [GM_eq hF h]; refine (lc_B (innerₗ H) ..).trans ?_
      --> ⊢ qf (an a) (an b) (fun i j => ((innerₗ H) (R (gA a i))) (R (gA b j))) (ac a) (ac b) = GF a b
      simp only [innerₗ_apply_apply, h3, gA_w, gA_c, qf, ← mul_div_assoc, ← sum_div, div_mul_eq_mul_div]; /-> ⊢ (∑ i ∈ range (an b), (∑ i_1 ∈ range (an a), ac a i_1 * cb (aw a i_1 + aw b i) (ds (ax a i_1) (ax b i))) * ac b i) / (2 * Real.pi) = GF a b -/ rfl
    have c : ∀ a b, inner ℝ (P a) (P b) = GA a b := fun i j => by
      --> i j : ℕ  ⊢ inner ℝ (P i) (P j) = GA i j
      unfold GA; split_ifs with h; rw [b, if_pos h]; /-> h : ¬j ≤ i  ⊢ inner ℝ (P i) (P j) = GM j i -/ rw [real_inner_comm, b, if_pos (by omega)]
    have d : ∀ a f, inner ℝ (J f) (P a) = jp f (fb a) := fun i f => by rw [real_inner_comm, a, jpS.symm]
    obtain ⟨B, hB⟩ : ∃ B : BF (H × Orb), ∀ x y, B x y = inner ℝ x.1 y.1 + jp x.2 y.2 / 10 :=
      ⟨(innerₗ H).compl₁₂ (.fst ..) (.fst ..) + (10⁻¹ : ℝ) • jp.compl₁₂ (.snd ..) (.snd ..), by simp [div_eq_inv_mul]⟩
    refine ⟨H × Orb, _, _, B, fun a => (P a, 0), fun k => (za k • J (G k) + zb k • P (n + n + k), (10 * (za k - 1)) • G k), (J e, e),
      ⟨fun f g => by rw [hB, hB, real_inner_comm, jpS.symm], fun f => by have := jpS.pos f.2; rw [hB]; /-> f : H × ↥Orb;  this : 0 ≤ (jp f.2) f.2  ⊢ 0 ≤ inner ℝ f.1 f.1 + (jp f.2) f.2 / 10 -/ exact add_nonneg real_inner_self_nonneg (by positivity)⟩,
      fun _ _ => ?_, fun _ => ?_, fun _ _ => ?_, fun k hk l hl => ?_, fun k hk => ?_, ?_⟩
    --> ⊢ (B ((fun a => (P a, 0)) x✝¹)) ((fun a => (P a, 0)) x✝) = GA x✝¹ x✝
    all_goals simp only [hB, inner_add_left, inner_add_right, real_inner_smul_left, real_inner_smul_right, a, c, d, h1, map_zero, LinearMap.zero_apply, zero_div, add_zero, map_smul, LinearMap.smul_apply, OB_eq, ZO, ZZ]
    --> ⊢ za x✝ * OB x✝¹ x✝ + zb x✝ * GA x✝¹ (n + n + x✝) + (10 * (za x✝ - 1)) • 0 / 10 = za x✝ * OB x✝¹ x✝ + zb x✝ * GA x✝¹ (n + n + x✝)
    · simp
    --> k : ℕ;  hk : k < nz;  l : ℕ;  hl : l < nz
    --> ⊢ za l * (za k * (Tk (G k)) (G l)) + za l * (zb k * OB (n + n + k) l) + (zb l * (za k * (jp (G k)) (fb (n + n + l))) + zb l * (zb k * GA (n + n + k) (n + n + l))) + (10 * (za l - 1)) • (10 * (za k - 1)) • (jp (G k)) (G l) / 10 = za k * (za l * T k l + zb l * S k l) + zb k * (za l * OB (n + n + k) l + zb l * GA (n + n + k) (n + n + l)) + 10 * (1 - za k) * (1 - za l) * S k l
    · simp only [fb2 hl, S_eq, T_eq, smul_eq_mul]; /-> ⊢ za l * (za k * T k l) + za l * (zb k * OB (n + n + k) l) + (zb l * (za k * S k l) + …) + 10 * (za l - 1) * (10 * (za k - 1) * S k l) / 10 = … -/ ring
    --> k : ℕ;  hk : k < nz
    --> ⊢ za k * (Tk (G k)) e + zb k * (jp (fb (n + n + k))) e + (10 * (za k - 1)) • (jp (G k)) e / 10 = 0
    · simp only [fb2 hk, za, zb, smul_eq_mul]; split_ifs with h
      --> h : k < n  ⊢ 1 * (Tk (G k)) e + 0.22 * (jp (G k)) e + 10 * (1 - 1) * (jp (G k)) e / 10 = 0
      · linarith [he k h]
      --> h : ¬k < n  ⊢ 0 * (Tk (G k)) e + 1 * (jp (G k)) e + 10 * (0 - 1) * (jp (G k)) e / 10 = 0
      · ring
  --> V : Type;  w✝¹ : AddCommGroup V;  w✝ : Module ℝ V;  B : BF V;  P z : ℕ → V;  E : V;  hB : PS B
  --> PP : ∀ (a b : ℕ), (B (P a)) (P b) = GA a b;  PE : ∀ (a : ℕ), (B (P a)) E = (jp (fb a)) e
  --> Pz : ∀ (a k : ℕ), (B (P a)) (z k) = ZO a k;  zz : ∀ k < nz, ∀ l < nz, (B (z k)) (z l) = ZZ k l
  --> zE : ∀ k < nz, (B (z k)) E = 0;  EE : (B E) E = (Tk e) e + (jp e) e / 10
  let u (k : ℕ) := lc nz (Ut k) z
  obtain ⟨Q, hQ⟩ : ∃ Q : BF V, ∀ x y, Q x y = B x y - ∑ k ∈ range nz, B x (u k) * B y (u k) :=
    ⟨B - ∑ k ∈ range nz, (LinearMap.mul ℝ ℝ).compl₁₂ (B.flip (u k)) (B.flip (u k)), by simp⟩
  have q : ∀ a b, Q (P a) (P b) = Res a b := fun a b => by
    --> a b : ℕ  ⊢ (Q (P a)) (P b) = Res a b
    have k : ∀ a k, B (P a) (u k) = UO a k := fun a k => by simp only [u, lc_r, Pz]; /-> k : ℕ  ⊢ ∑ x ∈ range nz, Ut k x * ZO a x = UO a k -/ rfl
    simp only [hQ, k, Res, ResL, ← PP]; split_ifs
    --> h✝ : b ≤ a
    --> ⊢ (B (P a)) (P b) - ∑ x ∈ range nz, UO a x * UO b x = (B (P a)) (P b) - ∑ x ∈ range nz, UO a x * UO b x
    exacts [rfl, by simp only [hB.symm (P a), mul_comm], by omega]
  let F := lc N x fun a => lc (vn a) (vc s a) fun t => P (vi a t)
  have q1 : Q F F = qf N N (RV s) x x := by simp only [F, lc_B, q]; /-> ⊢ qf N N (fun i j => qf (vn i) (vn j) (fun i_1 j_1 => Res (vi i i_1) (vi j j_1)) (vc s i) (vc s j)) x x = qf N N (RV s) x x -/ rfl
  have q2 : B F E = jp (lc N x (fv s)) e := by simp only [F, fv, lc_l, PE]
  clear_value F
  have c := hB.cs (F - lc nz (fun k => B F (u k)) u) E (Real.exp_pos _ : 0 < mu s)
  --> c : 0 ≤ 1 / Real.exp (cs s 1) * (B (F - lc nz (fun k => (B F) (u k)) u)) (F - lc nz (fun k => (B F) (u k)) u) + 2 * (B (F - lc nz (fun k => (B F) (u k)) u)) E + Real.exp (cs s 1) * (B E) E
  have uE : ∀ k, B (u k) E = 0 := fun k => (lc_l ..).trans (sum_eq_zero fun i hi => by rw [zE i (mem_range.1 hi), mul_zero])
  have p := psd_qf (fct% hF 4) fun k => B F (u k)
  --> p : 0 ≤ qf nz nz (fun k l => dl k l - ∑ j ∈ range nz, UZ k j * Ut l j) (fun k => (B F) (u k)) fun k => (B F) (u k)
  rw [qf_sub, qf_dl, qf_cg (M := fun k l => ∑ j ∈ range nz, UZ k j * Ut l j) (M' := fun k l => B (u k) (u l)) fun k _ l _ => ((lc_B ..).trans (qf_cg zz)).symm, ← lc_B] at p
  --> p : 0 ≤ ∑ i ∈ range nz, (B F) (u i) * (B F) (u i) - (B (lc nz (fun k => (B F) (u k)) u)) (lc nz (fun k => (B F) (u k)) u)
  rw [hB.sub, LinearMap.map_sub₂, lc_l B _ _ _ E, lc_r B _ _ _ F] at c; simp only [uE, mul_zero, sum_const_zero, sub_zero] at c
  --> c : 0 ≤ 1 / Real.exp (cs s 1) * ((B F) F - 2 * ∑ i ∈ range nz, (B F) (u i) * (B F) (u i) + (B (lc nz (fun k => (B F) (u k)) u)) (lc nz (fun k => (B F) (u k)) u)) + 2 * (B F) E + Real.exp (cs s 1) * (B E) E
  rw [← q1, ← q2, ← EE, hQ]; /-> ⊢ 0 ≤ 1 / mu s * ((B F) F - ∑ k ∈ range nz, (B F) (u k) * (B F) (u k)) + 2 * (B F) E + mu s * (B E) E -/ refine c.trans (add_le_add (add_le_add (mul_le_mul_of_nonneg_left (by linarith) (by positivity)) le_rfl) le_rfl)
lemma proj {V : Type} [AddCommGroup V] [Module ℝ V] {B : BF V} (h : PS B) (n) (f : ℕ → V) (v) : ∃ c, ∀ i < n, B (f i) (v - lc n c f) = 0 := by
  obtain ⟨H, _, _, _, J, hJ⟩ := hilb h
  --> H : Type;  w✝² : NormedAddCommGroup H;  w✝¹ : InnerProductSpace ℝ H;  w✝ : CompleteSpace H
  --> J : V →ₗ[ℝ] H;  hJ : ∀ (f g : V), inner ℝ (J f) (J g) = (B f) g
  let K := Submodule.span ℝ (Set.range fun i : Fin n => J (f i))
  have : FiniteDimensional ℝ K := .span_of_finite ℝ (Set.finite_range _)
  obtain ⟨c, hc⟩ := (Submodule.mem_span_range_iff_exists_fun ℝ).1 (K.starProjection_apply_mem (J v))
  --> c : Fin n → ℝ;  hc : ∑ i, c i • J (f ↑i) = K.starProjection (J v)
  refine ⟨fun i => if h : i < n then c ⟨i, h⟩ else 0, fun i hi => ?_⟩
  --> i : ℕ;  hi : i < n  ⊢ (B (f i)) (v - lc n (fun i => if h : i < n then c ⟨i, h⟩ else 0) f) = 0
  rw [← hJ, ← K.sub_starProjection_mem_orthogonal (J v) _ (Submodule.subset_span ⟨⟨i, hi⟩, rfl⟩), ← hc]; /-> ⊢ inner ℝ (J (f i)) (J (v - lc n (fun i_1 => if h : i_1 < n then c ⟨i_1, h⟩ else inner ℝ ((fun i => J (f ↑i)) ⟨i, hi⟩) (J v - ∑ i, c i • J (f ↑i))) f)) = inner ℝ ((fun i => J (f ↑i)) ⟨i, hi⟩) (J v - ∑ i, c i • J (f ↑i)) -/ simp [lc, sum_range]
lemma one1 (hF : Facts) {s} (hs : s < 2) (f : Orb) (y) :
    2 * jp (lc n y G) f - qf n n (Kt s) y y ≤ kF s f f + ∑ l ∈ range nl, jp (lc n (Numerics.lp s l) G) f * jp (lc n (Numerics.lp s l) G) f := by
  obtain ⟨c, hc⟩ := proj (B := Tk + (0.22 : ℝ) • jp) ⟨fun f g => by simp [TkS.symm f, jpS.symm f], fun f => add_nonneg (TkS.pos f) (mul_nonneg (by norm_num) (jpS.pos f))⟩ n G f
  --> c : ℕ → ℝ;  hc : ∀ i < n, ((Tk + 0.22 • jp) (G i)) (f - lc n c G) = 0
  obtain ⟨e, rfl⟩ : ∃ e, f = lc n c G + e := ⟨f - lc n c G, by abel⟩
  --> ⊢ 2 * (jp (lc n y G)) (lc n c G + e) - qf n n (Kt s) y y ≤ ((kF s) (lc n c G + e)) (lc n c G + e) + ∑ l ∈ range nl, (jp (lc n (Numerics.lp s l) G)) (lc n c G + e) * (jp (lc n (Numerics.lp s l) G)) (lc n c G + e)
  replace hc : ∀ i < n, Tk (G i) e + 0.22 * jp (G i) e = 0 := by rwa [add_sub_cancel_left] at hc
  obtain ⟨w, rfl⟩ : ∃ w : ℕ → ℝ, y = fun i => ∑ j ∈ range n, c j * JT s j i + w i := ⟨fun i => y i - ∑ j ∈ range n, c j * JT s j i, by simp⟩
  --> ⊢ (2 * (jp (lc n (fun i => ∑ j ∈ range n, c j * JT s j i + w i) G)) (lc n c G + e) - qf n n (Kt s) (fun i => ∑ j ∈ range n, c j * JT s j i + w i) fun i => ∑ j ∈ range n, c j * JT s j i + w i) ≤ …
  let g (j : ℕ) := pw j * jp (gU j).f e
  have r := resid hF e hc s (n + n + npo) (cat (n+n) (cat n c w) g)
  --> r : 0 ≤ 1 / mu s * qf (n + n + npo) (n + n + npo) (RV s) (cat (n + n) (cat n c w) g) (cat (n + n) (cat n c w) g) + 2 * (jp (lc (n + n + npo) (cat (n + n) (cat n c w) g) (fv s))) e + mu s * ((Tk e) e + (jp e) e / 10)
  have p := psd_qf ((fct% hF 6) s hs) (cat (n+n) (cat n c w) g)
  --> p : 0 ≤ qf (n + n + npo) (n + n + npo) (fun i j => B3 s i j - 1 / mu s * RV s i j) (cat (n + n) (cat n c w) g) (cat (n + n) (cat n c w) g)
  have cr := crude hF hs e
  --> cr : mu s * ((Tk e) e + (jp e) e / 10) ≤ ((kF s) e) e + ∑ j ∈ range npo, pw j * (jp (gU j).f) e * (pw j * (jp (gU j).f) e)
  have hL : ∀ l, ∑ j ∈ range n, c j * LS s l j = jp (lc n (Numerics.lp s l) G) (lc n c G) := fun l => by rw [lc_r]; simp only [lc_l, S_eq]; /-> l : ℕ  ⊢ ∑ j ∈ range n, c j * LS s l j = ∑ x ∈ range n, c x * ∑ x_1 ∈ range n, Numerics.lp s l x_1 * S x_1 x -/ rfl
  rw [qf_sub, qf_mul, qf_cat (M := B3 s) (fun i j => B2 s i j + qf n n (Kt s) (JT s i) (JT s j)) (fun _ _ => 0) dl _ _ (fun i a j b => if_pos ⟨a, b⟩)
    (fun i a j b => by simp [B3, dl]; omega) (fun i a j b => by simp [B3, dl]; omega) (by simp [B3, dl]), qf_add, qf_qf, qf_dl,
    qf_cat (fun i j => kF s (G i) (G j) - ∑ a ∈ range nl, LS s a i * LS s a j) (fun i j => -2 * jp (G i) (G j)) (fun _ _ => 0) c w
    (fun i a j b => by simp only [B2, a, b, if_true, B1, kF_ap, ← fb0 a, OB_eq, T_eq, SA1, S_eq]) (by simp +contextual [B2, S_eq]) (by simp [B2]) (by simp [B2]),
    qf_sub, qf_mul, qf_gram, ← lc_B, ← lc_B] at p
  have k : ∀ i < n, ∑ a ∈ range (n+n), cat n c w a * JT s a i = ∑ j ∈ range n, c j * JT s j i + w i := fun i h =>
    (lc_cat n n c w (JT s · i)).trans (congrArg _ (by simp [lc, JT, dl, h]))
  have z : ∀ a b x y, qf a b (fun _ _ => 0) x y = 0 := by simp [qf]
  --> z : ∀ (a b : ℕ) (x y : ℕ → ℝ), qf a b (fun x x_1 => 0) x y = 0
  rw [qf_congr (fun _ _ _ _ => rfl) k k] at p; simp only [z, hL] at p
  have nz' : ∀ i < n, i < nz := fun i h => by unfold nz; /-> i : ℕ;  h : i < n  ⊢ i < n + nd -/ omega
  have r1 : jp (lc n c (fv s)) e = kF s (lc n c G) e := by
    rw [lc_l, lc_l]; refine sum_congr rfl fun i h => congrArg _ ?_; rw [mem_range] at h
    --> i : ℕ;  h : i < n  ⊢ (jp (fv s i)) e = ((kF s) (G i)) e
    simp [fv, lc_l, vn, vi, vc, h, sum_range_succ, two_mul, fb0 h, fb1 h, fb2 (nz' i h), kF_ap]; /-> ⊢ (UF (G i)) e + lam s * (jp ((Aop sv) (G i))) e + (-0.15 - eps s - 0.999952 * 0.22) * (jp (G i)) e = 0.999952 * (Tk (G i)) e + (UF (G i)) e + lam s * (jp ((Aop sv) (G i))) e + (-0.15 - eps s) * (jp (G i)) e -/ linarith [hc i h]
  have r2 : jp (lc n w fun j => fv s (n+j)) e = -jp (lc n w G) e := by
    rw [lc_l, lc_l, ← sum_neg_distrib]; refine sum_congr rfl fun i h => ?_; rw [mem_range] at h
    --> i : ℕ;  h : i < n  ⊢ w i * (jp (fv s (n + i))) e = -(w i * (jp (G i)) e)
    have := fb2 (nz' i h); rw [add_assoc] at this; /-> this : fb (n + (n + i)) = G i -/ simp [fv, lc_l, vn, vi, vc, h, this]
  have r3 : jp (lc npo g fun j => fv s (n+n+j)) e = -∑ j ∈ range npo, g j * g j := by
    rw [lc_l, ← sum_neg_distrib]; refine sum_congr rfl fun i h => ?_
    --> i : ℕ;  h : i ∈ range npo  ⊢ g i * (jp (fv s (n + n + i))) e = -(g i * g i)
    simp [fv, lc_l, vn, vi, vc, show ¬ n + n + i < n by omega, show nz + (n + n + i) = n + n + nz + i by omega, fb3, g]
  rw [lc_cat, lc_cat, LinearMap.map_add₂, LinearMap.map_add₂, r1, r2, r3] at r
  --> r : 0 ≤ … + 2 * (((kF s) (lc n c G)) e + -(jp (lc n w G)) e + -∑ j ∈ range npo, g j * g j) + mu s * ((Tk e) e + (jp e) e / 10)
  rw [lc_add, lc_lc, lc_congr (d := c) (g := fun j => lc nl (LS s · j) fun l => lc n (Numerics.lp s l) G) (f := fun i => lc n (JT s i) G)
    fun j h => by rw [← lc_lc]; unfold JT; simp only [h, if_true], ← lc_lc, LinearMap.map_add₂, lc_l jp nl]
  --> ⊢ (2 * (∑ i ∈ range nl, (∑ i_1 ∈ range n, c i_1 * LS s i i_1) * (jp (lc n (Numerics.lp s i) G)) (lc n c G + e) + (jp (lc n w G)) (lc n c G + e)) - …) ≤ …
  simp only [hL]
  --> ⊢ (2 * (∑ x ∈ range nl, (jp (lc n (Numerics.lp s x) G)) (lc n c G) * (jp (lc n (Numerics.lp s x) G)) (lc n c G + e) + (jp (lc n w G)) (lc n c G + e)) - …) ≤ …
  have b := sum_le_sum (s := range nl) fun l _ => two_mul_le_add_sq (jp (lc n (Numerics.lp s l) G) (lc n c G)) (jp (lc n (Numerics.lp s l) G) (lc n c G + e))
  --> b : ∑ i ∈ range nl, 2 * (jp (lc n (Numerics.lp s i) G)) (lc n c G) * (jp (lc n (Numerics.lp s i) G)) (lc n c G + e) ≤ ∑ i ∈ range nl, ((jp (lc n (Numerics.lp s i) G)) (lc n c G) ^ 2 + (jp (lc n (Numerics.lp s i) G)) (lc n c G + e) ^ 2)
  simp only [mul_assoc, ← mul_sum, sum_add_distrib, sq] at b
  --> b : 2 * ∑ i ∈ range nl, … * … ≤ ∑ x ∈ range nl, (jp (lc n (Numerics.lp s x) G)) (lc n c G) * (jp (lc n (Numerics.lp s x) G)) (lc n c G) + ∑ x ∈ range nl, (jp (lc n (Numerics.lp s x) G)) (lc n c G + e) * (jp (lc n (Numerics.lp s x) G)) (lc n c G + e)
  rw [map_add (jp (lc n w G)), LinearMap.map_add₂, map_add (kF s _), map_add (kF s _)]
  --> ⊢ (2 * (… + ((jp (lc n w G)) (lc n c G) + (jp (lc n w G)) e)) - …) ≤ ((kF s) (lc n c G)) (lc n c G) + ((kF s) (lc n c G)) e + (((kF s) e) (lc n c G) + ((kF s) e) e) + …
  linarith [kF_symm s e (lc n c G), jpS.symm (lc n w G) (lc n c G)]
def po (w a : ℕ) : Orb := lc n (PQ w a) G
lemma po_on (hF : Facts) {w} (hw : w < 4) {a b} (ha : a < gn w) (hb : b < gn w) : jp (po w a) (po w b) = dl a b := by
  have r : ∀ a b, jp (lc n (raw w a) G) (lc n (raw w b) G) = rawG w a b := fun a b => by simp only [lc_B, S_eq]; /-> ha : a✝ < gn w;  hb : b✝ < gn w  ⊢ qf n n (fun i j => S i j) (raw w a) (raw w b) = rawG w a b -/ rfl
  have g : ∀ k a b, GS w k a b = elim (gn w) (rawG w) k a b := fun k => by
    --> k : ℕ  ⊢ ∀ (a b : ℕ), GS w k a b = elim (gn w) (rawG w) k a b
    induction k with
    --> ⊢ ∀ (a b : ℕ), GS w 0 a b = elim (gn w) (rawG w) 0 a b
    | zero => intro a b; rw [GS]; /-> ha : a✝ < gn w;  hb : b✝ < gn w  ⊢ (if 0 = 0 then if b < gn w then rawG w a b else dl a (b - gn w) else GS w (0 - 1) a b - GS w (0 - 1) a (0 - 1) / GS w (0 - 1) (0 - 1) (0 - 1) * GS w (0 - 1) (0 - 1) b) = elim (gn w) (rawG w) 0 a b -/ rfl
    --> ih : ∀ (a b : ℕ), GS w k a b = elim (gn w) (rawG w) k a b
    --> ⊢ ∀ (a b : ℕ), GS w (k + 1) a b = elim (gn w) (rawG w) (k + 1) a b
    | succ k ih => intro a b; rw [GS, elim]; /-> ha : a✝ < gn w;  hb : b✝ < gn w  ⊢ (if k + 1 = 0 then if b < gn w then rawG w a b else dl a (b - gn w) else GS w (k + 1 - 1) a b - GS w (k + 1 - 1) a (k + 1 - 1) / GS w (k + 1 - 1) (k + 1 - 1) (k + 1 - 1) * GS w (k + 1 - 1) (k + 1 - 1) b) = elim (gn w) (rawG w) k a b - elim (gn w) (rawG w) k a k / elim (gn w) (rawG w) k k k * elim (gn w) (rawG w) k k b -/ simp [ih]
  have p : ∀ a, po w a = lc (gn w) (gsv (gn w) (rawG w) a) fun b => lc n (raw w b) G := fun a => by rw [← lc_lc, po]; unfold PQ; /-> ha : a✝ < gn w  ⊢ lc n (fun i => ∑ b ∈ range (gn w), GV w a b * raw w b i) G = lc n (fun j => ∑ i ∈ range (gn w), gsv (gn w) (rawG w) a i * raw w i j) G -/ simp only [GV, g, gsv]
  rw [p, p, lc_B]; simp only [r]
  --> ⊢ qf (gn w) (gn w) (fun i j => rawG w i j) (gsv (gn w) (rawG w) a) (gsv (gn w) (rawG w) b) = dl a b
  refine (gs_ok (fun a b => by rw [← r, ← r, jpS.symm]) (e := 0.5) (by norm_num) fun x => ?_).1 a ha b hb
  --> x : ℕ → ℝ  ⊢ 0.5 * ∑ i ∈ range (gn w), x i * x i ≤ qf (gn w) (gn w) (fun i j => rawG w i j) x x
  have := psd_qf ((fct% hF 5) w hw) x; /-> this : 0 ≤ qf (gn w) (gn w) (fun a b => rawG w a b - 0.5 * dl a b) x x -/ rwa [qf_sub, qf_mul, qf_dl, sub_nonneg] at this
def ep (s i : ℕ) : Orb := lc nm (EE s i) (po (2*s))
def kR (s : ℕ) (f : Orb) : ℝ := kF s f f - ∑ r ∈ range nq, sk s r ^ 2 * (jp (po (2*s+1) r) f * jp (po (2*s+1) r) f)
  - ∑ a ∈ range nm, ∑ b ∈ range nm, hP s a b * (jp (po (2*s) a) f * jp (po (2*s) b) f)
lemma one2 (hF : Facts) {s} (hs : s < 2) (f : Orb) (y) : 2 * jp (lc n y fun i => G i - ep s i) f - qf n n (KI s) y y ≤ kR s f := by
  obtain ⟨t, ht⟩ : ∃ t : ℕ → ℝ, ∀ a, jp (lc n (PE s a) G) f = t a := ⟨_, fun _ => rfl⟩
  have t1 : ∀ a < nm, t a = jp (po (2*s) a) f := fun a h => by rw [← ht]; unfold PE; simp only [h, if_true]; /-> a : ℕ;  h : a < nm  ⊢ (jp (lc n (fun i => PQ (2 * s) a i) G)) f = (jp (po (2 * s) a)) f -/ rfl
  have t2 : ∀ a, t (nm + a) = sk s a * jp (po (2*s+1) a) f := fun a => by simp [← ht, po, lc_l, PE, mul_sum, mul_assoc]
  have o := one1 hF hs f fun i => ∑ u ∈ range (n + (nm + nq)), cat n y t u * YY s u i
  --> o : (2 * (jp (lc n (fun i => ∑ u ∈ range (n + (nm + nq)), cat n y t u * YY s u i) G)) f - qf n n (Kt s) (fun i => ∑ u ∈ range (n + (nm + nq)), cat n y t u * YY s u i) fun i => ∑ u ∈ range (n + (nm + nq)), cat n y t u * YY s u i) ≤ ((kF s) f) f + ∑ l ∈ range nl, (jp (lc n (Numerics.lp s l) G)) f * (jp (lc n (Numerics.lp s l) G)) f
  have p := psd_qf ((fct% hF 8) s hs) (cat n y t)
  --> p : 0 ≤ qf (n + (nm + nq)) (n + (nm + nq)) (fun u v => C3 s u v - YKY s u v) (cat n y t) (cat n y t)
  rw [qf_sub, qf_cat (KI s) (fun u a => 2 * (XM s u a + if a < nm then EE s u a else 0)) (fun a b => 2 * XM s (n+a) b - C2 s a b - ∑ l ∈ range nl, LM s l a * LM s l b) _ _
    (by simp +contextual [C3]) (by simp +contextual [C3]) (by simp +contextual [C3]) (by simp [C3])] at p
  --> p : 0 ≤ qf n n (KI s) y y + qf n (nm + nq) (fun u a => 2 * (XM s u a + if a < nm then EE s u a else 0)) y t + qf (nm + nq) (nm + nq) (fun a b => 2 * XM s (n + a) b - C2 s a b - ∑ l ∈ range nl, LM s l a * LM s l b) t t - qf (n + (nm + nq)) (n + (nm + nq)) (YKY s) (cat n y t) (cat n y t)
  rw [qf_sub, qf_sub, qf_mul, qf_mul, qf_add, qf_gram] at p
  --> p : 0 ≤ qf n n (KI s) y y + 2 * (qf n (nm + nq) (XM s) y t + qf n (nm + nq) (fun u a => if a < nm then EE s u a else 0) y t) + (2 * qf (nm + nq) (nm + nq) (fun a => XM s (n + a)) t t - qf (nm + nq) (nm + nq) (C2 s) t t - ∑ k ∈ range nl, (∑ i ∈ range (nm + nq), t i * LM s k i) * ∑ j ∈ range (nm + nq), t j * LM s k j) - …
  have a : ∀ l, jp (lc n (Numerics.lp s l) G) f = ∑ a ∈ range (nm+nq), t a * LM s l a := fun l => by unfold Numerics.lp; rw [lc_lc, lc_l]; /-> l : ℕ  ⊢ ∑ i ∈ range (nm + nq), LM s l i * (jp (lc n (PE s i) G)) f = ∑ a ∈ range (nm + nq), t a * LM s l a -/ simp only [ht, mul_comm]
  have b : ∀ u, jp (lc n (YY s u) G) f = (if u < n then jp (G u) f else 0) + ∑ a ∈ range (nm+nq), XM s u a * t a := fun u => by
    --> u : ℕ
    --> ⊢ (jp (lc n (YY s u) G)) f = (if u < n then (jp (G u)) f else 0) + ∑ a ∈ range (nm + nq), XM s u a * t a
    unfold YY; rw [lc_add, lc_lc, lc_dl, LinearMap.map_add₂, lc_l]; simp only [ht]; /-> ⊢ (jp (if u < n then G u else 0)) f + ∑ x ∈ range (nm + nq), XM s u x * t x = (if u < n then (jp (G u)) f else 0) + ∑ x ∈ range (nm + nq), XM s u x * t x -/ split_ifs <;> simp
  rw [← qf_qf, lc_lc, lc_cat, LinearMap.map_add₂, lc_l jp n y, lc_l jp _ t] at o; simp only [a, b] at o
  have c : ∑ u ∈ range n, y u * ((if u < n then jp (G u) f else 0) + ∑ a ∈ range (nm+nq), XM s u a * t a) =
      jp (lc n y fun i => G i - ep s i) f + (qf n (nm+nq) (XM s) y t + qf n (nm+nq) (fun u a => if a < nm then EE s u a else 0) y t) := by
    rw [lc_l, qf_def, qf_def, ← sum_add_distrib, ← sum_add_distrib]; refine sum_congr rfl fun u h => ?_
    --> u : ℕ;  h : u ∈ range n
    --> ⊢ … = y u * (jp (G u - ep s u)) f + (∑ j ∈ range (nm + nq), y u * XM s u j * t j + ∑ j ∈ range (nm + nq), (y u * if j < nm then EE s u j else 0) * t j)
    have : ∑ a ∈ range (nm+nq), (if a < nm then EE s u a else 0) * t a = jp (ep s u) f := by
      rw [sum_range_add, ep, lc_l, sum_eq_zero (s := range nq) (by simp), add_zero]; /-> ⊢ ∑ x ∈ range nm, (if x < nm then EE s u x else 0) * t x = ∑ i ∈ range nm, EE s u i * (jp (po (2 * s) i)) f -/ exact sum_congr rfl fun a h => by rw [mem_range] at h; /-> a : ℕ;  h : a < nm  ⊢ (if a < nm then EE s u a else 0) * t a = EE s u a * (jp (po (2 * s) a)) f -/ rw [if_pos h, t1 a h]
    simp only [mul_assoc, ← mul_sum, this, if_pos (mem_range.1 h), LinearMap.map_sub₂]; /-> ⊢ y u * ((jp (G u)) f + …) = y u * ((jp (G u)) f - (jp (ep s u)) f) + (y u * ∑ i ∈ range (nm + nq), XM s u i * t i + y u * (jp (ep s u)) f) -/ ring
  have d : ∑ u ∈ range (nm+nq), t u * ((if n + u < n then jp (G (n+u)) f else 0) + ∑ a ∈ range (nm+nq), XM s (n+u) a * t a) = qf (nm+nq) (nm+nq) (fun a => XM s (n+a)) t t := by
    simp [qf_def, mul_sum, mul_assoc]
  have e : kR s f = kF s f f - qf (nm+nq) (nm+nq) (C2 s) t t := by
    have : t = cat nm (fun a => jp (po (2*s) a) f) fun a => t (nm+a) := funext fun a => by unfold cat; split_ifs with h; /-> a : ℕ;  h : a < nm  ⊢ t a = (fun a => (jp (po (2 * s) a)) f) a -/ exacts [t1 a h, by simp only; congr 1; /-> h : ¬a < nm  ⊢ a = nm + (a - nm) -/ omega]
    rw [this, qf_cat (hP s) (fun _ _ => 0) dl _ _ (by simp +contextual [C2]) (fun i a j b => by simp [C2, dl]; omega) (fun i a j b => by simp [C2, dl]; omega) (by simp [C2, dl]), qf_dl, kR]
    --> ⊢ ((kF s) f) f - ∑ r ∈ range nq, sk s r ^ 2 * ((jp (po (2 * s + 1) r)) f * (jp (po (2 * s + 1) r)) f) - ∑ a ∈ range nm, ∑ b ∈ range nm, hP s a b * ((jp (po (2 * s) a)) f * (jp (po (2 * s) b)) f) = ((kF s) f) f - (((qf nm nm (hP s) (fun a => (jp (po (2 * s) a)) f) fun a => (jp (po (2 * s) a)) f) + qf nm nq (fun x x_1 => 0) (fun a => (jp (po (2 * s) a)) f) fun a => t (nm + a)) + ∑ i ∈ range nq, t (nm + i) * t (nm + i))
    simp only [t2, qf_def, mul_zero, zero_mul, sum_const_zero]; ring_nf; /-> ⊢ ((kF s) f) f - ∑ x ∈ range nq, sk s x ^ 2 * (jp (po (1 + s * 2) x)) f ^ 2 - ∑ x ∈ range nm, ∑ x_1 ∈ range nm, hP s x x_1 * (jp (po (s * 2) x)) f * (jp (po (s * 2) x_1)) f = ((kF s) f) f - ∑ x ∈ range nq, sk s x ^ 2 * (jp (po (1 + s * 2) x)) f ^ 2 - ∑ x ∈ range nm, ∑ x_1 ∈ range nm, (jp (po (s * 2) x)) f * hP s x x_1 * (jp (po (s * 2) x_1)) f -/ simp only [mul_comm (hP _ _ _)]
  rw [c, d] at o; change _ - qf _ _ (YKY s) _ _ ≤ _ at o; /-> o : 2 * ((jp (lc n y fun i => G i - ep s i)) f + (qf n (nm + nq) (XM s) y t + qf n (nm + nq) (fun u a => if a < nm then EE s u a else 0) y t) + qf (nm + nq) (nm + nq) (fun a => XM s (n + a)) t t) - qf (n + (nm + nq)) (n + (nm + nq)) (YKY s) (cat n y t) (cat n y t) ≤ ((kF s) f) f + ∑ x ∈ range nl, (∑ a ∈ range (nm + nq), t a * LM s x a) * ∑ a ∈ range (nm + nq), t a * LM s x a -/ linarith
end Pf
end
noncomputable section
open MeasureTheory Finset Numerics
open Function (update)
set_option maxHeartbeats 1000000
namespace Pf
lemma gsym (t x y) : hk t (qd (cv x) y) = hk t (‖x - y‖^2) := by rw [qd_cv, norm_sub_rev]
lemma Ga.conv (g : Ga) {t} (h : 0 < t) (x : Space) : HI (fun y => hk t (‖x - y‖^2) * g.f.1 y) (hk (t + g.w) (qd g.c x)) :=
  (hjp (Ga.f ⟨t, cv x, h⟩) g.f).cg (fun y => by rw [← gsym]; rfl) (by rw [Ga.jp, Ga.ov, ds_cv])
lemma thk {E : Type*} [NormedAddCommGroup E] {t} (h : 0 < t) {l : E → Space} (c : Continuous l) : Tem fun x => hk t (‖l x‖^2) :=
  .bdd (by fun_prop) (hk t 0) fun x => by rw [abs_of_pos (hk_pos h _)]; /-> ⊢ hk t (‖l x‖ ^ 2) ≤ hk t 0 -/ exact hk_anti h (sq_nonneg _)
lemma Ga.two (a b : Ga) {t} (h : 0 < t) : HI (fun p : PP => hk t (‖p.1 - p.2‖^2) * (a.f.1 p.1 * b.f.1 p.2)) (hk (t + (a.w + b.w)) (ds a.c b.c)) := by
  have d := (thk h (l := fun p : PP => p.1 - p.2) (by fun_prop)).md ((sd a.f).pr (sd b.f))
  --> d : Dec fun x => hk t (‖x.1 - x.2‖ ^ 2) * (↑a.f x.1 * ↑b.f x.2)
  refine ⟨d, (integral_prod _ d.int).trans ?_⟩
  --> ⊢ ∫ (x : Space) (y : Space), hk t (‖(x, y).1 - (x, y).2‖ ^ 2) * (↑a.f (x, y).1 * ↑b.f (x, y).2) = hk (t + (a.w + b.w)) (ds a.c b.c)
  simp only [mul_left_comm _ (a.f.1 _), integral_const_mul, (b.conv h _).2]
  --> ⊢ ∫ (x : Space), ↑a.f x * hk (t + b.w) (qd b.c x) = hk (t + (a.w + b.w)) (ds a.c b.c)
  exact (hjp a.f (Ga.f ⟨t + b.w, b.c, add_pos h b.pos⟩)).2.trans (by rw [Ga.jp, add_left_comm]; /-> ⊢ a.ov { w := t + b.w, c := b.c, pos := ⋯ } = hk (a.w + (t + b.w)) (ds a.c b.c) -/ rfl)
lemma GG_ap (i j x) : (G i).1 x * (G j).1 x = S i j * ((gG i).mul (gG j)).f.1 x := Ga.mul_ap ..
lemma RI_eq (i j k l) : HI (fun p : PP => Rf (‖p.1 - p.2‖^2) * ((G i).1 p.1 * (G k).1 p.1 * ((G j).1 p.2 * (G l).1 p.2))) (RI i j k l) := by
  refine ((((((gG i).mul (gG k)).hi.pr ((gG j).mul (gG l)).hi).cm rc0).add (HI.sum (range nr) fun m =>
    (Ga.two ((gG i).mul (gG k)) ((gG j).mul (gG l)) (t := Numerics.rw m) (Real.exp_pos _)).cm (rc m))).cm (S i k * S j l)).cg (fun p => ?_) ?_
  --> p : PP
  --> ⊢ S i k * S j l * (rc0 * (↑((gG i).mul (gG k)).f p.1 * ↑((gG j).mul (gG l)).f p.2) + ∑ i_1 ∈ range nr, rc i_1 * (hk (rw i_1) (‖p.1 - p.2‖ ^ 2) * (↑((gG i).mul (gG k)).f p.1 * ↑((gG j).mul (gG l)).f p.2))) = …
  · simp only [GG_ap, Rf]; simp only [← mul_assoc, ← sum_mul]; /-> ⊢ S i k * S j l * (rc0 * ↑((gG i).mul (gG k)).f p.1 * ↑((gG j).mul (gG l)).f p.2 + (∑ i ∈ range nr, rc i * hk (rw i) (‖p.1 - p.2‖ ^ 2)) * ↑((gG i).mul (gG k)).f p.1 * ↑((gG j).mul (gG l)).f p.2) = (rc0 + ∑ m ∈ range nr, rc m * hk (rw m) (‖p.1 - p.2‖ ^ 2)) * S i k * ↑((gG i).mul (gG k)).f p.1 * S j l * ↑((gG j).mul (gG l)).f p.2 -/ ring
  --> ⊢ S i k * S j l * (rc0 * (1 * 1) + ∑ i_1 ∈ range nr, rc i_1 * hk (rw i_1 + (((gG i).mul (gG k)).w + ((gG j).mul (gG l)).w)) (ds ((gG i).mul (gG k)).c ((gG j).mul (gG l)).c)) = RI i j k l
  · simp only [mul_one, add_comm (Numerics.rw _)]; /-> ⊢ S i k * S j l * (rc0 + ∑ x ∈ range nr, rc x * hk (((gG i).mul (gG k)).w + ((gG j).mul (gG l)).w + rw x) …) = RI i j k l -/ rfl
def vo (s j : ℕ) : Orb := lc n (VV s j) G
lemma vo_eq (s) {j} (h : j < n) : vo s j = (0.5 : ℝ) • (G j + ep s j) := by
  have := lc_dl n j G; rw [if_pos h] at this; rw [← this, ep]; unfold po; rw [← lc_lc, ← lc_add]; /-> this : lc n (dl j) G = G j  ⊢ vo s j = 0.5 • lc n (fun i => dl j i + ∑ i_1 ∈ range nm, EE s j i_1 * PQ (2 * s) i_1 i) G -/ simp only [vo, lc, VV, smul_sum, mul_smul]
lemma NN_symm (s i j) : NN s i j = NN s j i := by simp only [NN, dl, eq_comm (a := i)]; /-> ⊢ (NY s i j + NY s j i + NY s (mir i) (mir j) + NY s (mir j) (mir i)) / 4 = (NY s j i + NY s i j + NY s (mir j) (mir i) + NY s (mir i) (mir j)) / 4 -/ ring
lemma KI_symm (s i j) : KI s i j = KI s j i := by simp only [KI, dl, eq_comm (a := i)]; /-> ⊢ (KY s i j + KY s j i + KY s (mir i) (mir j) + KY s (mir j) (mir i)) / 4 = (KY s j i + KY s i j + KY s (mir j) (mir i) + KY s (mir i) (mir j)) / 4 -/ ring
section
variable (hF : Facts) {s : ℕ} (hs : s < 2)
include hF hs
lemma one3 {ι : Type} (I : Finset ι) (c : ι → ℝ) (p : ι → ℕ) (hp : ∀ a, p a < n) (f : Orb) :
    2 * ∑ a ∈ I, c a * jp (G (p a) - ep s (p a)) f - ∑ a ∈ I, ∑ b ∈ I, c a * KI s (p a) (p b) * c b ≤ kR s f := by
  have := one2 hF hs f (∑ a ∈ I, c a • dl (p a))
  --> this : 2 * (jp (lc n (∑ a ∈ I, c a • dl (p a)) fun i => G i - ep s i)) f - qf n n (KI s) (∑ a ∈ I, c a • dl (p a)) (∑ a ∈ I, c a • dl (p a)) ≤ kR s f
  rw [qf_list _ _ _ _ _ fun a _ => hp a, lc_l] at this; simp only [Finset.sum_apply, sum_mul] at this; rw [sum_comm] at this
  --> this : 2 * ∑ y ∈ I, ∑ x ∈ range n, (c y • dl (p y)) x * (jp (G x - ep s x)) f - ∑ a ∈ I, ∑ b ∈ I, c a * KI s (p a) (p b) * c b ≤ kR s f
  simpa [dl, hp] using this
lemma half {ι : Type} (I : Finset ι) (c : ι → ℝ) (p q : ι → ℕ) (hp : ∀ a, p a < n) (hq : ∀ a, q a < n) {F k : PP → ℝ} (dF : Dec F) (dk : Dec k)
    (h : ∀ z, ∃ f : Orb, (∀ y, f.1 y = F (y,z)) ∧ ∫ y, k (y,z) = kR s f) :
    -8 * (∫ x : PP, ∑ a ∈ I, c a * ((G (p a) - ep s (p a)).1 x.1 * (vo s (q a)).1 x.2 * F x)) - 16 * ∑ a ∈ I, ∑ b ∈ I, c a * (KI s (p a) (p b) * NN s (q a) (q b)) * c b ≤ ∫ x, k x := by
  have v : ∀ i j, jp (vo s i) (vo s j) = VG s i j := fun i j => by simp only [vo, lc_B, S_eq]; /-> i j : ℕ  ⊢ qf n n (fun i j => S i j) (VV s i) (VV s j) = VG s i j -/ rfl
  have d := Dec.sum I fun a => (((sd (G (p a) - ep s (p a))).pr (sd (vo s (q a)))).mul dF).cm (c a)
  --> d : Dec fun x => ∑ i ∈ I, c i * (↑(G (p i) - ep s (p i)) x.1 * ↑(vo s (q i)) x.2 * F x)
  have e := HI.sum I fun a => HI.sum I fun b => (hjp (vo s (q a)) (vo s (q b))).cm (c a * KI s (p a) (p b) * c b)
  --> e : HI (fun x => ∑ i ∈ I, ∑ i_1 ∈ I, c i * KI s (p i) (p i_1) * c i_1 * (↑(vo s (q i)) x * ↑(vo s (q i_1)) x)) (∑ i ∈ I, ∑ i_1 ∈ I, c i * KI s (p i) (p i_1) * c i_1 * (jp (vo s (q i))) (vo s (q i_1)))
  have m := ((d.cm (-8)).sub dk).int
  --> m : Integrable (fun x => -8 * ∑ i ∈ I, c i * (↑(G (p i) - ep s (p i)) x.1 * ↑(vo s (q i)) x.2 * F x) - k x) volume
  have a := (integral_prod_symm _ m).trans_le (integral_mono m.integral_prod_right (e.cm 16).1.int fun z => by
    --> z : Space
    --> ⊢ ∫ (x : Space), -8 * ∑ i ∈ I, c i * (↑(G (p i) - ep s (p i)) (x, z).1 * ↑(vo s (q i)) (x, z).2 * F (x, z)) - k (x, z) ≤ 16 * ∑ i ∈ I, ∑ i_1 ∈ I, c i * KI s (p i) (p i_1) * c i_1 * (↑(vo s (q i)) z * ↑(vo s (q i_1)) z)
    obtain ⟨f, h1, h2⟩ := h z
    --> f : ↥Orb;  h1 : ∀ (y : Space), ↑f y = F (y, z);  h2 : ∫ (y : Space), k (y, z) = kR s f
    have o := one3 hF hs I (fun a => -4 * (c a * (vo s (q a)).1 z)) p hp f
    --> o : 2 * ∑ a ∈ I, -4 * (c a * ↑(vo s (q a)) z) * (jp (G (p a) - ep s (p a))) f - ∑ a ∈ I, ∑ b ∈ I, -4 * (c a * ↑(vo s (q a)) z) * KI s (p a) (p b) * (-4 * (c b * ↑(vo s (q b)) z)) ≤ kR s f
    have t := ((HI.sum I fun a => (hjp (G (p a) - ep s (p a)) f).cm (-4 * (c a * (vo s (q a)).1 z))).cm 2).sub ⟨dk.comp (u := fun y => (y,z)) (by fun_prop) 0 (by simp), h2⟩
    --> t : HI (fun x => 2 * ∑ i ∈ I, -4 * (c i * ↑(vo s (q i)) z) * (↑(G (p i) - ep s (p i)) x * ↑f x) - k (x, z)) (2 * ∑ i ∈ I, -4 * (c i * ↑(vo s (q i)) z) * (jp (G (p i) - ep s (p i))) f - kR s f)
    refine le_of_eq_of_le (t.cg (fun y => ?_) rfl).2 ((sub_le_comm.1 o).trans_eq ?_)
    --> y : Space
    --> ⊢ 2 * ∑ i ∈ I, -4 * (c i * ↑(vo s (q i)) z) * (↑(G (p i) - ep s (p i)) y * ↑f y) - k (y, z) = -8 * ∑ i ∈ I, c i * (↑(G (p i) - ep s (p i)) (y, z).1 * ↑(vo s (q i)) (y, z).2 * F (y, z)) - k (y, z)
    · simp only [h1, mul_sum]; congr 1; /-> ⊢ ∑ i ∈ I, 2 * (-4 * (c i * ↑(vo s (q i)) z) * (↑(G (p i) - ep s (p i)) y * F (y, z))) = ∑ i ∈ I, -8 * (c i * (↑(G (p i) - ep s (p i)) y * ↑(vo s (q i)) z * F (y, z))) -/ exact sum_congr rfl fun _ _ => by ring
    --> ⊢ ∑ a ∈ I, ∑ b ∈ I, -4 * (c a * ↑(vo s (q a)) z) * KI s (p a) (p b) * (-4 * (c b * ↑(vo s (q b)) z)) = …
    · simp only [mul_sum]; /-> ⊢ … = ∑ x ∈ I, ∑ i ∈ I, 16 * (c x * KI s (p x) (p i) * c i * (↑(vo s (q x)) z * ↑(vo s (q i)) z)) -/ exact sum_congr rfl fun _ _ => sum_congr rfl fun _ _ => by ring)
  --> a : ∫ (z : Space × Space), -8 * ∑ i ∈ I, c i * (↑(G (p i) - ep s (p i)) z.1 * ↑(vo s (q i)) z.2 * F z) - k z ∂volume.prod volume ≤ ∫ (x : Space), 16 * ∑ i ∈ I, ∑ i_1 ∈ I, c i * KI s (p i) (p i_1) * c i_1 * (↑(vo s (q i)) x * ↑(vo s (q i_1)) x)
  rw [(e.cm 16).2] at a; replace a := ((d.hi.cm (-8)).sub dk.hi).2.symm.trans_le a
  --> a : (-8 * ∫ (x : PP), ∑ i ∈ I, c i * (↑(G (p i) - ep s (p i)) x.1 * ↑(vo s (q i)) x.2 * F x)) - ∫ (x : PP), k x ≤ 16 * ∑ i ∈ I, ∑ i_1 ∈ I, c i * KI s (p i) (p i_1) * c i_1 * (jp (vo s (q i))) (vo s (q i_1))
  obtain ⟨B, hB⟩ := psd_fac ((fct% hF 9) s hs) fun i j => by rw [NN_symm, ← v, jpS.symm, v]
  --> B : ℕ → ℕ → ℝ;  hB : ∀ i < n, ∀ j < n, NN s i j - VG s i j = ∑ k ∈ range n, B i k * B j k
  have b : ∑ a ∈ I, ∑ b ∈ I, c a * KI s (p a) (p b) * c b * jp (vo s (q a)) (vo s (q b)) ≤ ∑ a ∈ I, ∑ b ∈ I, c a * (KI s (p a) (p b) * NN s (q a) (q b)) * c b := by
    have := sum_le_sum (s := range n) fun k _ => sub_le_comm.1 (one3 hF hs I (fun a => c a * B (q a) k) p hp 0)
    --> this : ∑ i ∈ range n, (2 * ∑ a ∈ I, c a * B (q a) i * (jp (G (p a) - ep s (p a))) 0 - kR s 0) ≤ ∑ i ∈ range n, ∑ a ∈ I, ∑ b ∈ I, c a * B (q a) i * KI s (p a) (p b) * (c b * B (q b) i)
    simp only [kR, map_zero, mul_zero, sum_const_zero, sub_zero] at this
    --> this : 0 ≤ ∑ i ∈ range n, ∑ a ∈ I, ∑ b ∈ I, c a * B (q a) i * KI s (p a) (p b) * (c b * B (q b) i)
    rw [← sub_nonneg, ← sum_sub_distrib]; refine this.trans_eq (sum_comm.trans (sum_congr rfl fun a _ => ?_))
    --> a : ι;  x✝ : a ∈ I
    --> ⊢ ∑ x ∈ range n, ∑ b ∈ I, c a * B (q a) x * KI s (p a) (p b) * (c b * B (q b) x) = … - ∑ b ∈ I, c a * KI s (p a) (p b) * c b * (jp (vo s (q a))) (vo s (q b))
    rw [sum_comm, ← sum_sub_distrib]; refine sum_congr rfl fun b _ => ?_
    --> b : ι;  x✝ : b ∈ I  ⊢ ∑ x ∈ range n, … = … - …
    refine Eq.trans (b := c a * KI s (p a) (p b) * c b * (NN s (q a) (q b) - VG s (q a) (q b))) ?_ (by rw [v]; /-> ⊢ c a * KI s (p a) (p b) * c b * (NN s (q a) (q b) - VG s (q a) (q b)) = … - c a * KI s (p a) (p b) * c b * VG s (q a) (q b) -/ ring)
    --> ⊢ … = c a * KI s (p a) (p b) * c b * (NN s (q a) (q b) - VG s (q a) (q b))
    rw [hB _ (hq a) _ (hq b), mul_sum]; /-> ⊢ … = ∑ i ∈ range n, c a * KI s (p a) (p b) * c b * (B (q a) i * B (q b) i) -/ exact sum_congr rfl fun _ _ => by ring
  linarith
lemma pair1 {ι : Type} (I : Finset ι) (c : ι → ℝ) (p q : ι → ℕ) (hp : ∀ a, p a < n) (hq : ∀ a, q a < n) {F k l v : PP → ℝ} (dF : Dec F) (dk : Dec k) (dl : Dec l) (dv : Dec v)
    (h1 : ∀ z, ∃ f : Orb, (∀ y, f.1 y = F (y,z)) ∧ ∫ y, k (y,z) = kR s f) (h2 : ∀ z, ∃ f : Orb, (∀ y, f.1 y = F (z,y)) ∧ ∫ y, l (z,y) = kR s f)
    (hv : ∀ x, v x = (Rf (‖x.1 - x.2‖^2))⁻¹ * (F x * F x)) :
    2 * ∑ a ∈ I, c a * ∑ x ∈ range nm, ∑ y ∈ range nm, EE s (p a) x * EE s (q a) y * (∫ z : PP, (po (2*s) x).1 z.1 * (po (2*s) y).1 z.2 * F z)
      - ∑ a ∈ I, ∑ b ∈ I, c a * Rt s (p a) (q a) (p b) (q b) * c b ≤ 1/4 * (∫ x, k x) + 1/4 * (∫ x, l x) + ∫ x, v x := by
  have sw : ∀ {F : PP → ℝ}, Dec F → Dec fun x : PP => F x.swap := fun h => h.comp continuous_swap 0 fun x => by simp [Prod.norm_def, max_comm]
  have a := half hF hs I c p q hp hq dF dk h1
  --> a : (-8 * ∫ (x : PP), ∑ a ∈ I, c a * (↑(G (p a) - ep s (p a)) x.1 * ↑(vo s (q a)) x.2 * F x)) - 16 * ∑ a ∈ I, ∑ b ∈ I, c a * (KI s (p a) (p b) * NN s (q a) (q b)) * c b ≤ ∫ (x : PP), k x
  have b := half hF hs I c q p hq hp (sw dF) (sw dl) h2
  --> b : (-8 * ∫ (x : PP), ∑ a ∈ I, c a * (↑(G (q a) - ep s (q a)) x.1 * ↑(vo s (p a)) x.2 * F (Prod.swap x))) - 16 * ∑ a ∈ I, ∑ b ∈ I, c a * (KI s (q a) (q b) * NN s (p a) (p b)) * c b ≤ ∫ (x : PP), l (Prod.swap x)
  have ps : ∀ F : PP → ℝ, ∫ x : PP, F x.swap = ∫ x, F x := fun F => integral_prod_swap F
  rw [ps l, ← ps] at b
  --> b : (-8 * ∫ (x : PP), ∑ a ∈ I, c a * (↑(G (q a) - ep s (q a)) (Prod.swap x).1 * ↑(vo s (p a)) (Prod.swap x).2 * F (Prod.swap x).swap)) - … ≤ ∫ (x : PP), l x
  have d1 := Dec.sum I fun a => (((sd (G (p a) - ep s (p a))).pr (sd (vo s (q a)))).mul dF).cm (c a)
  --> d1 : Dec fun x => ∑ i ∈ I, c i * (↑(G (p i) - ep s (p i)) x.1 * ↑(vo s (q i)) x.2 * F x)
  have d2 := sw (Dec.sum I fun a => (((sd (G (q a) - ep s (q a))).pr (sd (vo s (p a)))).mul (sw dF)).cm (c a))
  --> d2 : Dec fun x => ∑ i ∈ I, c i * (↑(G (q i) - ep s (q i)) (Prod.swap x).1 * ↑(vo s (p i)) (Prod.swap x).2 * F (Prod.swap x).swap)
  beta_reduce at a b d2
  have d3 := HI.sum I fun a => (HI.sum (range nm) fun x => HI.sum (range nm) fun y => (((sd (po (2*s) x)).pr (sd (po (2*s) y))).mul dF).hi.cm (EE s (p a) x * EE s (q a) y)).cm (c a)
  --> d3 : HI (fun x => ∑ i ∈ I, c i * ∑ i_1 ∈ range nm, ∑ i_2 ∈ range nm, EE s (p i) i_1 * EE s (q i) i_2 * (↑(po (2 * s) i_1) x.1 * ↑(po (2 * s) i_2) x.2 * F x)) (∑ i ∈ I, c i * ∑ i_1 ∈ range nm, ∑ i_2 ∈ range nm, EE s (p i) i_1 * EE s (q i) i_2 * ∫ (x : PP), ↑(po (2 * s) i_1) x.1 * ↑(po (2 * s) i_2) x.2 * F x)
  obtain ⟨g, hg⟩ : ∃ g : PP → ℝ, ∀ x, g x = ∑ a ∈ I, c a * ((G (p a)).1 x.1 * (G (q a)).1 x.2) := ⟨_, fun _ => rfl⟩
  have A := ((d1.hi.add d2.hi).add d3).cg (g := fun x => g x * F x) (fun x => by
    --> x : PP
    --> ⊢ ∑ i ∈ I, c i * (↑(G (p i) - ep s (p i)) x.1 * ↑(vo s (q i)) x.2 * F x) + ∑ i ∈ I, c i * (↑(G (q i) - ep s (q i)) (Prod.swap x).1 * ↑(vo s (p i)) (Prod.swap x).2 * F (Prod.swap x).swap) + ∑ i ∈ I, c i * ∑ i_1 ∈ range nm, ∑ i_2 ∈ range nm, EE s (p i) i_1 * EE s (q i) i_2 * (↑(po (2 * s) i_1) x.1 * ↑(po (2 * s) i_2) x.2 * F x) = g x * F x
    simp only [hg, sum_mul, ← sum_add_distrib]; refine sum_congr rfl fun a _ => ?_
    --> a : ι;  x✝ : a ∈ I
    --> ⊢ c a * (↑(G (p a) - ep s (p a)) x.1 * ↑(vo s (q a)) x.2 * F x) + c a * (↑(G (q a) - ep s (q a)) (Prod.swap x).1 * ↑(vo s (p a)) (Prod.swap x).2 * F (Prod.swap x).swap) + c a * ∑ i ∈ range nm, ∑ i_1 ∈ range nm, EE s (p a) i * EE s (q a) i_1 * (↑(po (2 * s) i) x.1 * ↑(po (2 * s) i_1) x.2 * F x) = c a * (↑(G (p a)) x.1 * ↑(G (q a)) x.2) * F x
    rw [show ∑ u ∈ range nm, ∑ y ∈ range nm, EE s (p a) u * EE s (q a) y * ((po (2*s) u).1 x.1 * (po (2*s) y).1 x.2 * F x) = (ep s (p a)).1 x.1 * (ep s (q a)).1 x.2 * F x by
      rw [ep, ep, lc_ap, lc_ap, sum_mul_sum]; simp only [sum_mul]; /-> ⊢ … = ∑ x_1 ∈ range nm, ∑ i ∈ range nm, EE s (p a) x_1 * ↑(po (2 * s) x_1) x.1 * (EE s (q a) i * ↑(po (2 * s) i) x.2) * F x -/ exact sum_congr rfl fun _ _ => sum_congr rfl fun _ _ => by ring]
    --> ⊢ … + c a * (↑(ep s (p a)) x.1 * ↑(ep s (q a)) x.2 * F x) = …
    simp [vo_eq s (hp a), vo_eq s (hq a)]; ring) rfl
  --> A : HI (fun x => g x * F x) (((∫ (x : PP), ∑ i ∈ I, c i * (↑(G (p i) - ep s (p i)) x.1 * ↑(vo s (q i)) x.2 * F x)) + ∫ (x : PP), ∑ i ∈ I, c i * (↑(G (q i) - ep s (q i)) (Prod.swap x).1 * ↑(vo s (p i)) (Prod.swap x).2 * F (Prod.swap x).swap)) + ∑ i ∈ I, c i * ∑ i_1 ∈ range nm, ∑ i_2 ∈ range nm, EE s (p i) i_1 * EE s (q i) i_2 * ∫ (x : PP), ↑(po (2 * s) i_1) x.1 * ↑(po (2 * s) i_2) x.2 * F x)
  have R := (HI.sum I fun a => HI.sum I fun b => (RI_eq (p a) (q a) (p b) (q b)).cm (c a * c b)).cg (g := fun x => Rf (‖x.1 - x.2‖^2) * (g x * g x)) (fun x => by
    --> x : PP
    --> ⊢ ∑ i ∈ I, ∑ i_1 ∈ I, c i * c i_1 * (Rf (‖x.1 - x.2‖ ^ 2) * (↑(G (p i)) x.1 * ↑(G (p i_1)) x.1 * (↑(G (q i)) x.2 * ↑(G (q i_1)) x.2))) = Rf (‖x.1 - x.2‖ ^ 2) * (g x * g x)
    rw [hg, sum_mul_sum]; simp only [mul_sum]; exact sum_congr rfl fun _ _ => sum_congr rfl fun _ _ => by ring) rfl
  --> R : HI (fun x => Rf (‖x.1 - x.2‖ ^ 2) * (g x * g x)) (∑ i ∈ I, ∑ i_1 ∈ I, c i * c i_1 * RI (p i) (q i) (p i_1) (q i_1))
  have := ((A.cm 2).sub R).le dv.hi fun x => by
    --> x : PP  ⊢ 2 * (g x * F x) - Rf (‖x.1 - x.2‖ ^ 2) * (g x * g x) ≤ v x
    rw [hv, le_inv_mul_iff₀ (Rf_ok hF (norm_nonneg _)).1]; /-> ⊢ Rf (‖x.1 - x.2‖ ^ 2) * (2 * (g x * F x) - Rf (‖x.1 - x.2‖ ^ 2) * (g x * g x)) ≤ F x * F x -/ linarith [sq_nonneg (F x - Rf (‖x.1 - x.2‖^2) * g x)]
  have e : ∑ a ∈ I, ∑ b ∈ I, c a * Rt s (p a) (q a) (p b) (q b) * c b = ∑ a ∈ I, ∑ b ∈ I, c a * c b * RI (p a) (q a) (p b) (q b)
      + 4 * ∑ a ∈ I, ∑ b ∈ I, c a * (KI s (p a) (p b) * NN s (q a) (q b)) * c b + 4 * ∑ a ∈ I, ∑ b ∈ I, c a * (KI s (q a) (q b) * NN s (p a) (p b)) * c b := by
    simp only [mul_sum, ← sum_add_distrib, Rt]; /-> ⊢ ∑ a ∈ I, ∑ b ∈ I, c a * (RI (p a) (q a) (p b) (q b) + 4 * (KI s (p a) (p b) * NN s (q a) (q b) + KI s (q a) (q b) * NN s (p a) (p b))) * c b = ∑ x ∈ I, ∑ x_1 ∈ I, (c x * c x_1 * RI (p x) (q x) (p x_1) (q x_1) + 4 * (c x * (KI s (p x) (p x_1) * NN s (q x) (q x_1)) * c x_1) + 4 * (c x * (KI s (q x) (q x_1) * NN s (p x) (p x_1)) * c x_1)) -/ exact sum_congr rfl fun _ _ => sum_congr rfl fun _ _ => by ring
  have z : ∀ A B C D X Y K L V T : ℝ, -8 * A - 16 * X ≤ K → -8 * B - 16 * Y ≤ L → 2 * (A + B + C) - D ≤ V → T = D + 4 * X + 4 * Y → 2 * C - T ≤ 1/4 * K + 1/4 * L + V := by
    clear * -; intros; /-> A✝ B✝ C✝ D✝ X✝ Y✝ K✝ L✝ V✝ T✝ : ℝ;  a✝³ : -8 * A✝ - 16 * X✝ ≤ K✝;  a✝² : -8 * B✝ - 16 * Y✝ ≤ L✝;  a✝¹ : 2 * (A✝ + B✝ + C✝) - D✝ ≤ V✝;  a✝ : T✝ = D✝ + 4 * X✝ + 4 * Y✝  ⊢ 2 * C✝ - T✝ ≤ 1 / 4 * K✝ + 1 / 4 * L✝ + V✝ -/ linarith
  exact z _ _ _ _ _ _ _ _ _ _ a b this e
end
lemma RI_mir (hF : Facts) {i j k l} (a : i < n) (b : j < n) (c : k < n) (d : l < n) : RI (mir i) (mir j) (mir k) (mir l) = RI i j k l := by
  have h := fct% hF 16
  --> h : ∀ i < n, gl (mir i) = gl i ∧ gx (mir i) 0 = gx i 0 ∧ gx (mir i) 1 = gx i 1 ∧ gx (mir i) 2 = -gx i 2
  have S' : ∀ i < n, ∀ j < n, S (mir i) (mir j) = S i j := fun i a j b => by simp only [S, gd, gw, sq3, h i a, h j b]; congr 1; /-> a✝ : i✝ < n;  b✝ : j✝ < n  ⊢ (gx i 0 - gx j 0) * (gx i 0 - gx j 0) + (gx i 1 - gx j 1) * (gx i 1 - gx j 1) + (-gx i 2 - -gx j 2) * (-gx i 2 - -gx j 2) = (gx i 0 - gx j 0) * (gx i 0 - gx j 0) + (gx i 1 - gx j 1) * (gx i 1 - gx j 1) + (gx i 2 - gx j 2) * (gx i 2 - gx j 2) -/ ring
  have D : PD (mir i) (mir k) (mir j) (mir l) = PD i k j l := by simp only [PD, PX, gw, sq3, h i a, h j b, h k c, h l d]; congr 1; ring
  simp only [RI, D, S' i a k c, S' j b l d, PW, gw, h i a, h j b, h k c, h l d]
lemma Rt_mir (hF : Facts) (s) {i j k l} (a : i < n) (b : j < n) (c : k < n) (d : l < n) : Rt s (mir i) (mir j) (mir k) (mir l) = Rt s i j k l := by
  have : ∀ i j, dl (mir i) (mir j) = dl i j := fun i j => by simp only [dl, (Function.Involutive.injective mir_mir).eq_iff]
  simp only [Rt, RI_mir hF a b c d, KI, NN, mir_mir, this]; ring
lemma Rt_sw (s i j k l) : Rt s j i l k = Rt s i j k l := by
  simp only [Rt, RI, show PD j l i k = PD i k j l from ds_symm (PX j l) (PX i k), add_comm (PW j l)]; /-> ⊢ S j l * S i k * (rc0 + ∑ x ∈ range nr, rc x * hk (PW i k + PW j l + rw x) (PD i k j l)) + 4 * (KI s j l * NN s i k + KI s i k * NN s j l) = S i k * S j l * (rc0 + ∑ m ∈ range nr, rc m * hk (PW i k + PW j l + rw m) (PD i k j l)) + 4 * (KI s i k * NN s j l + KI s j l * NN s i k) -/ ring
lemma Rt_symm (s i j k l) : Rt s k l i j = Rt s i j k l := by
  rw [Rt, Rt, (RI_eq k l i j).un (RI_eq i j k l) fun _ => by ring, KI_symm s k, KI_symm s l, NN_symm s k, NN_symm s l]
def gp (s b r x y : ℕ) : ℝ := if pp s x y = b % 2 then 2 * ∑ a ∈ range (bn s b), gg s b r a * amp s b x y a else 0
lemma EE_mir (s i a) : EE s (mir i) a = sgn (pr s a) * EE s i a := by simp only [EE, mir_mir, mul_add, ← mul_assoc, sgn_sq]; /-> ⊢ Ed s (mir i) a + sgn (pr s a) * Ed s i a = sgn (pr s a) * Ed s i a + 1 * Ed s (mir i) a -/ ring
lemma sum4 (f : ℕ → ℝ) : ∑ i ∈ range 4, f i = f 0 + f 1 + f 2 + f 3 := by simp [sum_range_succ]
lemma blocks (hF : Facts) {s} (hs : s < 2) (z : ℕ → ℕ → ℝ) (X : ℝ) (h : ∀ (ι : Type) (I : Finset ι) (c : ι → ℝ) (p q : ι → ℕ), (∀ a, p a < n) → (∀ a, q a < n) →
    2 * ∑ a ∈ I, c a * ∑ x ∈ range nm, ∑ y ∈ range nm, EE s (p a) x * EE s (q a) y * z x y - ∑ a ∈ I, ∑ b ∈ I, c a * Rt s (p a) (q a) (p b) (q b) * c b ≤ X) :
    ∑ b ∈ range 4, ∑ r ∈ range (br s b), (∑ x ∈ range nm, ∑ y ∈ range nm, gp s b r x y * z x y)^2 ≤ X := by
  obtain ⟨t, ht⟩ : ∃ t : ℕ → ℕ → ℝ, ∀ b r, ∑ x ∈ range nm, ∑ y ∈ range nm, gp s b r x y * z x y = t b r := ⟨_, fun _ _ => rfl⟩
  obtain ⟨w, hw⟩ : ∃ w : ℕ → ℕ → ℝ, ∀ b a, ∑ r ∈ range (br s b), t b r * gg s b r a = w b a := ⟨_, fun _ _ => rfl⟩
  have ml := fun i => Nat.mod_lt i hF.1.1
  --> ml : ∀ (i : ℕ), i % n < n
  have al : ∀ h i j, act h (i % n) (j % n) < n := fun h i j => by unfold act; /-> h i j : ℕ  ⊢ (if h = 0 then i % n else if h = 1 then j % n else if h = 2 then mir (i % n) else mir (j % n)) < n -/ split_ifs <;> first | exact ml _ | exact mir_lt hF (ml _)
  have := h _ (((range 4).sigma fun b => range (bn s b)) ×ˢ range 4) (fun a => w a.1.1 a.1.2 * chi a.1.1 a.2) (fun a => act a.2 (li s a.1.2 % n) (lj s a.1.2 % n))
    (fun a => act a.2 (lj s a.1.2 % n) (li s a.1.2 % n)) (fun _ => al ..) fun _ => al ..
  simp only [ht]; refine le_trans ?_ this
  refine (by intros; linarith : ∀ a b c : ℝ, b = a → c ≤ a → a ≤ 2 * b - c) _ _ _ ?_ ?_ <;> rw [sum_product, sum_sigma]
  · refine sum_congr rfl fun b hb => ?_
    --> b : ℕ;  hb : b ∈ range 4
    --> ⊢ ∑ s_1 ∈ range (bn s b), ∑ y ∈ range 4, w (⟨b, s_1⟩, y).1.fst (⟨b, s_1⟩, y).1.snd * chi (⟨b, s_1⟩, y).1.fst (⟨b, s_1⟩, y).2 * ∑ x ∈ range nm, ∑ y_1 ∈ range nm, EE s (act (⟨b, s_1⟩, y).2 (li s (⟨b, s_1⟩, y).1.snd % n) (lj s (⟨b, s_1⟩, y).1.snd % n)) x * EE s (act (⟨b, s_1⟩, y).2 (lj s (⟨b, s_1⟩, y).1.snd % n) (li s (⟨b, s_1⟩, y).1.snd % n)) y_1 * z x y_1 = ∑ x ∈ range (br s b), t b x ^ 2
    obtain ⟨A, hA⟩ : ∃ A : ℕ → ℝ, ∀ a, A a = ∑ x ∈ range nm, ∑ y ∈ range nm, (if pp s x y = b % 2 then 2 * amp s b x y a else 0) * z x y := ⟨_, fun _ => rfl⟩
    refine (sum_congr rfl fun a _ => ?_).trans (?_ : ∑ a ∈ range (bn s b), w b a * A a = _)
    --> a : ℕ;  x✝ : a ∈ range (bn s b)
    --> ⊢ ∑ y ∈ range 4, w (⟨b, a⟩, y).1.fst (⟨b, a⟩, y).1.snd * chi (⟨b, a⟩, y).1.fst (⟨b, a⟩, y).2 * ∑ x ∈ range nm, ∑ y_1 ∈ range nm, EE s (act (⟨b, a⟩, y).2 (li s (⟨b, a⟩, y).1.snd % n) (lj s (⟨b, a⟩, y).1.snd % n)) x * EE s (act (⟨b, a⟩, y).2 (lj s (⟨b, a⟩, y).1.snd % n) (li s (⟨b, a⟩, y).1.snd % n)) y_1 * z x y_1 = w b a * A a
    · simp only [mul_assoc (w _ _), ← mul_sum, hA]; congr 1; rw [sum4]; simp only [mul_sum, ← sum_add_distrib]
      refine sum_congr rfl fun x _ => sum_congr rfl fun y _ => ?_; rw [mem_range] at hb; rw [pp, Nat.add_mod]
      --> hb : b < 4;  x : ℕ;  x✝¹ : x ∈ range nm;  y : ℕ;  x✝ : y ∈ range nm  ⊢ (long)
      rcases Nat.mod_two_eq_zero_or_one (pr s x) with e | e <;> rcases Nat.mod_two_eq_zero_or_one (pr s y) with f | f <;> interval_cases b <;>
        simp [act, chi, EE_mir, amp, sgn, e, f] <;> ring
    --> ⊢ ∑ a ∈ range (bn s b), w b a * A a = ∑ x ∈ range (br s b), t b x ^ 2
    · simp only [← hw, sum_mul]; rw [sum_comm]; refine sum_congr rfl fun r _ => ?_
      --> r : ℕ;  x✝ : r ∈ range (br s b)  ⊢ ∑ x ∈ range (bn s b), t b r * gg s b r x * A x = t b r ^ 2
      simp only [mul_assoc, ← mul_sum, sq]; congr 1; simp only [hA, ← ht, mul_sum]; rw [sum_comm]; refine sum_congr rfl fun x _ => sum_comm.trans (sum_congr rfl fun y _ => ?_)
      --> x : ℕ;  x✝¹ : x ∈ range nm;  y : ℕ;  x✝ : y ∈ range nm
      --> ⊢ ∑ x_1 ∈ range (bn s b), gg s b r x_1 * ((if pp s x y = b % 2 then 2 * amp s b x y x_1 else 0) * z x y) = gp s b r x y * z x y
      unfold gp; split_ifs; swap; simp; rw [mul_sum, sum_mul]; /-> h✝ : pp s x y = b % 2  ⊢ ∑ x_1 ∈ range (bn s b), gg s b r x_1 * (2 * amp s b x y x_1 * z x y) = ∑ i ∈ range (bn s b), 2 * (gg s b r i * amp s b x y i) * z x y -/ exact sum_congr rfl fun _ _ => by ring
  refine sum_le_sum fun b hb => ?_; have hb' := mem_range.1 hb
  --> b : ℕ;  hb : b ∈ range 4;  hb' : b < 4  ⊢ (long)
  obtain ⟨R, hR⟩ : ∃ R : ℕ → ℕ → ℝ, ∀ a c, R a c = ∑ h ∈ range 4, chi b h * RH s h a c := ⟨_, fun _ _ => rfl⟩
  have m1 := fun i j k l => Rt_mir hF s (ml i) (ml j) (ml k) (ml l)
  --> m1 : ∀ (i j k l : ℕ), Rt s (mir (i % n)) (mir (j % n)) (mir (k % n)) (mir (l % n)) = Rt s (i % n) (j % n) (k % n) (l % n)
  --> ⊢ (long)
  have m2 := fun i j k l => Rt_mir hF s (ml i) (ml j) (mir_lt hF (ml k)) (mir_lt hF (ml l)); simp only [mir_mir] at m2
  --> m2 : ∀ (i j k l : ℕ), Rt s (mir (i % n)) (mir (j % n)) (k % n) (l % n) = Rt s (i % n) (j % n) (mir (k % n)) (mir (l % n))
  --> ⊢ (long)
  have Rs : ∀ a c, R a c = R c a := fun a c => by
    --> a c : ℕ  ⊢ R a c = R c a
    simp only [hR, sum4, RH, act, Rt_symm s _ _ (li s c % n) (lj s c % n)]; simp [m2, Rt_sw s (li s a % n) (lj s a % n)]
  have p := psd_qf ((fct% hF 10) s hs b hb') (t b)
  --> p : 0 ≤ qf (br s b) (br s b) (fun r t => dl r t - 4 * ∑ a ∈ range (bn s b), gg s b r a * RG s b a t) (t b) (t b)
  --> ⊢ (long)
  rw [qf_sub, qf_dl, qf_mul, qf_gram _ _ _ (gg s b) (fun t a => RG s b a t), sub_nonneg] at p; simp only [← sq, hw] at p
  --> p : 4 * ∑ x ∈ range (bn s b), w b x * ∑ j ∈ range (br s b), t b j * RG s b x j ≤ ∑ x ∈ range (br s b), t b x ^ 2
  --> ⊢ (long)
  refine le_of_eq_of_le (Eq.trans (b := 4 * qf (bn s b) (bn s b) R (w b) (w b)) ?_ ?_) p
  · rw [qf_def, mul_sum]; refine sum_congr rfl fun a _ => ?_; simp only [sum_product]; rw [sum_comm, sum_sigma, ← sum_ite_eq_of_mem _ b (fun _ => 4 * ∑ c ∈ range (bn s b), w b a * R a c * w b c) hb]
    --> a : ℕ;  x✝ : a ∈ range (bn s b)  ⊢ (long)
    refine sum_congr rfl fun e he => Eq.trans (sum_congr rfl fun c _ => ?_) (?_ : ∑ c ∈ range (bn s e), dl b e * (4 * (w b a * R a c * w e c)) = _)
    --> e : ℕ;  he : e ∈ range 4;  c : ℕ;  x✝ : c ∈ range (bn s e)
    --> ⊢ ∑ x ∈ range 4, ∑ x_1 ∈ range 4, w b a * chi b x * Rt s (act x (li s a % n) (lj s a % n)) (act x (lj s a % n) (li s a % n)) (act x_1 (li s ⟨e, c⟩.snd % n) (lj s ⟨e, c⟩.snd % n)) (act x_1 (lj s ⟨e, c⟩.snd % n) (li s ⟨e, c⟩.snd % n)) * (w ⟨e, c⟩.fst ⟨e, c⟩.snd * chi ⟨e, c⟩.fst x_1) = dl b e * (4 * (w b a * R a c * w e c))
    · simp only [hR, sum4, RH, act]; simp only [↓reduceIte, Nat.reduceEqDiff, one_ne_zero, m1, m2, Rt_sw s (li s a % n) (lj s a % n)]; rw [mem_range] at he
      --> he : e < 4  ⊢ (long)
      clear * - hb' he; interval_cases b <;> interval_cases e <;> simp [chi, sgn, dl] <;> ring
    --> e : ℕ;  he : e ∈ range 4
    --> ⊢ ∑ c ∈ range (bn s e), dl b e * (4 * (w b a * R a c * w e c)) = if b = e then 4 * ∑ c ∈ range (bn s b), w b a * R a c * w b c else 0
    · by_cases k : b = e <;> simp [dl, k, mul_sum]
  --> ⊢ 4 * qf (bn s b) (bn s b) R (w b) (w b) = 4 * ∑ x ∈ range (bn s b), w b x * ∑ j ∈ range (br s b), t b j * RG s b x j
  rw [qf_tri _ _ Rs]; congr 1; refine sum_congr rfl fun a ha => congrArg _ ?_
  --> a : ℕ;  ha : a ∈ range (bn s b)
  --> ⊢ ∑ j ∈ range (a + 1), (2 - dl a j) * R a j * w b j = ∑ j ∈ range (br s b), t b j * RG s b a j
  simp only [← hw, mul_sum]; rw [sum_comm]; refine sum_congr rfl fun r hr => ?_
  --> r : ℕ;  hr : r ∈ range (br s b)
  --> ⊢ ∑ x ∈ range (a + 1), (2 - dl a x) * R a x * (t b r * gg s b r x) = t b r * RG s b a r
  have : RG s b a r = ∑ c ∈ range (a+1), RB s b a c * gg s b r c := by rw [RG, if_pos ⟨mem_range.1 ha, mem_range.1 hr⟩]; /-> ⊢ (if b = 0 then ∑ c ∈ range (a + 1), RB0 s a c * gg s b r c else ∑ c ∈ range (a + 1), RB1 s (b - 1) a c * gg s b r c) = … -/ rcases b with _ | b <;> rfl
  rw [this, mul_sum]; refine sum_congr rfl fun c hc => ?_
  --> c : ℕ;  hc : c ∈ range (a + 1)
  --> ⊢ (2 - dl a c) * R a c * (t b r * gg s b r c) = t b r * (RB s b a c * gg s b r c)
  simp only [RB, RHt, show c ≤ a from mem_range_succ_iff.1 hc, if_true, ite_self, hR]; /-> ⊢ ((2 - dl a c) * ∑ h ∈ range 4, chi b h * RH s h a c) * (t b r * gg s b r c) = t b r * (((2 - dl a c) * ∑ h ∈ range 4, chi b h * RH s h a c) * gg s b r c) -/ ring
lemma W2_zero {s a b c d} (h : pp s a b ≠ pp s c d) : W2 s a b c d = 0 := by
  have q : YQ s a b c d = 0 := sum_eq_zero fun k _ => by unfold FQ; /-> k : ℕ;  x✝ : k ∈ range (sz 21)  ⊢ ((if pp s a b = 0 then fq s k a b + fq s k b a else 0) * if pp s c d = 0 then fq s k c d + fq s k d c else 0) = 0 -/ split_ifs <;> first | omega | simp
  rw [W2, q, YG, YG, YG, if_neg (by unfold pp at *; omega), if_neg (by unfold pp at *; omega), if_neg (by unfold pp at *; /-> h : (pr s a + pr s b) % 2 ≠ (pr s c + pr s d) % 2  ⊢ ¬(pr s d + pr s a) % 2 = (pr s b + pr s c) % 2 -/ omega)]
  --> ⊢ (0 - 0 - 2 * 0 + 0.5 * 0 + if b = d then dl a c * (|cs s 6| + |pau s a| + pen s * (0.5 * (isx a * isx b))) - ZM s a c else 0) = 0
  split_ifs with e; swap; simp; subst e
  --> h : pp s a b ≠ pp s c b;  q : YQ s a b c b = 0
  --> ⊢ 0 - 0 - 2 * 0 + 0.5 * 0 + (dl a c * (|cs s 6| + |pau s a| + pen s * (0.5 * (isx a * isx b))) - ZM s a c) = 0
  rw [ZM, dl, if_neg (by rintro rfl; exact h rfl), if_neg (by unfold pp at *; omega)]; /-> ⊢ 0 - 0 - 2 * 0 + 0.5 * 0 + (0 * (|cs s 6| + |pau s a| + pen s * (0.5 * (isx a * isx b))) - 0) = 0 -/ simp
lemma pp_c (s a b) : pp s a b = pp s b a := by rw [pp, pp, add_comm]
lemma GC_eq (hF : Facts) {s b t} (hs : s < 2) (hb : b < 4) (ht : t < 2) (r x y) :
    ∑ i ∈ range n, EE s i x * GC s b r y i t = ∑ a ∈ range (bn s b), EE s (lk s t a) x * (gg s b r a * EE s (lk s (1-t) a) y) := by
  obtain ⟨h, k⟩ := (fct% hF 20) s hs t ht; replace h := h b hb
  --> k : ∀ i < n, ∀ k < cn s t i, lk s t (cx s t i k) = i ∧ cp s t (cx s t i k) = k
  --> h : ∀ a < bn s b, cp s t a < cn s t (lk s t a) ∧ cx s t (lk s t a) (cp s t a) = a
  simp only [GC, mul_sum, mul_ite, mul_zero]; rw [sum_sigma', ← sum_filter]
  --> ⊢ ∑ a ∈ (range n).sigma fun i => range (cn s t i) with cx s t a.fst a.snd < bn s b, EE s a.fst x * (gg s b r (cx s t a.fst a.snd) * EE s (lk s (1 - t) (cx s t a.fst a.snd)) y) = …
  refine sum_nbij' (fun p => cx s t p.1 p.2) (fun a => ⟨lk s t a, cp s t a⟩) ?_ ?_ ?_ ?_ ?_ <;> simp only [mem_filter, mem_sigma, mem_range]
  --> ⊢ ∀ (a : (_ : ℕ) × ℕ), (a.fst < n ∧ a.snd < cn s t a.fst) ∧ cx s t a.fst a.snd < bn s b → cx s t a.fst a.snd < bn s b
  · exact fun _ l => l.2
  --> ⊢ ∀ a < bn s b, (lk s t a < n ∧ cp s t a < cn s t (lk s t a)) ∧ cx s t (lk s t a) (cp s t a) < bn s b
  · intro a l; /-> a : ℕ;  l : a < bn s b -/ exact ⟨⟨Nat.mod_lt _ hF.1.1, (h a l).1⟩, by rwa [(h a l).2]⟩
  --> ⊢ ∀ (a : (_ : ℕ) × ℕ), (a.fst < n ∧ a.snd < cn s t a.fst) ∧ cx s t a.fst a.snd < bn s b → ⟨lk s t (cx s t a.fst a.snd), cp s t (cx s t a.fst a.snd)⟩ = a
  · rintro ⟨i, j⟩ ⟨⟨a, c⟩, -⟩; /-> i j : ℕ;  a : ⟨i, j⟩.fst < n;  c : ⟨i, j⟩.snd < cn s t ⟨i, j⟩.fst  ⊢ ⟨lk s t (cx s t ⟨i, j⟩.fst ⟨i, j⟩.snd), cp s t (cx s t ⟨i, j⟩.fst ⟨i, j⟩.snd)⟩ = ⟨i, j⟩ -/ simp only [k i a j c]
  --> ⊢ ∀ a < bn s b, cx s t (lk s t a) (cp s t a) = a
  · exact fun a l => (h a l).2
  --> ⊢ ∀ (a : (_ : ℕ) × ℕ), (a.fst < n ∧ a.snd < cn s t a.fst) ∧ cx s t a.fst a.snd < bn s b → … = EE s (lk s t (cx s t a.fst a.snd)) x * (gg s b r (cx s t a.fst a.snd) * EE s (lk s (1 - t) (cx s t a.fst a.snd)) y)
  · rintro ⟨i, j⟩ ⟨⟨a, c⟩, -⟩; /-> i j : ℕ;  a : ⟨i, j⟩.fst < n;  c : ⟨i, j⟩.snd < cn s t ⟨i, j⟩.fst  ⊢ EE s ⟨i, j⟩.fst x * (gg s b r (cx s t ⟨i, j⟩.fst ⟨i, j⟩.snd) * EE s (lk s (1 - t) (cx s t ⟨i, j⟩.fst ⟨i, j⟩.snd)) y) = EE s (lk s t (cx s t ⟨i, j⟩.fst ⟨i, j⟩.snd)) x * (gg s b r (cx s t ⟨i, j⟩.fst ⟨i, j⟩.snd) * EE s (lk s (1 - t) (cx s t ⟨i, j⟩.fst ⟨i, j⟩.snd)) y) -/ simp only [k i a j c]
def DM' (s b u v : ℕ) : ℝ := ∑ r ∈ range (br s b), GP s b u r * GP s b v r - WB s b (pa s b u) (pb s b u) (pa s b v) (pb s b v)
lemma DM_ok (hF : Facts) {s b} (hs : s < 2) (hb : b < 4) (x) : 0 ≤ qf (bp s b) (bp s b) (DM' s b) x x := by
  refine (psd_qf ((fct% hF 12) s hs b hb) x).trans_eq ?_
  --> ⊢ qf (bp s b) (bp s b) (fun u v => DM s b u v) x x = qf (bp s b) (bp s b) (DM' s b) x x
  unfold DM DM'; rw [qf_sub, qf_sub]; congr 1; symm
  --> ⊢ qf (bp s b) (bp s b) (fun u v => ∑ r ∈ range (br s b), GP s b u r * GP s b v r) x x = qf (bp s b) (bp s b) (fun u v => if v ≤ u then (2 - dl u v) * ∑ r ∈ range (br s b), GP s b u r * GP s b v r else 0) x x
  rw [qf_tri _ _ (by simp only [mul_comm, implies_true]), qf_def]; refine sum_congr rfl fun i hi => ?_
  --> i : ℕ;  hi : i ∈ range (bp s b)
  --> ⊢ x i * ∑ j ∈ range (i + 1), ((2 - dl i j) * ∑ r ∈ range (br s b), GP s b i r * GP s b j r) * x j = ∑ j ∈ range (bp s b), (x i * if j ≤ i then (2 - dl i j) * ∑ r ∈ range (br s b), GP s b i r * GP s b j r else 0) * x j
  simp only [mul_assoc (x i), ← mul_sum, ite_mul, zero_mul, ← sum_filter]; congr 2; ext; simp only [mem_range, mem_filter] at hi ⊢; /-> hi : i < bp s b  ⊢ a✝ < i + 1 ↔ a✝ < bp s b ∧ a✝ ≤ i -/ omega
lemma Dcond (hF : Facts) {s} (hs : s < 2) (z : ℕ → ℕ → ℝ) :
    ∑ u ∈ range nm ×ˢ range nm, ∑ v ∈ range nm ×ˢ range nm, (W2 s u.1 u.2 v.1 v.2 + W2 s u.2 u.1 v.2 v.1) * (z u.1 u.2 * z v.1 v.2) ≤
    ∑ b ∈ range 4, ∑ r ∈ range (br s b), (∑ x ∈ range nm, ∑ y ∈ range nm, gp s b r x y * z x y)^2 := by
  let W (e a b c d : ℕ) := if pp s a b = e % 2 ∧ pp s c d = e % 2 then WB s e a b c d else 0
  refine le_of_eq_of_le (b := ∑ e ∈ range 4, ∑ u ∈ range nm ×ˢ range nm, ∑ v ∈ range nm ×ˢ range nm, W e u.1 u.2 v.1 v.2 * (z u.1 u.2 * z v.1 v.2)) ?_ (sum_le_sum fun e he => ?_)
  --> ⊢ … = ∑ e ∈ range 4, ∑ u ∈ range nm ×ˢ range nm, ∑ v ∈ range nm ×ˢ range nm, W e u.1 u.2 v.1 v.2 * (z u.1 u.2 * z v.1 v.2)
  · rw [sum4]; simp only [← sum_add_distrib, ← add_mul]; refine sum_congr rfl fun ⟨a, b⟩ _ => sum_congr rfl fun ⟨c, d⟩ _ => ?_; congr 1
    --> x✝³ : ℕ × ℕ;  a b : ℕ;  x✝² : (a, b) ∈ range nm ×ˢ range nm;  x✝¹ : ℕ × ℕ;  c d : ℕ
    --> x✝ : (c, d) ∈ range nm ×ˢ range nm
    --> ⊢ W2 s (a, b).1 (a, b).2 (c, d).1 (c, d).2 + W2 s (a, b).2 (a, b).1 (c, d).2 (c, d).1 = W 0 (a, b).1 (a, b).2 (c, d).1 (c, d).2 + W 1 (a, b).1 (a, b).2 (c, d).1 (c, d).2 + W 2 (a, b).1 (a, b).2 (c, d).1 (c, d).2 + W 3 (a, b).1 (a, b).2 (c, d).1 (c, d).2
    have x := @W2_zero s a b c d; have y := @W2_zero s b a d c; rw [pp_c s b, pp_c s d] at y
    --> x : pp s a b ≠ pp s c d → W2 s a b c d = 0;  y : pp s a b ≠ pp s c d → W2 s b a d c = 0
    rcases (Nat.mod_two_eq_zero_or_one _ : pp s a b = 0 ∨ pp s a b = 1) with e | e <;> rcases (Nat.mod_two_eq_zero_or_one _ : pp s c d = 0 ∨ pp s c d = 1) with f | f <;>
      change pp s a b = _ at e <;> change pp s c d = _ at f <;> simp [e, f] at x y <;> simp [W, WB, e, f, sgn, *] <;> ring
  --> e : ℕ;  he : e ∈ range 4
  --> ⊢ ∑ u ∈ range nm ×ˢ range nm, ∑ v ∈ range nm ×ˢ range nm, W e u.1 u.2 v.1 v.2 * (z u.1 u.2 * z v.1 v.2) ≤ ∑ r ∈ range (br s e), (∑ x ∈ range nm, ∑ y ∈ range nm, gp s e r x y * z x y) ^ 2
  rw [mem_range] at he
  --> he : e < 4
  obtain ⟨cf, hc⟩ : ∃ cf : ℕ × ℕ → ℝ, ∀ u ∈ range nm ×ˢ range nm, ∀ X : ℕ → ℕ → ℝ, (∀ a b, X b a = sgn (e/2) * X a b) → (∀ a b, pp s a b ≠ e % 2 → X a b = 0) →
      X u.1 u.2 = cf u * X (pa s e (pos s e u.1 u.2)) (pb s e (pos s e u.1 u.2)) ∧ (cf u = 0 ∨ pp s (pa s e (pos s e u.1 u.2)) (pb s e (pos s e u.1 u.2)) = e % 2) := by
    refine ⟨fun u => if pp s u.1 u.2 ≠ e % 2 then 0 else if u.1 = u.2 ∧ e / 2 = 1 then 0 else if u.1 ≤ u.2 then 1 else sgn (e/2), fun ⟨a, b⟩ h X x y => ?_⟩
    --> x✝ : ℕ × ℕ;  X : ℕ → ℕ → ℝ;  x : ∀ (a b : ℕ), X b a = sgn (e / 2) * X a b
    --> y : ∀ (a b : ℕ), pp s a b ≠ e % 2 → X a b = 0;  a b : ℕ;  h : (a, b) ∈ range nm ×ˢ range nm  ⊢ (long)
    simp only [mem_product, mem_range] at h; have k := ((fct% hF 11) s hs e he a h.1 b h.2).2; dsimp only
    --> h : a < nm ∧ b < nm
    --> k : pp s a b ≠ e % 2 ∨ a = b ∧ e / 2 = 1 ∨ pa s e (pos s e a b) = min a b ∧ pb s e (pos s e a b) = max a b
    --> ⊢ X a b = (if pp s a b ≠ e % 2 then 0 else if a = b ∧ e / 2 = 1 then 0 else if a ≤ b then 1 else sgn (e / 2)) * X (pa s e (pos s e a b)) (pb s e (pos s e a b)) ∧ ((if pp s a b ≠ e % 2 then 0 else if a = b ∧ e / 2 = 1 then 0 else if a ≤ b then 1 else sgn (e / 2)) = 0 ∨ pp s (pa s e (pos s e a b)) (pb s e (pos s e a b)) = e % 2)
    split_ifs with h1 h2 h3
    --> h1 : pp s a b ≠ e % 2  ⊢ X a b = 0 * … ∧ (0 = 0 ∨ …)
    · simp [y a b h1]
    --> h1 : ¬pp s a b ≠ e % 2;  h2 : a = b ∧ e / 2 = 1  ⊢ X a b = 0 * … ∧ (0 = 0 ∨ …)
    · have := x b b; simp [h2.1, h2.2, sgn] at this ⊢; /-> this : X b b = -X b b  ⊢ X b b = 0 -/ linarith
    --> h1 : ¬pp s a b ≠ e % 2;  h2 : ¬(a = b ∧ e / 2 = 1);  h3 : a ≤ b  ⊢ X a b = 1 * … ∧ (1 = 0 ∨ …)
    all_goals obtain ⟨k, l⟩ := (k.resolve_left h1).resolve_left h2; rw [k, l]
    --> k : pa s e (pos s e a b) = min a b;  l : pb s e (pos s e a b) = max a b
    --> ⊢ X a b = 1 * X (min a b) (max a b) ∧ (1 = 0 ∨ pp s (min a b) (max a b) = e % 2)
    · simpa [h3] using h1
    --> h3 : ¬a ≤ b;  k : pa s e (pos s e a b) = min a b;  l : pb s e (pos s e a b) = max a b
    --> ⊢ X a b = sgn (e / 2) * X (min a b) (max a b) ∧ (sgn (e / 2) = 0 ∨ pp s (min a b) (max a b) = e % 2)
    · rw [min_eq_right (by omega), max_eq_left (by omega), pp_c]; /-> ⊢ X a b = sgn (e / 2) * X b a ∧ (sgn (e / 2) = 0 ∨ pp s a b = e % 2) -/ exact ⟨x _ _, by omega⟩
  have pl : ∀ u ∈ range nm ×ˢ range nm, pos s e u.1 u.2 < bp s e := fun u h => by simp only [mem_product, mem_range] at h; /-> u : ℕ × ℕ;  h : u.1 < nm ∧ u.2 < nm  ⊢ pos s e u.1 u.2 < bp s e -/ exact ((fct% hF 11) s hs e he _ h.1 _ h.2).1
  have p := DM_ok hF hs he (∑ u ∈ range nm ×ˢ range nm, (cf u * z u.1 u.2) • dl (pos s e u.1 u.2))
  --> p : 0 ≤ qf (bp s e) (bp s e) (DM' s e) (∑ u ∈ range nm ×ˢ range nm, (cf u * z u.1 u.2) • dl (pos s e u.1 u.2)) (∑ u ∈ range nm ×ˢ range nm, (cf u * z u.1 u.2) • dl (pos s e u.1 u.2))
  rw [qf_list _ _ _ _ _ pl] at p; simp only [← sum_product', sq]; simp only [sum_mul_sum]; rw [sum_product (range nm ×ˢ range nm), sum_comm (s := range _), ← sub_nonneg, ← sum_sub_distrib]
  --> p : 0 ≤ ∑ a ∈ range nm ×ˢ range nm, ∑ b ∈ range nm ×ˢ range nm, cf a * z a.1 a.2 * DM' s e (pos s e a.1 a.2) (pos s e b.1 b.2) * (cf b * z b.1 b.2)
  --> ⊢ 0 ≤ ∑ x ∈ range nm ×ˢ range nm, (∑ x_1 ∈ range (br s e), ∑ j ∈ range nm ×ˢ range nm, gp s e x_1 x.1 x.2 * z x.1 x.2 * (gp s e x_1 j.1 j.2 * z j.1 j.2) - ∑ y ∈ range nm ×ˢ range nm, W e (x, y).1.1 (x, y).1.2 (x, y).2.1 (x, y).2.2 * (z (x, y).1.1 (x, y).1.2 * z (x, y).2.1 (x, y).2.2))
  refine p.trans_eq (sum_congr rfl fun u hu => ?_); rw [sum_comm, ← sum_sub_distrib]; refine sum_congr rfl fun v hv => ?_
  --> u : ℕ × ℕ;  hu : u ∈ range nm ×ˢ range nm;  v : ℕ × ℕ;  hv : v ∈ range nm ×ˢ range nm
  --> ⊢ cf u * z u.1 u.2 * DM' s e (pos s e u.1 u.2) (pos s e v.1 v.2) * (cf v * z v.1 v.2) = ∑ x ∈ range (br s e), gp s e x u.1 u.2 * z u.1 u.2 * (gp s e x v.1 v.2 * z v.1 v.2) - W e (u, v).1.1 (u, v).1.2 (u, v).2.1 (u, v).2.2 * (z (u, v).1.1 (u, v).1.2 * z (u, v).2.1 (u, v).2.2)
  have ss : sgn (e/2) = 1 ∨ sgn (e/2) = -1 := ite_eq_or_eq ..
  have g := fun r u hu => hc u hu (gp s e r) (fun a b => by
    --> hu✝ : u✝ ∈ range nm ×ˢ range nm;  r a b : ℕ  ⊢ gp s e r b a = sgn (e / 2) * gp s e r a b
    simp only [gp, pp_c s b a]; split_ifs; swap; simp; simp only [mul_sum, amp]; exact sum_congr rfl fun _ _ => by rcases ss with h | h <;> rw [h] <;> ring) fun a b h => if_neg h
  --> g : ∀ (r : ℕ), ∀ u ∈ range nm ×ˢ range nm, gp s e r u.1 u.2 = cf u * gp s e r (pa s e (pos s e u.1 u.2)) (pb s e (pos s e u.1 u.2)) ∧ (cf u = 0 ∨ pp s (pa s e (pos s e u.1 u.2)) (pb s e (pos s e u.1 u.2)) = e % 2)
  dsimp only; rw [(hc u hu (fun a b => W e a b v.1 v.2) (fun a b => by simp only [W, WB, pp_c s b a]; split_ifs <;> rcases ss with h | h <;> rw [h] <;> ring) (by simp +contextual [W])).1,
    (hc v hv (W e _ _) (fun a b => by simp only [W, WB, pp_c s b a]; split_ifs <;> rcases ss with h | h <;> rw [h] <;> ring) (by simp +contextual [W])).1]
  --> ⊢ … = … - cf u * (cf v * W e (pa s e (pos s e u.1 u.2)) (pb s e (pos s e u.1 u.2)) (pa s e (pos s e v.1 v.2)) (pb s e (pos s e v.1 v.2))) * (z u.1 u.2 * z v.1 v.2)
  simp only [(g _ u hu).1, (g _ v hv).1]
  --> ⊢ … = ∑ x ∈ range (br s e), cf u * gp s e x (pa s e (pos s e u.1 u.2)) (pb s e (pos s e u.1 u.2)) * z u.1 u.2 * (cf v * gp s e x (pa s e (pos s e v.1 v.2)) (pb s e (pos s e v.1 v.2)) * z v.1 v.2) - …
  rcases (g 0 u hu).2 with a | a; simp [a]; rcases (g 0 v hv).2 with b | b; /-> a : pp s (pa s e (pos s e u.1 u.2)) (pb s e (pos s e u.1 u.2)) = e % 2;  b : cf v = 0 -/ simp [b]
  --> a : pp s (pa s e (pos s e u.1 u.2)) (pb s e (pos s e u.1 u.2)) = e % 2
  --> b : pp s (pa s e (pos s e v.1 v.2)) (pb s e (pos s e v.1 v.2)) = e % 2
  have G : ∀ u < bp s e, pp s (pa s e u) (pb s e u) = e % 2 → ∀ r ∈ range (br s e), gp s e r (pa s e u) (pb s e u) = GP s e u r := fun u h k r l => by
    --> hu : u✝ ∈ range nm ×ˢ range nm
    --> a : pp s (pa s e (pos s e u✝.1 u✝.2)) (pb s e (pos s e u✝.1 u✝.2)) = e % 2;  u : ℕ;  h : u < bp s e
    --> k : pp s (pa s e u) (pb s e u) = e % 2;  r : ℕ;  l : r ∈ range (br s e)
    --> ⊢ gp s e r (pa s e u) (pb s e u) = GP s e u r
    rw [gp, GP, GQ, if_pos k, if_pos ⟨h, mem_range.1 l⟩]; congr 1
    --> ⊢ ∑ a ∈ range (bn s e), gg s e r a * amp s e (pa s e u) (pb s e u) a = ∑ i ∈ range n, EX s (pa s e u) i * GD s e r (pb s e u) i
    simp only [EX, GD, mem_range.1 l, if_true, mul_add, mul_left_comm _ (sgn _), sum_add_distrib, ← mul_sum, GC_eq hF hs he two_pos, GC_eq hF hs he one_lt_two]
    --> ⊢ … = ∑ a ∈ range (bn s e), EE s (lk s 0 a) (pa s e u) * (gg s e r a * EE s (lk s (1 - 0) a) (pb s e u)) + sgn (e / 2) * ∑ a ∈ range (bn s e), EE s (lk s 1 a) (pa s e u) * (gg s e r a * EE s (lk s (1 - 1) a) (pb s e u))
    rw [mul_sum, ← sum_add_distrib]; /-> ⊢ … = ∑ x ∈ range (bn s e), (EE s (lk s 0 x) (pa s e u) * (gg s e r x * EE s (lk s (1 - 0) x) (pb s e u)) + sgn (e / 2) * (EE s (lk s 1 x) (pa s e u) * (gg s e r x * EE s (lk s (1 - 1) x) (pb s e u)))) -/ exact sum_congr rfl fun _ _ => by simp [amp, lk]; /-> x✝ : x✝¹ ∈ range (bn s e)  ⊢ gg s e r x✝¹ * (EE s (li s x✝¹ % n) (pa s e u) * EE s (lj s x✝¹ % n) (pb s e u) + sgn (e / 2) * (EE s (lj s x✝¹ % n) (pa s e u) * EE s (li s x✝¹ % n) (pb s e u))) = EE s (li s x✝¹ % n) (pa s e u) * (gg s e r x✝¹ * EE s (lj s x✝¹ % n) (pb s e u)) + sgn (e / 2) * (EE s (lj s x✝¹ % n) (pa s e u) * (gg s e r x✝¹ * EE s (li s x✝¹ % n) (pb s e u))) -/ ring
  rw [sum_congr rfl fun r hr => by rw [G _ (pl u hu) a r hr, G _ (pl v hv) b r hr, mul_mul_mul_comm, mul_mul_mul_comm (cf u)], ← sum_mul, ← mul_sum]; simp only [W, a, b, and_self, if_true, DM']; ring

lemma upd_add (x : Cfg) (i y v) : update x i y + Pi.single i v = update x i (y + v) := by funext k; /-> k : Fin 5  ⊢ (update x i y + Pi.single i v) k = update x i (y + v) k -/ by_cases h : k = i <;> simp [h]
lemma sl_fd (f : S1 Cfg) (i x y v) : fderiv ℝ (fun y => f.1 (update x i y)) y v = (dv (Pi.single i v) f).1 (update x i y) :=
  fd_line (((sm f).cd.comp (contDiff_update _ x i)).differentiable (by simp) y) (by simpa only [← Pi.single_smul, upd_add] using dline f (update x i y) (Pi.single i v))
def sl (f : S1 Cfg) (i : Fin 5) (x : Cfg) : Orb := ⟨fun y => f.1 (update x i y), (sm f).cd.comp (contDiff_update _ x i), (sd f).upd x i, fun v =>
  ((dec (dv (Pi.single i v) f)).upd x i).cg fun y => (sl_fd f i x y v).symm⟩
lemma sl_dv (f i x v y) : (dv v (sl f i x)).1 y = (dv (Pi.single i v) f).1 (update x i y) := sl_fd ..
lemma sl_ap (f i x y) : (sl f i x).1 y = f.1 (update x i y) := rfl
def Ti (i : Fin 5) : BF (S1 Cfg) := (1/2 : ℝ) • ∑ k, ip.compl₁₂ (dv (Pi.single i (ev k))) (dv (Pi.single i (ev k)))
lemma hTi (i f g) : HI (fun x => 1/2 * ∑ k, (dv (Pi.single i (ev k)) f).1 x * (dv (Pi.single i (ev k)) g).1 x) (Ti i f g) :=
  ((HI.sum _ fun k => hip _ _).cm _).cg (fun _ => rfl) (by simp [Ti])
def Ai (i : Fin 5) := Aop (E := Cfg) (Pi.single i sv)
def Ki (s : ℕ) (i : Fin 5) : Module.End ℝ WF := ∑ r ∈ range nq, sk s r ^ 2 • Op i (po (2*s+1) r) (po (2*s+1) r)
def mkSt (hF : Facts) {s} (hs : s < 2) (f : S1 Cfg) (h : Anti (inc f)) : St (Fin nm) :=
  ⟨fun a => po (2*s) a, fun a b => (po_on hF (by omega) (by simp [gn]) (by simp [gn])).trans (by simp [dl, de, Fin.val_inj]), inc f, h⟩
lemma Rf_tem (hF : Facts) {E : Type*} [NormedAddCommGroup E] {l : E → Space} (c : Continuous l) : Tem fun x => (Rf (‖l x‖^2))⁻¹ := by
  have k : Continuous fun y : Space => (Rf (‖y‖^2))⁻¹ := .inv₀ (by unfold Rf; fun_prop) fun y => (Rf_ok hF (norm_nonneg y)).1.ne'
  obtain ⟨C, h⟩ := (isCompact_closedBall (0 : Space) 1).exists_bound_of_continuousOn k.continuousOn
  --> C : ℝ;  h : ∀ x ∈ Metric.closedBall 0 1, ‖(Rf (‖x‖ ^ 2))⁻¹‖ ≤ C
  refine .bdd (k.comp c) (max C 2) fun x => ?_
  --> x : E  ⊢ |(Rf (‖l x‖ ^ 2))⁻¹| ≤ max C 2
  rcases le_total ‖l x‖ 1 with a | a; /-> a : ‖l x‖ ≤ 1 -/ exact le_max_of_le_left (h _ (by simpa))
  --> a : 1 ≤ ‖l x‖
  obtain ⟨p, q⟩ := Rf_ok hF (norm_nonneg (l x)); refine le_max_of_le_right ?_
  --> p : 0 < Rf (‖l x‖ ^ 2)
  --> q : ‖l x‖ ≤ Rf (‖l x‖ ^ 2) * (1 - ‖l x‖ * (sc * hk st (‖l x‖ ^ 2)) + ‖l x‖ * 3e-3)
  --> ⊢ |(Rf (‖l x‖ ^ 2))⁻¹| ≤ 2
  rw [abs_of_pos (inv_pos.2 p), inv_le_iff_one_le_mul₀ p]
  --> ⊢ 1 ≤ 2 * Rf (‖l x‖ ^ 2)
  have := mul_nonneg p.le (mul_nonneg (norm_nonneg (l x)) (mul_pos sc_pos (hk_pos st_pos (‖l x‖^2))).le); /-> this : 0 ≤ Rf (‖l x‖ ^ 2) * (‖l x‖ * (sc * hk st (‖l x‖ ^ 2))) -/ nlinarith
def k1 (s : ℕ) (f : S1 Cfg) (i : Fin 5) : ℝ := 0.999952 * Ti i f f + (∫ x : Cfg, Uf.1 (x i) * (f.1 x * f.1 x)) + lam s * jp (Ai i f) f + (-0.15 - eps s) * jp f f - ip (inc f) (Ki s i (inc f))
lemma pair2 (hF : Facts) {s} (hs : s < 2) (f : S1 Cfg) (an : Anti (inc f)) {i j} (h : i ≠ j) : let S := mkSt hF hs f an
    S.g2 i j (fun a b c d => W2 s a b c d) + S.g2 j i (fun a b c d => W2 s a b c d) ≤
    1/4 * (k1 s f i - S.g1 i fun a b => hP s a b) + 1/4 * (k1 s f j - S.g1 j fun a b => hP s a b) + ∫ x : Cfg, (Rf (‖x i - x j‖^2))⁻¹ * (f.1 x * f.1 x) := by
  intro S
  --> S : St (Fin nm)
  --> ⊢ ((S.g2 i j fun a b c d => W2 s ↑a ↑b ↑c ↑d) + S.g2 j i fun a b c d => W2 s ↑a ↑b ↑c ↑d) ≤ 1 / 4 * (k1 s f i - S.g1 i fun a b => hP s ↑a ↑b) + 1 / 4 * (k1 s f j - S.g1 j fun a b => hP s ↑a ↑b) + ∫ (x : Cfg), (Rf (‖x i - x j‖ ^ 2))⁻¹ * (↑f x * ↑f x)
  have ff := (sd f).mul (sd f)
  --> ff : Dec fun x => ↑f x * ↑f x
  have K : ∀ i, ∃ k, HI k (k1 s f i - S.g1 i fun a b => hP s a b) ∧ ∀ x, ∫ y, k (update x i y) = kR s (sl f i x) := fun i => by
    --> h : i✝ ≠ j  ⊢ ∃ k, HI k … ∧ ∀ (x : Fin 5 → Space), ∫ (y : Space), k (update x i y) = kR s (sl f i x)
    refine ⟨_, (((((((hTi i f f).cm 0.999952).add (((sd Uf).tc (continuous_apply i)).md ff).hi).add ((hjp (Ai i f) f).cm (lam s))).add ((hjp f f).cm (-0.15 - eps s))).sub
      (HI.sum (range nq) fun r => (hip (inc f) (Op i (po (2*s+1) r) (po (2*s+1) r) (inc f))).cm (sk s r ^ 2))).sub
      (HI.sum (range nm) fun a => HI.sum (range nm) fun b => (hip (inc f) (Op i (po (2*s) a) (po (2*s) b) (inc f))).cm (hP s a b))).cg (fun _ => rfl) ?_, fun x => ?_⟩
    --> ⊢ (0.999952 * ((Ti i) f) f + ∫ (x : Cfg), ↑Uf (x i) * (↑f x * ↑f x)) + lam s * (jp ((Ai i) f)) f + (-0.15 - eps s) * (jp f) f - ∑ i_1 ∈ range nq, sk s i_1 ^ 2 * (ip (inc f)) ((Op i (po (2 * s + 1) i_1) (po (2 * s + 1) i_1)) (inc f)) - ∑ i_1 ∈ range nm, ∑ i_2 ∈ range nm, hP s i_1 i_2 * (ip (inc f)) ((Op i (po (2 * s) i_1) (po (2 * s) i_2)) (inc f)) = k1 s f i - S.g1 i fun a b => hP s ↑a ↑b
    · congr 1; simp [k1, Ki]; simp only [sum_range]; /-> ⊢ ∑ i_1, ∑ i_2, hP s ↑i_1 ↑i_2 * (ip (inc f)) ((Op i (po (2 * s) ↑i_1) (po (2 * s) ↑i_2)) (inc f)) = S.g1 i fun a b => hP s ↑a ↑b -/ rfl
    --> x : Fin 5 → Space  ⊢ (long)
    have O : ∀ a b, HI (fun y => (inc f).1 (update x i y) * (Op i a b (inc f)).1 (update x i y)) (jp a (sl f i x) * jp b (sl f i x)) := fun a b =>
      ⟨(hip _ _).1.upd x i, by rw [Op_sl, ← (hjp _ _).2, ← (hjp _ _).2]; /-> a b : ↥Orb  ⊢ (∫ (y : Space), ↑a y * ↑(inc f) (update x i y)) * ∫ (y : Space), ↑b y * ↑(inc f) (update x i y) = (∫ (x_1 : Space), ↑a x_1 * ↑(sl f i x) x_1) * ∫ (x_1 : Space), ↑b x_1 * ↑(sl f i x) x_1 -/ rfl⟩
    refine ((((((((hTk (sl f i x) (sl f i x)).cm 0.999952).add (hUF (sl f i x) (sl f i x))).add ((hjp (Aop sv (sl f i x)) (sl f i x)).cm (lam s))).add ((hjp (sl f i x) (sl f i x)).cm (-0.15 - eps s))).sub
      (HI.sum (range nq) fun r => (O (po (2*s+1) r) (po (2*s+1) r)).cm (sk s r ^ 2))).sub
      (HI.sum (range nm) fun a => HI.sum (range nm) fun b => (O (po (2*s) a) (po (2*s) b)).cm (hP s a b))).cg (fun y => ?_) rfl).2
    --> y : Space  ⊢ (long)
    simp only [sl_dv, Ai, Aop_ap, sl_ap, Function.update_self, ← Pi.single_neg, upd_add]
  obtain ⟨k, a, b⟩ := K i; obtain ⟨l, c, d⟩ := K j
  --> k : (Fin 5 → Space) → ℝ;  a : HI k (k1 s f i - S.g1 i fun a b => hP s ↑a ↑b)
  --> b : ∀ (x : Fin 5 → Space), ∫ (y : Space), k (update x i y) = kR s (sl f i x);  l : (Fin 5 → Space) → ℝ
  --> c : HI l (k1 s f j - S.g1 j fun a b => hP s ↑a ↑b)
  --> d : ∀ (x : Fin 5 → Space), ∫ (y : Space), l (update x j y) = kR s (sl f j x)
  have v := (Rf_tem hF (l := fun x : Cfg => x i - x j) (by fun_prop)).md ff
  --> v : Dec fun x => (Rf (‖x i - x j‖ ^ 2))⁻¹ * (↑f x * ↑f x)
  have w := HI.sum (range nm ×ˢ range nm) fun u => HI.sum (range nm ×ˢ range nm) fun v =>
    (hip (inc f) (Op i (po (2*s) u.1) (po (2*s) v.1) (Op j (po (2*s) u.2) (po (2*s) v.2) (inc f)))).cm (W2 s u.1 u.2 v.1 v.2 + W2 s u.2 u.1 v.2 v.1)
  refine le_of_eq_of_le ?_ (sub_nonneg.1 (slice2 h ((((a.cm (1/4)).add (c.cm (1/4))).add v.hi).sub w) fun x => ?_))
  --> ⊢ … = ∑ i_1 ∈ range nm ×ˢ range nm, ∑ i_2 ∈ range nm ×ˢ range nm, (W2 s i_1.1 i_1.2 i_2.1 i_2.2 + W2 s i_1.2 i_1.1 i_2.2 i_2.1) * (ip (inc f)) ((Op i (po (2 * s) i_1.1) (po (2 * s) i_2.1)) ((Op j (po (2 * s) i_1.2) (po (2 * s) i_2.2)) (inc f)))
  · rw [S.g2_sw h, ← St.g2_add]; simp only [sum_product]; simp only [sum_range]; /-> ⊢ (S.g2 i j fun a b c d => W2 s ↑a ↑b ↑c ↑d + W2 s ↑b ↑a ↑d ↑c) = ∑ i_1, ∑ i_2, ∑ i_3, ∑ i_4, (W2 s ↑i_1 ↑i_2 ↑i_3 ↑i_4 + W2 s ↑i_2 ↑i_1 ↑i_4 ↑i_3) * (ip (inc f)) ((Op i (po (2 * s) ↑i_1) (po (2 * s) ↑i_3)) ((Op j (po (2 * s) ↑i_2) (po (2 * s) ↑i_4)) (inc f))) -/ rfl
  --> x : Cfg
  --> ⊢ 0 ≤ ∫ (p : PP), 1 / 4 * k (u2 x i j p) + 1 / 4 * l (u2 x i j p) + (Rf (‖u2 x i j p i - u2 x i j p j‖ ^ 2))⁻¹ * (↑f (u2 x i j p) * ↑f (u2 x i j p)) - ∑ i_1 ∈ range nm ×ˢ range nm, ∑ i_2 ∈ range nm ×ˢ range nm, (W2 s i_1.1 i_1.2 i_2.1 i_2.2 + W2 s i_1.2 i_1.1 i_2.2 i_2.1) * (↑(inc f) (u2 x i j p) * ↑((Op i (po (2 * s) i_1.1) (po (2 * s) i_2.1)) ((Op j (po (2 * s) i_1.2) (po (2 * s) i_2.2)) (inc f))) (u2 x i j p))
  let z (a b : ℕ) := ∫ p : PP, (po (2*s) a).1 p.1 * (po (2*s) b).1 p.2 * f.1 (u2 x i j p)
  have O : ∀ a b c d, HI (fun p => (inc f).1 (u2 x i j p) * (Op i (po (2*s) a) (po (2*s) c) (Op j (po (2*s) b) (po (2*s) d) (inc f))).1 (u2 x i j p)) (z a b * z c d) := fun a b c d =>
    ((((sd (po (2*s) a)).pr (sd (po (2*s) b))).mul ((sd f).u2 h x)).hi.cm (z c d)).cg (fun p => by
      --> a b c d : ℕ;  p : PP
      --> ⊢ z c d * (↑(po (2 * s) a) p.1 * ↑(po (2 * s) b) p.2 * ↑f (u2 x i j p)) = ↑(inc f) (u2 x i j p) * ↑((Op i (po (2 * s) a) (po (2 * s) c)) ((Op j (po (2 * s) b) (po (2 * s) d)) (inc f))) (u2 x i j p)
      have : ∀ q, u2 (u2 x i j p) i j q = u2 x i j q := fun q => by funext k; simp only [u2, Function.update_apply]; /-> a✝ : HI k✝ (k1 s f i - S.g1 i fun a b => hP s ↑a ↑b);  b✝ : ∀ (x : Fin 5 → Space), ∫ (y : Space), k✝ (update x i y) = kR s (sl f i x);  q : PP;  k : Fin 5  ⊢ (if k = j then q.2 else if k = i then q.1 else if k = j then p.2 else if k = i then p.1 else x k) = if k = j then q.2 else if k = i then q.1 else x k -/ split_ifs <;> rfl
      simp only [Op2 h, this, u2i h, u2j, inc_ap, z]; ring) (mul_comm _ _)
  rw [(((((a.1.u2 h x).hi.cm (1/4)).add ((c.1.u2 h x).hi.cm (1/4))).add (v.u2 h x).hi).sub (HI.sum (range nm ×ˢ range nm) fun u => HI.sum (range nm ×ˢ range nm) fun v =>
    (O u.1 u.2 v.1 v.2).cm (W2 s u.1 u.2 v.1 v.2 + W2 s u.2 u.1 v.2 v.1))).2, sub_nonneg]
  --> ⊢ ∑ i ∈ range nm ×ˢ range nm, ∑ i_1 ∈ range nm ×ˢ range nm, (W2 s i.1 i.2 i_1.1 i_1.2 + W2 s i.2 i.1 i_1.2 i_1.1) * (z i.1 i.2 * z i_1.1 i_1.2) ≤ ((1 / 4 * ∫ (x_1 : PP), k (u2 x i j x_1)) + 1 / 4 * ∫ (x_1 : PP), l (u2 x i j x_1)) + ∫ (x_1 : PP), (Rf (‖u2 x i j x_1 i - u2 x i j x_1 j‖ ^ 2))⁻¹ * (↑f (u2 x i j x_1) * ↑f (u2 x i j x_1))
  refine (Dcond hF hs z).trans (blocks hF hs z _ fun ι I e p q hp hq => pair1 hF hs I e p q hp hq ((sd f).u2 h x) (a.1.u2 h x) (c.1.u2 h x) (v.u2 h x) (fun z => ?_)
    (fun z => ⟨sl f j (update x i z), fun _ => rfl, d (update x i z)⟩) fun p => by simp only [u2i h, u2j])
  --> O : ∀ (a b c d : ℕ), HI … (z✝ a b * z✝ c d);  ι : Type;  I : Finset ι;  e : ι → ℝ;  p q : ι → ℕ
  --> hp : ∀ (a : ι), p a < n;  hq : ∀ (a : ι), q a < n;  z : Space
  --> ⊢ ∃ f_1, (∀ (y : Space), ↑f_1 y = ↑f (u2 x i j (y, z))) ∧ ∫ (y : Space), k (u2 x i j (y, z)) = kR s f_1
  simp only [← u2s h]; /-> ⊢ ∃ f_1, (∀ (y : Space), ↑f_1 y = ↑f (u2 x j i (y, z).swap)) ∧ ∫ (y : Space), k (u2 x j i (y, z).swap) = kR s f_1 -/ exact ⟨sl f i (update x j z), fun _ => rfl, b (update x j z)⟩

lemma dl_de {n} (a b : Fin n) : dl a b = de a b := by simp [dl, de, Fin.val_inj]
lemma YT_eq (s t e u v) : YT s t e u v = ∑ k ∈ range (yn s t e), yf s t e u k * yf s t e v k := by
  unfold YT YL; split_ifs; /-> h✝ : v ≤ u  ⊢ ∑ k ∈ range (yn s t e), yf s t e u k * yf s t e v k = ∑ k ∈ range (yn s t e), yf s t e u k * yf s t e v k -/ exacts [rfl, by simp only [mul_comm], by omega]
def phi (s m : ℕ) (i : Fin 5) : Orb := po (2*s) (if i.val = 2 then 2 + m else i.val % 3)
lemma sos (hF : Facts) {s} (hs : s < 2) (f : S1 Cfg) (an : Anti (inc f)) : ∃ L, 0 ≤ L ∧ jp f f ≤ L + 12 * ∑ m ∈ range 2, jp (tens (phi s m)) f ^ 2 ∧
    pen s * L ≤ (mkSt hF hs f an).Lin (W0 s) (fun a b => hP s a b) fun a b c d => W2 s a b c d := by
  obtain ⟨p1, p2⟩ := (mkSt hF hs f an).Pen (Fin.castLE hF.1.2.2.1) (Fin.castLE_injective _)
  --> p1 : 0 ≤ (mkSt hF hs f an).Lin 5 (fun a b => -1 * (de a b * (de (Fin.castLE ⋯ 0) a + de (Fin.castLE ⋯ 1) a + (de (Fin.castLE ⋯ 2) a + de (Fin.castLE ⋯ 3) a)))) fun a b c d => 0.5 * (de b d * (de a c * ((de (Fin.castLE ⋯ 2) a + de (Fin.castLE ⋯ 3) a) * (de (Fin.castLE ⋯ 2) b + de (Fin.castLE ⋯ 3) b))))
  refine ⟨_, p1, p2.trans_eq ?_, ?_⟩
  · refine congrArg₂ HAdd.hAdd rfl (congrArg (12 * ·) (Eq.trans ?_ (sum_range _).symm)); refine sum_congr rfl fun m _ => ?_
    --> m : Fin 2;  x✝ : m ∈ univ
    --> ⊢ (ip (inc (tens fun i => (mkSt hF hs f an).p (Fin.castLE ⋯ (![0, 1, m.succ.succ, 0, 1] i))))) (mkSt hF hs f an).f ^ 2 = (jp (tens (phi s ↑m))) f ^ 2
    refine congrArg (fun g => jp (tens g) f ^ 2) (funext fun i => ?_); /-> i : Fin 5  ⊢ (mkSt hF hs f an).p (Fin.castLE ⋯ (![0, 1, m.succ.succ, 0, 1] i)) = phi s (↑m) i -/ fin_cases i <;> fin_cases m <;> rfl
  --> ⊢ (pen s * (mkSt hF hs f an).Lin 5 (fun a b => -1 * (de a b * (de (Fin.castLE ⋯ 0) a + de (Fin.castLE ⋯ 1) a + (de (Fin.castLE ⋯ 2) a + de (Fin.castLE ⋯ 3) a)))) fun a b c d => 0.5 * (de b d * (de a c * ((de (Fin.castLE ⋯ 2) a + de (Fin.castLE ⋯ 3) a) * (de (Fin.castLE ⋯ 2) b + de (Fin.castLE ⋯ 3) b))))) ≤ …
  clear p1 p2; generalize mkSt hF hs f an = S
  --> S : St (Fin nm)
  --> ⊢ (pen s * S.Lin 5 … …) ≤ S.Lin (W0 s) (fun a b => hP s ↑a ↑b) fun a b c d => W2 s ↑a ↑b ↑c ↑d
  obtain ⟨z1, z2, -⟩ := (fct% hF 13) s hs
  --> z1 : psd nm fun a b => ZM s a b;  z2 : psd nm fun a b => hP s a b - W1 s a b
  let B (t e k a b : ℕ) := if pp s a b = e then yf s t e (yp s a b) k else 0
  have hB : ∀ t a b c d, ∑ e ∈ range 2, ∑ k ∈ range (yn s t e), B t e k a b * B t e k c d = YG s t a b c d := fun t a b c d => by
    --> t a b c d : ℕ  ⊢ ∑ e ∈ range 2, ∑ k ∈ range (yn s t e), B t e k a b * B t e k c d = YG s t a b c d
    rw [sum_eq_single_of_mem (pp s a b) (mem_range.2 (Nat.mod_lt _ two_pos)) fun e _ h => by simp [B, h.symm], YG, YT_eq]
    --> ⊢ ∑ k ∈ range (yn s t (pp s a b)), B t (pp s a b) k a b * B t (pp s a b) k c d = if pp s a b = pp s c d then ∑ k ∈ range (yn s t (pp s a b)), yf s t (pp s a b) (yp s a b) k * yf s t (pp s a b) (yp s c d) k else 0
    by_cases h : pp s a b = pp s c d; simp [B, h]; /-> h : ¬pp s a b = pp s c d -/ simp [B, h, Ne.symm h]
  have hB' : ∀ t b d, ∑ e ∈ range 2, ∑ k ∈ range (yn s t e), ∑ a : Fin nm, B t e k a b * B t e k a d = ∑ a : Fin nm, YG s t a b a d := fun t b d => by
    --> t b d : ℕ
    --> ⊢ ∑ e ∈ range 2, ∑ k ∈ range (yn s t e), ∑ a, B t e k (↑a) b * B t e k (↑a) d = ∑ a, YG s t (↑a) b (↑a) d
    simp only [← hB]; /-> ⊢ … = ∑ x, ∑ e ∈ range 2, ∑ k ∈ range (yn s t e), B t e k (↑x) b * B t e k (↑x) d -/ exact (sum_congr rfl fun _ _ => sum_comm).trans sum_comm
  have a0 := (St.Ok.sum (range 2) fun e => St.Ok.sum (range (yn s 0 e)) fun k => S.G0 (fun a b => B 0 e k a b) (dl e 0 * yf s 0 e 1 k)).cg (c' := YT s 0 0 1 1)
    (o' := fun b d : Fin nm => ∑ a : Fin nm, YG s 0 a b a d + -2 * if pp s b d = 0 then YT s 0 0 (yp s b d) 1 else 0) (by simp [sum_range_succ, dl, YT_eq])
    (fun b d => by simp only [sum_add_distrib, hB', mul_assoc (-2 : ℝ), ← mul_sum]; congr 2; simp [sum_range_succ, dl, YT_eq, B, mul_comm]) fun a b c d => hB 0 c a b d
  --> a0 : S.Ok (YT s 0 0 1 1) (fun b d => ∑ a, YG s 0 ↑a ↑b ↑a ↑d + -2 * if pp s ↑b ↑d = 0 then YT s 0 0 (yp s ↑b ↑d) 1 else 0) fun a b c d => YG s 0 ↑c ↑a ↑b ↑d
  have a1 := St.Ok.sum (range 2) fun e => St.Ok.sum (range (yn s 1 e)) fun k => S.G1 fun a b => B 1 e k a b
  --> a1 : S.Ok (∑ k ∈ range 2, ∑ k ∈ range (yn s 1 k), 0) (fun a b => ∑ k ∈ range 2, ∑ k_1 ∈ range (yn s 1 k), 3 * ∑ a_1, B 1 k k_1 ↑a_1 ↑a * B 1 k k_1 ↑a_1 ↑b) fun a b c d => ∑ k ∈ range 2, ∑ k_1 ∈ range (yn s 1 k), (-1 * (B 1 k k_1 ↑c ↑a * B 1 k k_1 ↑b ↑d) + -2 * (B 1 k k_1 ↑d ↑a * B 1 k k_1 ↑b ↑c))
  simp only [sum_add_distrib, ← mul_sum _ _ (-1 : ℝ), ← mul_sum _ _ (-2 : ℝ), ← mul_sum _ _ (3 : ℝ), hB, hB'] at a1
  --> a1 : S.Ok … (fun a b => 3 * ∑ a_1, YG s 1 ↑a_1 ↑a ↑a_1 ↑b) fun a b c d => -1 * YG s 1 ↑c ↑a ↑b ↑d + -2 * YG s 1 ↑d ↑a ↑b ↑c
  have a2 := (St.Ok.sum (range (sz 21)) fun k => S.Q (fun a b => FQ s a b k) fun a b => by simp only [FQ, pp_c s a, add_comm]).cg (c' := ∑ a : Fin nm, ∑ b : Fin nm, YQ s a b a b)
    (o' := fun b d : Fin nm => -1 * ∑ a : Fin nm, YQ s b a d a) (w' := fun a b c d : Fin nm => 0.5 * YQ s a b c d) (sum_comm.trans (sum_congr rfl fun _ _ => sum_comm))
    (fun _ _ => by rw [← mul_sum, sum_comm]; rfl) fun _ _ _ _ => (mul_sum ..).symm
  --> a2 : S.Ok (∑ a, ∑ b, YQ s ↑a ↑b ↑a ↑b) (fun b d => -1 * ∑ a, YQ s ↑b ↑a ↑d ↑a) fun a b c d => 0.5 * YQ s ↑a ↑b ↑c ↑d
  obtain ⟨Z, hZ⟩ := psd_fac z1 fun a b => by simp only [ZM, pp_c s a, add_comm]
  --> Z : ℕ → ℕ → ℝ;  hZ : ∀ i < nm, ∀ j < nm, ZM s i j = ∑ k ∈ range nm, Z i k * Z j k
  have a3 := St.Ok.sum (range nm) fun k => S.Z fun a => Z a k
  --> a3 : S.Ok (∑ k ∈ range nm, 0) (fun a b => ∑ k ∈ range nm, 4 * (Z (↑a) k * Z (↑b) k)) fun a b c d => ∑ k ∈ range nm, -1 * (de b d * (Z (↑a) k * Z (↑c) k))
  simp only [← mul_sum _ _ (-1 : ℝ), ← mul_sum _ _ (4 : ℝ), ← mul_sum _ _ (de _ _), ← hZ _ (Fin.is_lt _) _ (Fin.is_lt _)] at a3
  --> a3 : S.Ok (∑ k ∈ range nm, 0) (fun a b => 4 * ZM s ↑a ↑b) fun a b c d => -1 * (de b d * ZM s ↑a ↑c)
  have a4 : S.Ok 0 (fun a b => hP s a b - W1 s a b) fun _ _ _ _ => 0 := by
    obtain ⟨Z, hZ⟩ := psd_fac (n := nm) (M := fun a b => (hP s a b - W1 s a b) + (hP s b a - W1 s b a)) (fun x => by
      --> x : ℕ → ℝ
      simp only [mul_add, add_mul, sum_add_distrib]
      exact add_nonneg (z2 x) ((z2 x).trans_eq (sum_comm.trans (sum_congr rfl fun _ _ => sum_congr rfl fun _ _ => by ring)))) fun _ _ => add_comm _ _
    --> hZ✝ : ∀ i < nm, ∀ j < nm, ZM s i j = ∑ k ∈ range nm, Z✝ i k * Z✝ j k
    --> hZ : ∀ i < nm, ∀ j < nm, hP s i j - W1 s i j + (hP s j i - W1 s j i) = ∑ k ∈ range nm, Z i k * Z j k
    have := (St.Ok.sum (range nm) fun k => S.One fun a => Z a k).1
    --> this : 0 ≤ S.Lin (∑ k ∈ range nm, 0) (fun a b => ∑ k ∈ range nm, Z (↑a) k * Z (↑b) k) fun a b c d => ∑ k ∈ range nm, 0
    have e : ∀ i, S.g1 i (fun a b => hP s b a - W1 s b a) = S.g1 i fun a b => hP s a b - W1 s a b := fun i =>
      sum_comm.trans (sum_congr rfl fun _ _ => sum_congr rfl fun _ _ => by rw [← S.adj, ipS.symm])
    constructor; simp [← hZ _ (Fin.is_lt _) _ (Fin.is_lt _), St.Lin, St.g1_add, e, St.g2, s4, sum_add_distrib] at this ⊢; /-> this : 0 ≤ ∑ x, S.g1 x fun a b => hP s ↑a ↑b - W1 s ↑a ↑b  ⊢ 0 ≤ ∑ x, S.g1 x fun a b => hP s ↑a ↑b - W1 s ↑a ↑b -/ linarith
  --> a4 : S.Ok 0 (fun a b => hP s ↑a ↑b - W1 s ↑a ↑b) fun x x_1 x_2 x_3 => 0
  have a5 := St.Ok.sum univ fun k : Fin nm => (S.Pau k).mul (abs_nonneg (pau s k))
  --> a5 : S.Ok (∑ k, |pau s ↑k| * 10) (fun a b => ∑ k, |pau s ↑k| * (-2 * (de a b * 1) + -4 * (de a b * de k a))) fun a b c d => ∑ k, |pau s ↑k| * (de b d * (de a c * de k a))
  replace a5 := a5.cg (o' := fun a b : Fin nm => -de a b * (2 * ∑ k : Fin nm, |pau s k| + 4 * |pau s a|)) (w' := fun a b c d : Fin nm => de b d * de a c * |pau s a|) (sum_mul ..).symm
    (fun a b => by by_cases h : a = b <;> simp [de, h, mul_add, sum_add_distrib, ← sum_mul]; ring) fun a b c d => by simp [de]
  --> a5 : S.Ok ((∑ i, |pau s ↑i|) * 10) (fun a b => -de a b * (2 * ∑ k, |pau s ↑k| + 4 * |pau s ↑a|)) fun a b c d => de b d * de a c * |pau s ↑a|
  rw [← sub_nonneg, sub_eq_add_neg, ← neg_mul, St.Lin_mul, St.Lin_add]
  --> ⊢ 0 ≤ S.Lin (W0 s + -pen s * 5) (fun a b => hP s ↑a ↑b + -pen s * (-1 * …)) fun a b c d => W2 s ↑a ↑b ↑c ↑d + -pen s * (0.5 * …)
  refine (((((((a0.add a1).add a2).add a3).add a4).add a5).add (S.Nu.mul (abs_nonneg (cs s 6)))).cg ?_ (fun a b => ?_) fun a b c d => ?_).1
  --> ⊢ YT s 0 0 1 1 + ∑ k ∈ range 2, ∑ k ∈ range (yn s 1 k), 0 + ∑ a, ∑ b, YQ s ↑a ↑b ↑a ↑b + ∑ k ∈ range nm, 0 + 0 + (∑ i, |pau s ↑i|) * 10 + |cs s 6| * 20 = W0 s + -pen s * 5
  · simp only [W0, sum_const_zero]; simp only [sum_range]; /-> ⊢ YT s 0 0 1 1 + 0 + ∑ a, ∑ b, YQ s ↑a ↑b ↑a ↑b + 0 + 0 + (∑ i, |pau s ↑i|) * 10 + |cs s 6| * 20 = YT s 0 0 1 1 + ∑ a, ∑ b, YQ s ↑a ↑b ↑a ↑b + 20 * |cs s 6| + 10 * ∑ i, |pau s ↑i| + 5 * pen s + -pen s * 5 -/ ring
  --> a b : Fin nm
  --> ⊢ (∑ a_1, YG s 0 ↑a_1 ↑a ↑a_1 ↑b + -2 * if pp s ↑a ↑b = 0 then YT s 0 0 (yp s ↑a ↑b) 1 else 0) + 3 * ∑ a_1, YG s 1 ↑a_1 ↑a ↑a_1 ↑b + -1 * ∑ a_1, YQ s ↑a ↑a_1 ↑b ↑a_1 + 4 * ZM s ↑a ↑b + (hP s ↑a ↑b - W1 s ↑a ↑b) + -de a b * (2 * ∑ k, |pau s ↑k| + 4 * |pau s ↑a|) + |cs s 6| * (-8 * (de a b * 1)) = …
  · simp only [W1, sum_range, sum_add_distrib, sum_sub_distrib, ← mul_sum, ← dl_de, isx]; split_ifs <;> simp <;> ring
  --> a b c d : Fin nm
  --> ⊢ YG s 0 ↑c ↑a ↑b ↑d + (-1 * YG s 1 ↑c ↑a ↑b ↑d + -2 * YG s 1 ↑d ↑a ↑b ↑c) + 0.5 * YQ s ↑a ↑b ↑c ↑d + -1 * (de b d * ZM s ↑a ↑c) + 0 + de b d * de a c * |pau s ↑a| + |cs s 6| * (de b d * (de a c * 1)) = …
  · simp only [W2, ← dl_de, isx]; rw [dl.eq_1 b d]; split_ifs <;> simp <;> ring
end Pf
end
noncomputable section
open MeasureTheory Finset Numerics
open Function (update)
set_option maxHeartbeats 1000000
namespace Pf
lemma cou_eq (x : Cfg) : coulomb nuclei x = ∑ i, (∑ j ∈ Iio i, 1 / ‖x i - x j‖ - ∑ a ∈ range 3, chg a * (1 / ‖x i - mk3 (nuc a)‖)) := by
  refine sum_congr rfl fun i _ => ?_; /-> i : Fin 5;  x✝ : i ∈ univ  ⊢ ∑ j < i, 1 / ‖x i - x j‖ - (List.map (fun n => n.1 / ‖x i - n.2‖) nuclei).sum = ∑ j < i, 1 / ‖x i - x j‖ - … -/ simp [nuclei, sum_range_succ, chg, mk3, nuc, div_eq_mul_inv, add_assoc]
lemma cou_int {F : Cfg → ℝ} (h : Dec F) : Integrable (fun x => coulomb nuclei x * F x) ∧ ∫ x, coulomb nuclei x * F x =
    ∑ i, ((∑ j ∈ Iio i, ∫ x : Cfg, 1 / ‖x i - x j‖ * F x) - ∑ a ∈ range 3, chg a * ∫ x : Cfg, 1 / ‖x i - mk3 (nuc a)‖ * F x) := by
  have a := fun (i j : Fin 5) (k : j ∈ Iio i) => (couE (mem_Iio.1 k).ne).wt F h
  --> a : ∀ (i j : Fin 5), j ∈ Iio i → Integrable (fun x => (fun x => 1 / ‖x i - x j‖) x * F x) volume
  have b := fun i a (_ : a ∈ range 3) => ((couN i (mk3 (nuc a))).wt F h).const_mul (chg a)
  --> b : ∀ (i : Fin 5), ∀ a ∈ range 3, Integrable (fun x => chg a * ((fun x => 1 / ‖x i - mk3 (nuc a)‖) x * F x)) volume
  have c := fun i (_ : i ∈ univ) => (integrable_finset_sum _ (a i)).sub' (integrable_finset_sum _ (b i))
  --> c : ∀ i ∈ univ, Integrable (fun a => ∑ i_1 < i, (fun x => 1 / ‖x i - x i_1‖) a * F a - ∑ i_1 ∈ range 3, chg i_1 * ((fun x => 1 / ‖x i - mk3 (nuc i_1)‖) a * F a)) volume
  simp only [cou_eq, sum_mul, sub_mul, mul_assoc]
  --> ⊢ Integrable (fun x => ∑ x_1, (∑ i < x_1, 1 / ‖x x_1 - x i‖ * F x - ∑ x_2 ∈ range 3, chg x_2 * (1 / ‖x x_1 - mk3 (nuc x_2)‖ * F x))) volume ∧ ∫ (x : Fin 5 → Space), ∑ x_1, (∑ i < x_1, 1 / ‖x x_1 - x i‖ * F x - ∑ x_2 ∈ range 3, chg x_2 * (1 / ‖x x_1 - mk3 (nuc x_2)‖ * F x)) = …
  refine ⟨integrable_finset_sum _ c, (integral_finset_sum _ c).trans (sum_congr rfl fun i _ => ?_)⟩
  --> i : Fin 5;  x✝ : i ∈ univ
  --> ⊢ ∫ (a : Cfg), ∑ i_1 < i, (fun x => 1 / ‖x i - x i_1‖) a * F a - ∑ i_1 ∈ range 3, chg i_1 * ((fun x => 1 / ‖x i - mk3 (nuc i_1)‖) a * F a) = … - …
  rw [integral_sub (integrable_finset_sum _ (a i)) (integrable_finset_sum _ (b i)), integral_finset_sum _ (a i), integral_finset_sum _ (b i)]; /-> ⊢ (∑ i_1 < i, ∫ (a : Cfg), …) - ∑ i_1 ∈ range 3, ∫ (a : Cfg), … = … -/ simp only [integral_const_mul]
lemma cou_wt : Wt (coulomb (N := 5) nuclei) := fun _ h => (cou_int h).1
def En : BF (S1 Cfg) := ∑ i, Ti i + (wf (E := Cfg) _ cou_wt).compl₁₂ inc inc
lemma En_ap (f g) : En f g = ∑ i, Ti i f g + ∫ x, coulomb nuclei x * (f.1 x * g.1 x) := by simp [En, wf_ap]
lemma En_eq (f g) : En f g = ∑ i, (Ti i f g + ((∑ j ∈ Iio i, ∫ x : Cfg, 1 / ‖x i - x j‖ * (f.1 x * g.1 x)) - ∑ a ∈ range 3, chg a * ∫ x : Cfg, 1 / ‖x i - mk3 (nuc a)‖ * (f.1 x * g.1 x))) := by
  rw [En_ap, (cou_int ((sd f).mul (sd g))).2, sum_add_distrib]
lemma En_symm (f g) : En f g = En g f := by simp only [En_ap, ← (hTi _ _ _).2, mul_comm]
lemma iio (F : Fin 5 → Fin 5 → ℝ) : ∑ i, ∑ j ∈ Iio i, F i j = F 1 0 + F 2 0 + F 2 1 + F 3 0 + F 3 1 + F 3 2 + F 4 0 + F 4 1 + F 4 2 + F 4 3 := by
  simp only [← filter_gt_eq_Iio, sum_filter, Fin.sum_univ_five]; simp; ring
lemma sq5 (F : Fin 5 → Fin 5 → ℝ) (h : ∀ i j, F i j = F j i) : ∑ i, ∑ j, F i j = 2 * ∑ i, ∑ j ∈ Iio i, F i j + ∑ i, F i i := by
  rw [iio]; simp only [Fin.sum_univ_five]; /-> ⊢ F 0 0 + F 0 1 + F 0 2 + F 0 3 + F 0 4 + (F 1 0 + F 1 1 + F 1 2 + F 1 3 + F 1 4) + (F 2 0 + F 2 1 + F 2 2 + F 2 3 + F 2 4) + (F 3 0 + F 3 1 + F 3 2 + F 3 3 + F 3 4) + (F 4 0 + F 4 1 + F 4 2 + F 4 3 + F 4 4) = 2 * (F 1 0 + F 2 0 + F 2 1 + F 3 0 + F 3 1 + F 3 2 + F 4 0 + F 4 1 + F 4 2 + F 4 3) + (F 0 0 + F 1 1 + F 2 2 + F 3 3 + F 4 4) -/ linarith [h 0 1, h 0 2, h 0 3, h 0 4, h 1 2, h 1 3, h 1 4, h 2 3, h 2 4, h 3 4]
def Us : Orb := lc nc (fun a => uc (nw + a)) fun a => (gU (nw + a)).f
lemma nuc_bd (hF : Facts) (f : S1 Cfg) (i) : ∑ a ∈ range 3, chg a * ∫ x : Cfg, 1 / ‖x i - mk3 (nuc a)‖ * (f.1 x * f.1 x) ≤
    0.000048 * Ti i f f + 0.15 * jp f f + (∫ x : Cfg, Us.1 (x i) * (f.1 x * f.1 x)) - ∫ x : Cfg, Uf.1 (x i) * (f.1 x * f.1 x) := by
  have ff := (sd f).mul (sd f)
  --> ff : Dec fun x => ↑f x * ↑f x
  have h := ((((hTi i f f).cm 0.000048).add ((hjp f f).cm 0.15)).add (((sd Us).tc (continuous_apply i)).md ff).hi).sub (((sd Uf).tc (continuous_apply i)).md ff).hi
  --> h : HI (fun x => 48e-6 * (1 / 2 * ∑ k, ↑((dv (Pi.single i (ev k))) f) x * ↑((dv (Pi.single i (ev k))) f) x) + 0.15 * (↑f x * ↑f x) + ↑Us (x i) * (↑f x * ↑f x) - ↑Uf (x i) * (↑f x * ↑f x)) ((48e-6 * ((Ti i) f) f + 0.15 * (jp f) f + ∫ (x : Cfg), ↑Us (x i) * (↑f x * ↑f x)) - ∫ (x : Cfg), ↑Uf (x i) * (↑f x * ↑f x))
  have b := fun a (_ : a ∈ range 3) => ((couN i (mk3 (nuc a))).wt _ ff).const_mul (chg a)
  --> b : ∀ a ∈ range 3, Integrable (fun x => chg a * ((fun x => 1 / ‖x i - mk3 (nuc a)‖) x * (↑f x * ↑f x))) volume
  have := slice (h.1.int.sub' (integrable_finset_sum _ b)) i fun x => by
    --> x : Fin 5 → Space  ⊢ (long)
    have ee := (sd (sl f i x)).mul (sd (sl f i x))
    --> ee : Dec fun x_1 => ↑(sl f i x) x_1 * ↑(sl f i x) x_1  ⊢ (long)
    have b := fun a (_ : a ∈ range 3) => ((cou1 (mk3 (nuc a))).wt _ ee).const_mul (chg a)
    --> b : ∀ a ∈ range 3, Integrable (fun x_2 => chg a * ((fun x => 1 / ‖x - mk3 (nuc a)‖) x_2 * (↑(sl f i x) x_2 * ↑(sl f i x) x_2))) volume
    --> ⊢ (long)
    simp only [Function.update_self, ← sl_dv, ← sl_ap]; generalize sl f i x = e at *
    --> e : ↥Orb;  ee : Dec fun x => ↑e x * ↑e x
    --> b : ∀ a ∈ range 3, Integrable (fun x => chg a * ((fun x => 1 / ‖x - mk3 (nuc a)‖) x * (↑e x * ↑e x))) volume
    --> ⊢ 0 ≤ ∫ (y : Space), 48e-6 * (1 / 2 * ∑ x, ↑((dv (ev x)) e) y * ↑((dv (ev x)) e) y) + 0.15 * (↑e y * ↑e y) + ↑Us y * (↑e y * ↑e y) - ↑Uf y * (↑e y * ↑e y) - ∑ x ∈ range 3, chg x * (1 / ‖y - mk3 (nuc x)‖ * (↑e y * ↑e y))
    have w : ∀ a, Dec fun y => Wn a (qd (nuc a) y) := fun a => Dec.sum _ fun m => by split_ifs; /-> a m : ℕ;  h✝ : own m % 3 = a  ⊢ Dec fun y => -uc m * hk (uw m) (qd (nuc a) y) -/ exacts [(Ga.de ⟨uw m, nuc a, (gU m).pos⟩).cm _, .zero]
    have k := (((hTk e e).cm 0.000048).add ((hjp e e).cm 0.15)).add (HI.sum (range 3) fun a => ((w a).mul ee).hi)
    --> k : HI (fun x => 48e-6 * (1 / 2 * ∑ k, ↑((dv (ev k)) e) x * ↑((dv (ev k)) e) x) + 0.15 * (↑e x * ↑e x) + ∑ i ∈ range 3, Wn i (qd (nuc i) x) * (↑e x * ↑e x)) (48e-6 * (Tk e) e + 0.15 * (jp e) e + ∑ i ∈ range 3, ∫ (x : Space), Wn i (qd (nuc i) x) * (↑e x * ↑e x))
    have u : ∀ y, Uf.1 y = Us.1 y - ∑ a ∈ range 3, Wn a (qd (nuc a) y) := fun y => by
      --> y : Space  ⊢ ↑Uf y = ↑Us y - ∑ a ∈ range 3, Wn a (qd (nuc a) y)
      unfold Wn; rw [Uf, Us, lc_ap, lc_ap, nu, sum_range_add, sum_comm, sub_eq_neg_add, ← sum_neg_distrib]; congr 1; refine sum_congr rfl fun m hm => ?_
      --> m : ℕ;  hm : m ∈ range nw
      --> ⊢ uc m * ↑(gU m).f y = -∑ x ∈ range 3, if own m % 3 = x then -uc m * hk (uw m) (qd (nuc x) y) else 0
      simp [Nat.mod_lt, Ga.ap, gU, show ux m = nuc (own m % 3) from funext fun d => if_pos (mem_range.1 hm)]
    have := sum_le_sum (s := range 3) fun a ha => hardy (nuc a) e (fun d => Wn a d + chg a * 0.025) (mul_nonneg (chg_pos a).le (by norm_num)) ((Wn_anti a).add_const _) (Wn_ok hF (mem_range.1 ha))
      ((((w a).mul ee).hi.add ((hjp e e).cm (chg a * 0.025))).cg (fun _ => by ring) rfl)
    --> this : ∑ i ∈ range 3, chg i * ∫ (x : Space), 1 / ‖x - mk3 (nuc i)‖ * (↑e x * ↑e x) ≤ ∑ i ∈ range 3, ((∫ (x : Space), Wn i (qd (nuc i) x) * (↑e x * ↑e x)) + chg i * 25e-3 * (jp e) e + 8 * (chg i * 1e-6) * (Tk e) e)
    refine le_of_le_of_eq ?_ ((integral_sub k.1.int (integrable_finset_sum _ b)).symm.trans (integral_congr_ae (.of_forall fun y => by simp only [u, ← sum_mul]; /-> y : Space  ⊢ 48e-6 * (1 / 2 * ∑ k, ↑((dv (ev k)) e) y * ↑((dv (ev k)) e) y) + 0.15 * (↑e y * ↑e y) + (∑ i ∈ range 3, Wn i (qd (nuc i) y)) * (↑e y * ↑e y) - … = 48e-6 * (1 / 2 * ∑ k, ↑((dv (ev k)) e) y * ↑((dv (ev k)) e) y) + 0.15 * (↑e y * ↑e y) + ↑Us y * (↑e y * ↑e y) - (↑Us y - ∑ i ∈ range 3, Wn i (qd (nuc i) y)) * (↑e y * ↑e y) - ∑ x ∈ range 3, chg x * (1 / ‖y - mk3 (nuc x)‖ * (↑e y * ↑e y)) -/ ring)))
    --> ⊢ 0 ≤ (∫ (a : Space), 48e-6 * (1 / 2 * ∑ k, ↑((dv (ev k)) e) a * ↑((dv (ev k)) e) a) + 0.15 * (↑e a * ↑e a) + ∑ i ∈ range 3, Wn i (qd (nuc i) a) * (↑e a * ↑e a)) - ∫ (a : Space), ∑ i ∈ range 3, chg i * ((fun x => 1 / ‖x - mk3 (nuc i)‖) a * (↑e a * ↑e a))
    rw [k.2, integral_finset_sum _ b, sub_nonneg]; simp only [integral_const_mul]; refine this.trans_eq ?_; simp [sum_range_succ, chg]; ring
  --> this : 0 ≤ ∫ (x : Cfg), 48e-6 * (1 / 2 * ∑ k, ↑((dv (Pi.single i (ev k))) f) x * ↑((dv (Pi.single i (ev k))) f) x) + 0.15 * (↑f x * ↑f x) + ↑Us (x i) * (↑f x * ↑f x) - ↑Uf (x i) * (↑f x * ↑f x) - ∑ i_1 ∈ range 3, chg i_1 * ((fun x => 1 / ‖x i - mk3 (nuc i_1)‖) x * (↑f x * ↑f x))
  rw [integral_sub h.1.int (integrable_finset_sum _ b), h.2, integral_finset_sum _ b, sub_nonneg] at this; /-> this : ∑ i_1 ∈ range 3, ∫ (a : Cfg), chg i_1 * (… a * (↑f a * ↑f a)) ≤ (48e-6 * ((Ti i) f) f + 0.15 * (jp f) f + ∫ (x : Cfg), ↑Us (x i) * (↑f x * ↑f x)) - ∫ (x : Cfg), ↑Uf (x i) * (↑f x * ↑f x) -/ simpa only [integral_const_mul] using this
lemma ee_pt (hF : Facts) (x : Cfg) (h : ∀ i j, j < i → x i - x j ≠ 0) : ∑ i, ∑ j ∈ Iio i, (Rf (‖x i - x j‖^2))⁻¹ + ∑ i, Us.1 (x i) + E0 ≤ ∑ i, ∑ j ∈ Iio i, 1 / ‖x i - x j‖ := by
  have a := sum_le_sum (s := univ) fun i _ => sum_le_sum (s := Iio i) fun j hj => show (Rf (‖x i - x j‖^2))⁻¹ ≤ 1 / ‖x i - x j‖ - sc * hk st (‖x i - x j‖^2) + 0.003 by
    have r := norm_pos_iff.2 (h i j (mem_Iio.1 hj)); obtain ⟨p, q⟩ := Rf_ok hF r.le
    --> r : 0 < ‖x i - x j‖;  p : 0 < Rf (‖x i - x j‖ ^ 2)
    --> q : ‖x i - x j‖ ≤ Rf (‖x i - x j‖ ^ 2) * (1 - ‖x i - x j‖ * (sc * hk st (‖x i - x j‖ ^ 2)) + ‖x i - x j‖ * 3e-3)
    rw [inv_le_iff_one_le_mul₀ p]; refine ((one_le_div r).2 q).trans_eq ?_; /-> ⊢ Rf (‖x i - x j‖ ^ 2) * (1 - ‖x i - x j‖ * (sc * hk st (‖x i - x j‖ ^ 2)) + ‖x i - x j‖ * 3e-3) / ‖x i - x j‖ = (… + 3e-3) * Rf (‖x i - x j‖ ^ 2) -/ field_simp
  --> a : ∑ i, ∑ i_1 < i, (Rf (‖x i - x i_1‖ ^ 2))⁻¹ ≤ ∑ i, ∑ i_1 < i, (1 / ‖x i - x i_1‖ - sc * hk st (‖x i - x i_1‖ ^ 2) + 3e-3)
  obtain ⟨g, hg⟩ : ∃ g : (ℕ → ℝ) → Orb, ∀ a b, jp (g a) (g b) = hk st (ds a b) := ⟨fun c => Ga.f ⟨st/2, c, half_pos st_pos⟩, fun a b => by rw [Ga.jp, Ga.ov, add_halves]⟩
  have b := mul_nonneg sc_pos.le (jpS.pos (∑ i, g (cv (x i)) - lc nc (fun a => uq (nw+a)) fun a => g (up (nw+a))))
  --> b : 0 ≤ sc * (jp (∑ i, g (cv (x i)) - lc nc (fun a => uq (nw + a)) fun a => g (up (nw + a)))) (∑ i, g (cv (x i)) - lc nc (fun a => uq (nw + a)) fun a => g (up (nw + a)))
  have e : E0 = -0.03 - sc / 2 * (5 * hk st 0 + jp (lc nc (fun a => uq (nw+a)) fun a => g (up (nw+a))) (lc nc (fun a => uq (nw+a)) fun a => g (up (nw+a)))) := by simp only [lc_B, hg]; /-> ⊢ E0 = -3e-2 - sc / 2 * (5 * hk st 0 + qf nc nc (fun i j => hk st (ds (up (nw + i)) (up (nw + j)))) (fun a => uq (nw + a)) fun a => uq (nw + a)) -/ rfl
  have u : ∀ y, Us.1 y = sc * jp (g (cv y)) (lc nc (fun a => uq (nw+a)) fun a => g (up (nw+a))) := fun y => by
    --> y : Space  ⊢ ↑Us y = sc * (jp (g (cv y))) (lc nc (fun a => uq (nw + a)) fun a => g (up (nw + a)))
    rw [Us, lc_ap, lc_r, mul_sum]; refine sum_congr rfl fun a ha => ?_
    --> a : ℕ;  ha : a ∈ range nc
    --> ⊢ uc (nw + a) * ↑(gU (nw + a)).f y = sc * (uq (nw + a) * (jp (g (cv y))) (g (up (nw + a))))
    simp [hg, ds_cv, Ga.ap, gU, uc, uw, nu, mem_range.1 ha, st, mul_assoc, show ux (nw+a) = up (nw+a) from funext fun d => if_neg (by omega)]
  rw [jpS.sub] at b; simp only [LinearMap.map_sum₂] at b; simp only [map_sum, hg, ds_cv, qd_cv] at b
  --> b : 0 ≤ sc * (∑ x_1, ∑ x_2, hk st (‖x x_1 - x x_2‖ ^ 2) - 2 * ∑ i, (jp (g (cv (x i)))) (lc nc (fun a => uq (nw + a)) fun a => g (up (nw + a))) + (jp (lc nc (fun a => uq (nw + a)) fun a => g (up (nw + a)))) (lc nc (fun a => uq (nw + a)) fun a => g (up (nw + a))))
  rw [sq5 _ fun i j => by rw [norm_sub_rev]] at b
  --> b : 0 ≤ sc * (2 * ∑ i, ∑ j < i, hk st (‖x i - x j‖ ^ 2) + ∑ i, hk st (‖x i - x i‖ ^ 2) - … + …)
  simp only [iio] at a b ⊢; simp only [Fin.sum_univ_five, u, sub_self, norm_zero, zero_pow two_ne_zero] at b ⊢; linarith
def AF : BF (S1 Cfg) := ∑ i, jp ∘ₗ Ai i
def KF (s : ℕ) : BF (S1 Cfg) := ∑ i, ip.compl₁₂ (Ki s i ∘ₗ inc) inc
lemma AF_ap (f g) : AF f g = ∑ i, jp (Ai i f) g := by simp [AF]
lemma KF_ap (s f g) : KF s f g = ∑ i, ip (Ki s i (inc f)) (inc g) := by simp [KF]
lemma AF_symm (f g) : AF f g = AF g f := by simp only [AF_ap, Ai, Aop_adj _ f, jpS.symm f]
lemma cert (hF : Facts) {s} (hs : s < 2) (f : S1 Cfg) (an : Anti (inc f)) : ∃ L, 0 ≤ L ∧ jp f f ≤ L + 12 * ∑ m ∈ range 2, jp (tens (phi s m)) f ^ 2 ∧
    low s * jp f f + KF s f f + pen s * L ≤ En f f + lam s * AF f f := by
  obtain ⟨L, a, b, c⟩ := sos hF hs f an; refine ⟨L, a, b, ?_⟩; clear a b
  --> L : ℝ
  --> c : pen s * L ≤ (mkSt hF hs f an).Lin (W0 s) (fun a b => hP s ↑a ↑b) fun a b c d => W2 s ↑a ↑b ↑c ↑d
  --> ⊢ low s * (jp f) f + ((KF s) f) f + pen s * L ≤ (En f) f + lam s * (AF f) f
  have ff := (sd f).mul (sd f)
  --> ff : Dec fun x => ↑f x * ↑f x
  have p := sum_le_sum (s := univ) fun i _ => sum_le_sum (s := Iio i) fun j hj => pair2 hF hs f an (mem_Iio.1 hj).ne'
  --> p : ∑ i, ∑ i_1 < i, (((mkSt hF hs f an).g2 i i_1 fun a b c d => W2 s ↑a ↑b ↑c ↑d) + (mkSt hF hs f an).g2 i_1 i fun a b c d => W2 s ↑a ↑b ↑c ↑d) ≤ ∑ i, ∑ i_1 < i, (1 / 4 * (k1 s f i - (mkSt hF hs f an).g1 i fun a b => hP s ↑a ↑b) + 1 / 4 * (k1 s f i_1 - (mkSt hF hs f an).g1 i_1 fun a b => hP s ↑a ↑b) + ∫ (x : Cfg), (Rf (‖x i - x i_1‖ ^ 2))⁻¹ * (↑f x * ↑f x))
  have q := sum_le_sum (s := univ) fun i _ => nuc_bd hF f i
  --> q : ∑ i, ∑ a ∈ range 3, chg a * ∫ (x : Cfg), 1 / ‖x i - mk3 (nuc a)‖ * (↑f x * ↑f x) ≤ ∑ i, ((48e-6 * ((Ti i) f) f + 0.15 * (jp f) f + ∫ (x : Cfg), ↑Us (x i) * (↑f x * ↑f x)) - ∫ (x : Cfg), ↑Uf (x i) * (↑f x * ↑f x))
  have a := fun (i j : Fin 5) (k : j ∈ Iio i) => (couE (mem_Iio.1 k).ne).wt _ ff
  --> a : ∀ (i j : Fin 5), j ∈ Iio i → Integrable (fun x => (fun x => 1 / ‖x i - x j‖) x * (↑f x * ↑f x)) volume
  have h := ((HI.sum univ fun i => HI.sum (Iio i) fun j => ((Rf_tem hF (l := fun x : Cfg => x i - x j) (by fun_prop)).md ff).hi).add
    (HI.sum univ fun i => (((sd Us).tc (continuous_apply i)).md ff).hi)).add ((hjp f f).cm E0)
  --> h : HI (fun x => ∑ i, ∑ i_1 < i, (Rf (‖x i - x i_1‖ ^ 2))⁻¹ * (↑f x * ↑f x) + ∑ i, ↑Us (x i) * (↑f x * ↑f x) + E0 * (↑f x * ↑f x)) (((∑ i, ∑ i_1 < i, ∫ (x : Cfg), (Rf (‖x i - x i_1‖ ^ 2))⁻¹ * (↑f x * ↑f x)) + ∑ i, ∫ (x : Cfg), ↑Us (x i) * (↑f x * ↑f x)) + E0 * (jp f) f)
  have r := integral_mono_ae h.1.int (integrable_finset_sum univ fun i _ => integrable_finset_sum _ (a i)) (by
    --> ⊢ (fun x => ∑ i, ∑ i_1 < i, (Rf (‖x i - x i_1‖ ^ 2))⁻¹ * (↑f x * ↑f x) + ∑ i, ↑Us (x i) * (↑f x * ↑f x) + E0 * (↑f x * ↑f x)) ≤ᵐ[volume] fun a => ∑ i, ∑ i_1 < i, (fun x => 1 / ‖x i - x i_1‖) a * (↑f a * ↑f a)
    have : ∀ᵐ x : Cfg, ∀ i j, j < i → x i - x j ≠ 0 := by simp only [ae_all_iff]; /-> ⊢ ∀ (i i_1 : Fin 5), i_1 < i → ∀ᵐ (a : Cfg), a i - a i_1 ≠ 0 -/ exact fun i j h => (couE h.ne).ae
    refine this.mono fun x hx => ?_; simp only [← sum_mul, ← add_mul]; /-> x : Cfg;  hx : ∀ (i j : Fin 5), j < i → x i - x j ≠ 0  ⊢ (∑ i, ∑ i_1 < i, (Rf (‖x i - x i_1‖ ^ 2))⁻¹ + ∑ i, ↑Us (x i) + E0) * (↑f x * ↑f x) ≤ (∑ i, ∑ i_1 < i, 1 / ‖x i - x i_1‖) * (↑f x * ↑f x) -/ exact mul_le_mul_of_nonneg_right (ee_pt hF x hx) (mul_self_nonneg _))
  --> r : ∫ (x : Cfg), ∑ i, ∑ i_1 < i, (Rf (‖x i - x i_1‖ ^ 2))⁻¹ * (↑f x * ↑f x) + ∑ i, ↑Us (x i) * (↑f x * ↑f x) + E0 * (↑f x * ↑f x) ≤ ∫ (x : Cfg), ∑ i, ∑ i_1 < i, (fun x => 1 / ‖x i - x i_1‖) x * (↑f x * ↑f x)
  rw [h.2, integral_finset_sum _ fun i _ => integrable_finset_sum _ (a i)] at r; simp only [integral_finset_sum _ (a _)] at r
  --> r : ((∑ i, ∑ i_1 < i, ∫ (x : Cfg), …) + ∑ i, ∫ (x : Cfg), ↑Us (x i) * (↑f x * ↑f x)) + E0 * (jp f) f ≤ ∑ x, ∑ x_1 < x, ∫ (a : Cfg), 1 / ‖a x - a x_1‖ * (↑f a * ↑f a)
  have l := mul_le_mul_of_nonneg_right ((fct% hF 13) s hs).2.2 (jpS.pos f)
  --> l : low s * (jp f) f ≤ (E0 + 5 * eps s - W0 s) * (jp f) f
  rw [En_eq, AF_ap, KF_ap, sum_add_distrib, sum_sub_distrib]; rw [St.Lin, show ip (mkSt hF hs f an).f (mkSt hF hs f an).f = jp f f from rfl] at c
  --> c : pen s * L ≤ W0 s * (jp f) f + ∑ i, ∑ j, if i = j then (mkSt hF hs f an).g1 i fun a b => hP s ↑a ↑b else (mkSt hF hs f an).g2 i j fun a b c d => W2 s ↑a ↑b ↑c ↑d
  --> ⊢ low s * (jp f) f + ∑ i, (ip ((Ki s i) (inc f))) (inc f) + pen s * L ≤ ∑ x, ((Ti x) f) f + ((∑ x, ∑ j < x, ∫ (x_1 : Cfg), 1 / ‖x_1 x - x_1 j‖ * (↑f x_1 * ↑f x_1)) - ∑ x, ∑ a ∈ range 3, chg a * ∫ (x_1 : Cfg), 1 / ‖x_1 x - mk3 (nuc a)‖ * (↑f x_1 * ↑f x_1)) + lam s * ∑ i, (jp ((Ai i) f)) f
  simp only [iio] at p r ⊢; simp only [Fin.sum_univ_five, k1, ipS.symm (Ki _ _ _), Fin.reduceEq, ↓reduceIte] at p q r c ⊢; linarith
lemma KFS (hF : Facts) {s} (hs : s < 2) : PS (KF s) := by
  refine ⟨fun f g => by simp [KF_ap, Ki, Op_adj _ _ _ (inc f), ipS.symm (inc f)], fun f => ?_⟩
  --> f : ↥(S1 Cfg)  ⊢ 0 ≤ ((KF s) f) f
  simp only [KF_ap, Ki, LinearMap.sum_apply, LinearMap.map_sum₂, LinearMap.smul_apply, map_smul]
  --> ⊢ 0 ≤ ∑ x, ∑ x_1 ∈ range nq, sk s x_1 ^ 2 • (ip ((Op x (po (2 * s + 1) x_1) (po (2 * s + 1) x_1)) (inc f))) (inc f)
  refine sum_nonneg fun i _ => sum_nonneg fun r hr => mul_nonneg (sq_nonneg _) ((ipS.pos (Op i (po (2*s+1) r) (po (2*s+1) r) (inc f))).trans_eq ?_)
  --> i : Fin 5;  x✝ : i ∈ univ;  r : ℕ;  hr : r ∈ range nq
  --> ⊢ (ip ((Op i (po (2 * s + 1) r) (po (2 * s + 1) r)) (inc f))) ((Op i (po (2 * s + 1) r) (po (2 * s + 1) r)) (inc f)) = (ip ((Op i (po (2 * s + 1) r) (po (2 * s + 1) r)) (inc f))) (inc f)
  have : r < gn (2*s+1) := by simpa [gn] using hr
  rw [← Op_adj, Op_Op, po_on hF (by omega) this this]; /-> ⊢ (ip (dl r r • … (inc f))) (inc f) = … -/ simp [dl]
abbrev Mo := molecule 5 3 nuclei
def gE : ℝ := Mo.groundEnergy - nuclearRepulsion nuclei
lemma energy_eq (f : S1 Cfg) : Mo.energy f.1 = En f f + nuclearRepulsion nuclei * jp f f := by
  have h := (HI.sum univ fun i => hTi i f f).add ((hjp f f).cm (nuclearRepulsion nuclei))
  --> h : HI (fun x => ∑ i, 1 / 2 * ∑ k, ↑((dv (Pi.single i (ev k))) f) x * ↑((dv (Pi.single i (ev k))) f) x + nuclearRepulsion nuclei * (↑f x * ↑f x)) (∑ i, ((Ti i) f) f + nuclearRepulsion nuclei * (jp f) f)
  rw [En_ap, add_right_comm, ← h.2, ← integral_add h.1.int (cou_wt _ ((sd f).mul (sd f)))]; refine integral_congr_ae (.of_forall fun x => ?_)
  --> x : Fin 5 → Space
  --> ⊢ (fun x => kinetic Mo.mass (↑f) x + Mo.potential x * ↑f x ^ 2) x = (fun a => ∑ i, 1 / 2 * ∑ k, ↑((dv (Pi.single i (ev k))) f) a * ↑((dv (Pi.single i (ev k))) f) a + nuclearRepulsion nuclei * (↑f a * ↑f a) + coulomb nuclei a * (↑f a * ↑f a)) x
  simp only [kinetic, molecule, dv_ap, ev, ← sum_div, ← mul_sum, sq]; ring
lemma sm_cpt {f : Cfg → ℝ} (h : ContDiff ℝ (⊤ : ℕ∞) f) (k : HasCompactSupport f) : Sm f := …  -- left out, as it's much like another proof
lemma state {g} (h : Mo.IsState g) : ∃ f : S1 Cfg, g = f.1 ∧ Anti (inc f) ∧ jp f f = 1 :=
  ⟨⟨g, sm_cpt h.1 h.2.1⟩, rfl, (anti_iff _).2 h.2.2.1, (hjp _ _).2.symm.trans (by simpa only [sq] using h.2.2.2)⟩
lemma bddE (hF : Facts) : BddBelow (Mo.energy '' {f | Mo.IsState f}) := by
  refine ⟨22/67 * low 0 + 45/67 * low 1 + nuclearRepulsion nuclei, ?_⟩; rintro _ ⟨g, h, rfl⟩; obtain ⟨f, rfl, a, b⟩ := state h
  --> f : ↥(S1 Cfg);  h : ↑f ∈ {f | Mo.IsState f};  a : Anti (inc f);  b : (jp f) f = 1
  --> ⊢ 22 / 67 * low 0 + 45 / 67 * low 1 + nuclearRepulsion nuclei ≤ Mo.energy ↑f
  have : ∀ s < 2, low s ≤ En f f + lam s * AF f f := fun s hs => by
    --> s : ℕ;  hs : s < 2  ⊢ low s ≤ (En f) f + lam s * (AF f) f
    obtain ⟨L, x, -, y⟩ := cert hF hs f a; rw [b] at y; /-> L : ℝ;  x : 0 ≤ L;  y : low s * 1 + ((KF s) f) f + pen s * L ≤ (En f) f + lam s * (AF f) f -/ linarith [(KFS hF hs).pos f, mul_nonneg (show 0 ≤ pen s from Real.exp_nonneg _) x]
  have x := this 0 two_pos; have y := this 1 one_lt_two; rw [show lam 0 = -0.45 from rfl] at x; rw [show lam 1 = 0.22 from rfl] at y
  --> x : low 0 ≤ (En f) f + -0.45 * (AF f) f;  y : low 1 ≤ (En f) f + 0.22 * (AF f) f
  rw [energy_eq, b]; /-> ⊢ 22 / 67 * low 0 + 45 / 67 * low 1 + nuclearRepulsion nuclei ≤ (En f) f + nuclearRepulsion nuclei * 1 -/ linarith
lemma vari {e : ℝ} (H : ∀ g, Mo.IsState g → e + nuclearRepulsion nuclei ≤ Mo.energy g) (f : S1 Cfg) (an : Anti (inc f)) : e * jp f f ≤ En f f := by
  have cp : ∀ f : S1 Cfg, Anti (inc f) → HasCompactSupport f.1 → e * jp f f - En f f ≤ 0 := fun f an k => by
    --> an✝ : Anti (inc f✝);  k : HasCompactSupport ↑f  ⊢ e * (jp f) f - (En f) f ≤ 0
    rcases (jpS.pos f).eq_or_lt with z | p
    --> z : 0 = (jp f) f
    · have := (((hjp f f).1.1.ae_eq_iff_eq volume continuous_zero).1 ((integral_eq_zero_iff_of_nonneg (fun x => mul_self_nonneg _) (hjp f f).1.int).1 ((hjp f f).2.trans z.symm)))
      --> this : (fun x => ↑f x * ↑f x) = 0
      rw [show f = 0 from Subtype.ext (funext fun x => mul_self_eq_zero.1 (congrFun this x))]; /-> ⊢ e * (jp 0) 0 - (En 0) 0 ≤ 0 -/ simp
    --> p : 0 < (jp f) f
    have n : ∀ B : BF (S1 Cfg), B ((√(jp f f))⁻¹ • f) ((√(jp f f))⁻¹ • f) = B f f / jp f f := fun B => by
      --> B : BF ↥(S1 Cfg)  ⊢ (B ((√((jp f) f))⁻¹ • f)) ((√((jp f) f))⁻¹ • f) = (B f) f / (jp f) f
      simp only [map_smul, LinearMap.smul_apply, smul_eq_mul]; /-> ⊢ (√((jp f) f))⁻¹ * ((√((jp f) f))⁻¹ * (B f) f) = (B f) f / (jp f) f -/ rw [← mul_assoc, ← mul_inv, Real.mul_self_sqrt p.le, inv_mul_eq_div]
    have := H ((√(jp f f))⁻¹ • f).1 ⟨(sm _).cd, k.mul_left (f := fun _ => _), (anti_iff (inc ((√(jp f f))⁻¹ • f))).1 fun i j a b => by simp only [map_smul, an i j a b, smul_neg],
      by simp only [sq]; /-> ⊢ ∫ (x : Fin 5 → Space), ↑((√((jp f) f))⁻¹ • f) x * ↑((√((jp f) f))⁻¹ • f) x = 1 -/ rw [(hjp _ _).2, n, div_self p.ne']⟩
    --> this : e + nuclearRepulsion nuclei ≤ Mo.energy ↑((√((jp f) f))⁻¹ • f)
    rwa [energy_eq, n, n, div_self p.ne', mul_one, add_le_add_iff_right, le_div_iff₀ p, ← sub_nonpos] at this
  obtain ⟨b, b1, b2, b3, b4⟩ : ∃ b : Cfg → ℝ, ContDiff ℝ (⊤ : ℕ∞) b ∧ HasCompactSupport b ∧ b 0 = 1 ∧ ∀ (s : Pm) x, b (x ∘ s) = b x := by
    let c : ContDiffBump (0 : Space) := ⟨1, 2, one_pos, one_lt_two⟩
    refine ⟨fun x => ∏ i, c (x i), contDiff_prod fun i _ => c.contDiff.comp (contDiff_apply ℝ _ i), .intro (isCompact_univ_pi fun _ => c.hasCompactSupport) fun x h => ?_,
      prod_eq_one fun _ _ => c.one_of_mem_closedBall (by simp [c]), fun s x => Equiv.prod_comp s fun i => c (x i)⟩
    --> x : Cfg;  h : x ∉ Set.univ.pi fun x => tsupport ↑c  ⊢ ∏ i, ↑c (x i) = 0
    simp only [Set.mem_univ_pi, not_forall] at h; obtain ⟨i, h⟩ := h; /-> i : Fin 5;  h : x i ∉ tsupport ↑c -/ exact prod_eq_zero (mem_univ i) (image_eq_zero_of_notMem_tsupport h)
  have bs := sm_cpt b1 b2
  --> bs : Sm b
  have : ∀ t : ℝ, ∃ g : S1 Cfg, g.1 = fun x => b (t • x) * f.1 x := fun t => by
    --> t : ℝ  ⊢ ∃ g, ↑g = fun x => b (t • x) * ↑f x
    by_cases h : t = 0; /-> h : t = 0 -/ exact ⟨f, by simp [h, b3]⟩
    --> h : ¬t = 0
    exact ⟨⟨_, sm_cpt ((b1.comp (contDiff_const_smul t)).mul (sm f).cd) (b2.comp_smul h).mul_right⟩, rfl⟩
  choose g hg using this
  --> g : ℝ → ↥(S1 Cfg);  hg : ∀ (t : ℝ), ↑(g t) = fun x => b (t • x) * ↑f x
  have ct : ∀ (w : Cfg → ℝ) (h : Wt w) (u : ℝ → WF) {c p q : Cfg → ℝ}, Dec c → Dec p → Dec q → (∀ t x, (u t).1 x = t * c (t • x) * p x + b (t • x) * q x) → ContinuousAt (fun t => wf w h (u t) (u t)) 0 := by
    intro w h u c p q dc dp dq e; obtain ⟨C, hC⟩ := dc.bd; obtain ⟨D, hD⟩ := bs.dec.bd
    --> H : ∀ (g : (Fin 5 → Space) → ℝ), Mo.IsState g → e✝ + nuclearRepulsion nuclei ≤ Mo.energy g
    --> cp : ∀ (f : ↥(S1 Cfg)), Anti (inc f) → HasCompactSupport ↑f → e✝ * (jp f) f - (En f) f ≤ 0
    --> w : Cfg → ℝ;  h : Wt w;  u : ℝ → ↥WF;  c p q : Cfg → ℝ;  dc : Dec c;  dp : Dec p;  dq : Dec q
    --> e : ∀ (t : ℝ) (x : Cfg), ↑(u t) x = t * c (t • x) * p x + b (t • x) * q x;  C : ℝ
    --> hC : ∀ (x : Cfg), |c x| ≤ C;  D : ℝ;  hD : ∀ (x : Cfg), |b x| ≤ D
    have ab : ∀ {p : Cfg → ℝ}, Dec p → Dec fun x => |p x| := fun h => ⟨h.1.abs, by simpa using h.2⟩
    have d := ((ab dp).cm C).add ((ab dq).cm D); have c1 := dc.1; have c2 := b1.continuous
    --> d : Dec fun x => C * |p x| + D * |q x|;  c1 : Continuous c;  c2 : Continuous b
    refine continuousAt_of_dominated (.of_forall fun t => (h _ ((dec _).mul (dec _))).1) ((eventually_abs_sub_lt (0:ℝ) one_pos).mono fun t ht => .of_forall fun x => ?_) (h _ (d.mul d)).norm
      (.of_forall fun x => by simp only [e]; /-> x : Cfg  ⊢ ContinuousAt (fun x_1 => w x * ((x_1 * c (x_1 • x) * p x + b (x_1 • x) * q x) * (x_1 * c (x_1 • x) * p x + b (x_1 • x) * q x))) 0 -/ fun_prop)
    --> t : ℝ;  ht : |t - 0| < 1;  x : Cfg
    --> ⊢ ‖w x * (↑(u t) x * ↑(u t) x)‖ ≤ ‖w x * ((C * |p x| + D * |q x|) * (C * |p x| + D * |q x|))‖
    have : ‖(u t).1 x‖ ≤ ‖C * |p x| + D * |q x|‖ := by
      rw [e]; refine (abs_add_le _ _).trans (le_trans ?_ (le_abs_self _)); simp only [abs_mul]; gcongr
      --> ⊢ |t| * |c (t • x)| ≤ C
      exacts [(mul_le_of_le_one_left (abs_nonneg _) (by simpa using ht.le)).trans (hC _), hD _]
    simp only [norm_mul]; /-> ⊢ ‖w x‖ * (‖↑(u t) x‖ * ‖↑(u t) x‖) ≤ ‖w x‖ * (‖C * |p x| + D * |q x|‖ * ‖C * |p x| + D * |q x|‖) -/ gcongr
  have c0 := fun w h => ct w h (fun t => inc (g t)) .zero .zero (sd f) (by simp [hg])
  --> c0 : ∀ (w : Cfg → ℝ) (h : Wt w), ContinuousAt (fun t => ((wf w h) (inc (g t))) (inc (g t))) 0
  have c1 : ∀ v, ContinuousAt (fun t => ip (dv v (g t)) (dv v (g t))) 0 := fun v => ct _ _ (fun t => dv v (g t)) (bs.dv v) (sd f) (dec (dv v f)) fun t x => by
    --> v : Cfg;  t : ℝ;  x : Cfg
    --> ⊢ ↑((dv v) (g t)) x = t * (fderiv ℝ b (t • x)) v * ↑f x + b (t • x) * ↑((dv v) f) x
    refine (dline (g t) x v).unique ?_; simp only [hg, smul_add, smul_comm t]
    --> ⊢ HasDerivAt (fun t_1 => b (t • x + t_1 • t • v) * ↑f (x + t_1 • v)) (t * (fderiv ℝ b (t • x)) v * ↑f x + b (t • x) * ↑((dv v) f) x) 0
    exact ((dline ⟨b, bs⟩ (t • x) (t • v)).fun_mul (dline f x v)).congr_deriv (by simp [dv_ap])
  have := lim0 (f := fun t => e * jp (g t) (g t) - En (g t) (g t)) (a := 0) ((continuousAt_const.mul (c0 _ (Tem.const 1).wt)).sub (by
    --> ⊢ ContinuousAt (fun t => (En (g t)) (g t)) 0
    simp only [En, Ti, LinearMap.add_apply, LinearMap.sum_apply, LinearMap.smul_apply, LinearMap.compl₁₂_apply, smul_eq_mul]
    --> ⊢ ContinuousAt (fun t => ∑ x, 1 / 2 * ∑ d, (ip ((dv (Pi.single x (ev d))) (g t))) ((dv (Pi.single x (ev d))) (g t)) + ((wf (coulomb nuclei) cou_wt) (inc (g t))) (inc (g t))) 0
    exact ContinuousAt.add (tendsto_finset_sum _ fun i _ => (tendsto_finset_sum _ fun k _ => c1 _).const_mul _) (c0 _ _))) fun t ht =>
    cp _ ((anti_iff _).2 fun i j p q x => by
      --> t : ℝ;  ht : t > 0;  i j : Fin 5;  p : i ≠ j;  q : ↑i < 3 ↔ ↑j < 3;  x : Fin 5 → Space
      --> ⊢ ↑(inc (g t)) (x ∘ ⇑(Equiv.swap i j)) = -↑(inc (g t)) x
      have := (anti_iff _).1 an i j p q x; simp only [inc_ap, hg] at this ⊢; rw [this, ← b4 (Equiv.swap i j) (t • x), mul_neg]; rfl) (hg t ▸ (b2.comp_smul ht.ne').mul_right)
  --> this : e * (jp (g 0)) (g 0) - (En (g 0)) (g 0) ≤ 0
  rwa [show g 0 = f by ext; simp [hg, b3], sub_nonpos] at this
lemma Rs_cd (s : Pm) (f : S1 Cfg) : ContDiff ℝ (⊤ : ℕ∞) fun x : Cfg => f.1 (x ∘ s) := (sm f).cd.comp (contDiff_pi.2 fun i => contDiff_apply ℝ _ (s i))
lemma Rs_fd (s : Pm) (f : S1 Cfg) (x v : Cfg) : fderiv ℝ (fun x : Cfg => f.1 (x ∘ s)) x v = (dv (v ∘ s) f).1 (x ∘ s) :=
  fd_line ((Rs_cd s f).differentiable (by simp) x) (dline f (x ∘ s) (v ∘ s))
def Rs (s : Pm) : S1 Cfg →ₗ[ℝ] S1 Cfg := ⟨⟨fun f => ⟨fun x => f.1 (x ∘ s), Rs_cd s f, (sd f).perm s, fun v => ((dec (dv (v ∘ s) f)).perm s).cg fun x => (Rs_fd s f x v).symm⟩, fun _ _ => rfl⟩, fun _ _ => rfl⟩
lemma Rs_inc (s f) : inc (Rs s f) = Rp s (inc f) := rfl
lemma Rs_ap (s f x) : (Rs s f).1 x = f.1 (x ∘ s) := rfl
def Inva (B : BF (S1 Cfg)) : Prop := ∀ s f g, B (Rs s f) (Rs s g) = B f g
lemma sing (s : Pm) (i) (v : Space) : (Pi.single (s i) v : Cfg) ∘ s = Pi.single i v := by funext k; /-> k : Fin 5  ⊢ (Pi.single (s i) v ∘ ⇑s) k = Pi.single i v k -/ simp [Pi.single_apply]
lemma jp_inv : Inva jp := fun s f g => Rp_ip s (inc f) (inc g)
lemma En_inv : Inva En := fun s f g => by
  --> ⊢ (En ((Rs s) f)) ((Rs s) g) = (En f) g
  have d : ∀ v f, dv v (Rs s f) = Rp s (dv (v ∘ s) f) := fun v f => by ext x; /-> v x : Cfg  ⊢ ↑((dv v) ((Rs s) f)) x = ↑((Rp s) ((dv (v ∘ ⇑s)) f)) x -/ exact Rs_fd ..
  rw [En_ap, En_ap, ← Equiv.sum_comp s]; congr 1; /-> ⊢ ∑ i, ((Ti (s i)) ((Rs s) f)) ((Rs s) g) = ∑ i, ((Ti i) f) g -/ simp [Ti, d, sing, Rp_ip]
  --> ⊢ ∫ (x : Fin 5 → Space), coulomb nuclei x * (↑((Rs s) f) x * ↑((Rs s) g) x) = ∫ (x : Fin 5 → Space), coulomb nuclei x * (↑f x * ↑g x)
  refine Eq.trans ?_ (int_perm _ s); congr 1; funext x; congr 1
  --> x : Fin 5 → Space  ⊢ coulomb nuclei x = coulomb nuclei (x ∘ ⇑s)
  have : ∀ x : Cfg, ∑ i, ∑ j ∈ Iio i, 1 / ‖x i - x j‖ = (∑ i, ∑ j, 1 / ‖x i - x j‖) / 2 := fun x => by
    --> x : Cfg  ⊢ ∑ i, ∑ j < i, 1 / ‖x i - x j‖ = (∑ i, ∑ j, 1 / ‖x i - x j‖) / 2
    rw [sq5 _ fun i j => by rw [norm_sub_rev]]; /-> ⊢ ∑ i, ∑ j < i, 1 / ‖x i - x j‖ = (2 * ∑ i, ∑ j < i, 1 / ‖x i - x j‖ + ∑ i, 1 / ‖x i - x i‖) / 2 -/ simp
  simp only [cou_eq, sum_sub_distrib, this]; congr 1; swap; /-> ⊢ ∑ x_1, ∑ a ∈ range 3, chg a * (1 / ‖x x_1 - mk3 (nuc a)‖) = ∑ x_1, ∑ a ∈ range 3, chg a * (1 / ‖(x ∘ ⇑s) x_1 - mk3 (nuc a)‖) -/ exact (Equiv.sum_comp s _).symm
  --> ⊢ (∑ i, ∑ j, 1 / ‖x i - x j‖) / 2 = (∑ i, ∑ j, 1 / ‖(x ∘ ⇑s) i - (x ∘ ⇑s) j‖) / 2
  rw [← Equiv.sum_comp s]; congr 1; /-> ⊢ ∑ i, ∑ j, 1 / ‖x (s i) - x j‖ = ∑ i, ∑ j, 1 / ‖(x ∘ ⇑s) i - (x ∘ ⇑s) j‖ -/ exact sum_congr rfl fun i _ => (Equiv.sum_comp s _).symm
lemma AF_inv : Inva AF := fun s f g => by
  --> ⊢ (AF ((Rs s) f)) ((Rs s) g) = (AF f) g
  rw [AF_ap, AF_ap, ← Equiv.sum_comp s]; refine sum_congr rfl fun i _ => Eq.trans (congrArg (jp · _) ?_) (jp_inv s _ _)
  --> i : Fin 5;  x✝ : i ∈ univ  ⊢ (Ai (s i)) ((Rs s) f) = (Rs s) ((Ai i) f)
  ext x; simp only [Ai, Aop_ap, Rs_ap]; rw [← sing s i]; /-> x : Cfg  ⊢ (↑f ((x + Pi.single (s i) sv) ∘ ⇑s) + ↑f ((x + -Pi.single (s i) sv) ∘ ⇑s)) / 2 = (↑f (x ∘ ⇑s + Pi.single (s i) sv ∘ ⇑s) + ↑f (x ∘ ⇑s + -Pi.single (s i) sv ∘ ⇑s)) / 2 -/ rfl
lemma KF_inv (t) : Inva (KF t) := fun s f g => by rw [KF_ap, KF_ap, ← Equiv.sum_comp s]; /-> ⊢ ∑ i, (ip ((Ki t (s i)) (inc ((Rs s) f)))) (inc ((Rs s) g)) = ∑ i, (ip ((Ki t i) (inc f))) (inc g) -/ simp [Ki, Rs_inc, ← Rp_Op, Rp_ip]
def As : S1 Cfg →ₗ[ℝ] S1 Cfg := ∑ p, sg p • Rs (pe p)⁻¹
def AS : Submodule ℝ (S1 Cfg) where
  carrier := {f | Anti (inc f)}
  add_mem' {f g} h k i j a b := by simp only [map_add, h i j a b, k i j a b]; /-> ⊢ -inc f + -inc g = -(inc f + inc g) -/ abel
  zero_mem' i j _ _ := by simp
  smul_mem' c f h i j a b := by simp only [map_smul, h i j a b, smul_neg]
lemma As_mem (f) : As f ∈ AS := fun i j a b => by
  --> ⊢ (Sw i j) (inc (As f)) = -inc (As f)
  have : ∀ i j : Fin 5, i ≠ j → Same i j → ∀ p : Fin 12, ∃ q : Fin 12, (∀ k, pmf q k = pmf p (Equiv.swap i j k)) ∧ (q.val + q.val / 2) % 2 = (p.val + p.val / 2 + 1) % 2 := by decide +kernel
  choose q h k using this i j a b
  --> q : Fin 12 → Fin 12;  h : ∀ (p : Fin 12) (k : Fin 5), pmf (q p) k = pmf p ((Equiv.swap i j) k)
  --> k : ∀ (p : Fin 12), (↑(q p) + ↑(q p) / 2) % 2 = (↑p + ↑p / 2 + 1) % 2
  have inj : ∀ p q, (∀ k, pmf p k = pmf q k) → p = q := by decide +kernel
  simp only [As, LinearMap.sum_apply, LinearMap.smul_apply, map_sum, map_smul, ← sum_neg_distrib, Rs_inc, Sw, Rp_Rp]
  --> ⊢ ∑ x, sg x • (Rp (Equiv.swap i j * (pe x)⁻¹)) (inc f) = ∑ x, -(sg x • (Rp (pe x)⁻¹) (inc f))
  refine Fintype.sum_bijective q (Function.Involutive.bijective fun p => inj _ _ (by simp [h])) _ _ fun p => ?_
  --> p : Fin 12
  --> ⊢ sg p • (Rp (Equiv.swap i j * (pe p)⁻¹)) (inc f) = -(sg (q p) • (Rp (pe (q p))⁻¹) (inc f))
  rw [show pe (q p) = pe p * Equiv.swap i j from Equiv.ext (h p), mul_inv_rev, Equiv.swap_inv, sg, sg, sgn_mod (k p), sgn_add _ 1, show sgn 1 = -1 from rfl]; /-> ⊢ sgn (↑p + ↑p / 2) • … = -((sgn (↑p + ↑p / 2) * -1) • (Rp (Equiv.swap i j * (pe p)⁻¹)) (inc f)) -/ module
lemma As_B {B} (h : Inva B) (f) {g} (k : g ∈ AS) : B (As f) g = 12 * B f g := by
  have : ∀ p, B (Rs (pe p)⁻¹ f) g = sg p * B f g := fun p => by
    --> p : Fin 12  ⊢ (B ((Rs (pe p)⁻¹) f)) g = sg p * (B f) g
    rw [← h (pe p), show Rs (pe p) g = sg p • g from Subtype.ext (congrArg Subtype.val (Anti.pe k p) :), map_smul]; congr 3; ext x; /-> x : Cfg  ⊢ ↑((Rs (pe p)) ((Rs (pe p)⁻¹) f)) x = ↑f x -/ simp [Rs_ap, Function.comp_def]
  simp [As, this, ← mul_assoc, sg, sgn_sq]
lemma As_As {B} (h : Inva B) (f g) (F : ℕ → ℝ) (k : ∀ p : Fin 12, B f (Rs (pe p)⁻¹ g) = F p) : B (As f) (As g) = 12 * ∑ p ∈ range 12, sgn (p + p / 2) * F p := by
  rw [As_B h _ (As_mem _), sum_range]; simp only [As, LinearMap.sum_apply, LinearMap.smul_apply, map_sum, map_smul, k]; /-> ⊢ 12 * ∑ x, sg x • F ↑x = 12 * ∑ i, sgn (↑i + ↑i / 2) * F ↑i -/ rfl
lemma lc_mem {n c} {f : ℕ → S1 Cfg} (h : ∀ k, f k ∈ AS) : lc n c f ∈ AS := AS.sum_mem fun k _ => AS.smul_mem _ (h k)
end Pf
end
noncomputable section
open MeasureTheory Finset Numerics
open scoped Matrix
set_option maxHeartbeats 400000
namespace Pf
abbrev M5 := Matrix (Fin 5) (Fin 5) ℝ
structure Eg where
  A : M5
  s : Fin 3 → Fin 5 → ℝ
  sy : Aᵀ = A
  pd : ∀ v, 0.000000001 * (v ⬝ᵥ v) ≤ v ⬝ᵥ A *ᵥ v
def tp : Cfg ≃ₗ[ℝ] (Fin 3 → Fin 5 → ℝ) := ⟨⟨⟨fun x d i => x i d, fun _ _ => rfl⟩, fun _ _ => rfl⟩, fun y i => WithLp.toLp 2 fun d => y d i, fun _ => rfl, fun _ => rfl⟩
lemma tp_ap (x d i) : tp x d i = x i d := rfl
def kap : ℝ := ∫ x : Cfg, Real.exp (-∑ d, tp x d ⬝ᵥ tp x d)
lemma fubc {D : Cfg → ℝ} {h : Space → ℝ} {l : Cfg → Space} (a : Dec D) (b : Dec h) (c : Continuous l) : ∫ z, ∫ x, D x * h (l x + z) = (∫ x, D x) * ∫ z, h z := by
  rw [← integral_integral_swap]; /-> ⊢ ∫ (x : Cfg) (y : Space), D x * h (l x + y) = (∫ (x : Cfg), D x) * ∫ (z : Space), h z -/ simp only [integral_const_mul, integral_add_left_eq_self, integral_mul_const]
  --> ⊢ Integrable (Function.uncurry fun x z => D x * h (l x + z)) (volume.prod volume)
  have := a.1; have := b.1
  --> this✝ : Continuous D;  this : Continuous h
  refine (integrable_prod_iff (Continuous.aestronglyMeasurable (by simp only [Function.uncurry_def]; fun_prop))).2 ⟨.of_forall fun x => (b.int.comp_add_left (l x)).const_mul (D x), ?_⟩
  --> ⊢ Integrable (fun x => ∫ (y : Space), ‖Function.uncurry (fun x z => D x * h (l x + z)) (x, y)‖) volume
  simp only [Function.uncurry_def, norm_mul, integral_const_mul, integral_add_left_eq_self fun z => ‖h z‖]; /-> ⊢ Integrable (fun x => ‖D x‖ * ∫ (x : Space), ‖h x‖ ∂volume) volume -/ exact a.int.norm.mul_const _
namespace Eg
variable (g : Eg)
def q (x : Cfg) : ℝ := ∑ d, (tp x d - g.s d) ⬝ᵥ g.A *ᵥ (tp x d - g.s d)
lemma sw (u v) : u ⬝ᵥ g.A *ᵥ v = v ⬝ᵥ g.A *ᵥ u := by rw [Matrix.dotProduct_mulVec, ← Matrix.mulVec_transpose, g.sy, dotProduct_comm]
lemma ex (u v) : (u + v) ⬝ᵥ g.A *ᵥ (u + v) = u ⬝ᵥ g.A *ᵥ u + 2 * (u ⬝ᵥ g.A *ᵥ v) + v ⬝ᵥ g.A *ᵥ v := by simp only [Matrix.mulVec_add, add_dotProduct, dotProduct_add, g.sw v u]; /-> ⊢ u ⬝ᵥ g.A *ᵥ u + u ⬝ᵥ g.A *ᵥ v + (u ⬝ᵥ g.A *ᵥ v + v ⬝ᵥ g.A *ᵥ v) = … -/ ring
lemma q_add (x v) : g.q (x + v) = g.q x + 2 * ∑ d, (tp x d - g.s d) ⬝ᵥ g.A *ᵥ tp v d + ∑ d, tp v d ⬝ᵥ g.A *ᵥ tp v d := by
  simp only [q, map_add, Pi.add_apply, add_sub_right_comm, ex, sum_add_distrib, mul_sum]
lemma ln (x v) : HasDerivAt (fun t : ℝ => Real.exp (-g.q (x + t • v))) (-2 * (∑ d, (tp x d - g.s d) ⬝ᵥ g.A *ᵥ tp v d) * Real.exp (-g.q x)) 0 := by
  simp only [q_add, map_smul, Pi.smul_apply, Matrix.mulVec_smul, dotProduct_smul, smul_dotProduct, smul_eq_mul, ← mul_sum]
  --> ⊢ HasDerivAt (fun t => Real.exp (-(g.q x + 2 * (t * ∑ i, (tp x i - g.s i) ⬝ᵥ g.A *ᵥ tp v i) + t * (t * ∑ i, tp v i ⬝ᵥ g.A *ᵥ tp v i)))) ((-2 * ∑ i, (tp x i - g.s i) ⬝ᵥ g.A *ᵥ tp v i) * Real.exp (-g.q x)) 0
  have i := hasDerivAt_id' (0:ℝ)
  --> i : HasDerivAt (fun x => x) 1 0
  exact ((((i.mul_const _).const_mul 2).const_add _).fun_add (i.fun_mul (i.mul_const _))).fun_neg.exp.congr_deriv (by simp only [zero_mul, mul_zero, add_zero]; /-> ⊢ Real.exp (-g.q x) * -(2 * (1 * …)) = … * Real.exp (-g.q x) -/ ring)
lemma tm (d u) (a : ℝ) : Tem fun x => (tp x d - g.s d) ⬝ᵥ u + a := by
  convert Tem.aff (E := Cfg) (LinearMap.toContinuousLinearMap ⟨⟨fun x => tp x d ⬝ᵥ u, by simp⟩, by simp⟩) (a - g.s d ⬝ᵥ u) using 2; simp; /-> x✝ : Cfg  ⊢ tp x✝ d ⬝ᵥ u - g.s d ⬝ᵥ u + a = tp x✝ d ⬝ᵥ u + (a - g.s d ⬝ᵥ u) -/ ring
lemma cd : ContDiff ℝ (⊤ : ℕ∞) g.q := by unfold q; simp only [dotProduct, Matrix.mulVec, Pi.sub_apply, tp_ap]; /-> ⊢ ContDiff ℝ ↑⊤ fun x => ∑ d, ∑ i, ((x i).ofLp d - g.s d i) * ∑ i_1, g.A i i_1 * ((x i_1).ofLp d - g.s d i_1) -/ fun_prop
lemma de : Dec fun x => Real.exp (-g.q x) := by
  refine ((Dec.gauss (q := fun x => g.q (x + tp.symm g.s)) (g.cd.continuous.comp (by fun_prop)) (e := 0.000000001) (by norm_num) fun x => ?_).shift (-tp.symm g.s)).cg (by simp)
  --> x : Cfg  ⊢ 1e-9 * ‖x‖ ^ 2 ≤ g.q (x + tp.symm g.s)
  simp only [q, map_add, tp.apply_symm_apply, Pi.add_apply, add_sub_cancel_right]; refine le_trans ?_ (sum_le_sum fun d _ => g.pd _)
  --> ⊢ 1e-9 * ‖x‖ ^ 2 ≤ ∑ i, 1e-9 * tp x i ⬝ᵥ tp x i
  rw [← mul_sum, show ∑ d, tp x d ⬝ᵥ tp x d = ∑ i, ‖x i‖^2 from sum_comm.trans (sum_congr rfl fun i _ => by rw [nsq]; simp [tp_ap, Fin.sum_univ_three, sq])]; gcongr
  --> ⊢ ‖x‖ ^ 2 ≤ ∑ i, ‖x i‖ ^ 2
  rw [← Real.le_sqrt (by positivity) (by positivity), pi_norm_le_iff_of_nonneg (by positivity)]
  --> ⊢ ∀ (i : Fin 5), ‖x i‖ ≤ √(∑ i, ‖x i‖ ^ 2)
  exact fun i => Real.le_sqrt_of_sq_le (single_le_sum (fun i _ => sq_nonneg ‖x i‖) (mem_univ i))
def f : S1 Cfg := ⟨fun x => Real.exp (-g.q x), g.cd.neg.exp, g.de, fun v => (Dec.sum univ fun d => ((g.tm d (g.A *ᵥ tp v d) 0).md g.de).cm (-2)).cg fun x => by
  --> ⊢ ∑ i, -2 * (((tp x i - g.s i) ⬝ᵥ g.A *ᵥ tp v i + 0) * Real.exp (-g.q x)) = (fderiv ℝ (fun x => Real.exp (-g.q x)) x) v
  rw [fd_line (g.cd.neg.exp.differentiable (by simp) x) (g.ln x v)]; /-> ⊢ … = (-2 * ∑ d, (tp x d - g.s d) ⬝ᵥ g.A *ᵥ tp v d) * Real.exp (-g.q x) -/ simp only [add_zero, ← mul_sum, ← sum_mul, mul_assoc]⟩
lemma ap (x) : g.f.1 x = Real.exp (-g.q x) := rfl
lemma dv (i k x) : (dv (Pi.single i (ev k)) g.f).1 x = -2 * ((tp x k - g.s k) ⬝ᵥ g.A i) * g.f.1 x := by
  rw [(dline g.f x _).unique (g.ln x _), ap]; congr 2
  --> ⊢ ∑ d, (tp x d - g.s d) ⬝ᵥ g.A *ᵥ tp (Pi.single i (ev k)) d = (tp x k - g.s k) ⬝ᵥ g.A i
  have : ∀ d, tp (Pi.single i (ev k)) d = if d = k then Pi.single i 1 else 0 := fun d => by
    --> d : Fin 3  ⊢ tp (Pi.single i (ev k)) d = if d = k then Pi.single i 1 else 0
    funext j; rw [tp_ap]; /-> j : Fin 5  ⊢ (Pi.single i (ev k) j).ofLp d = (if d = k then Pi.single i 1 else 0) j -/ by_cases a : j = i <;> by_cases b : d = k <;> simp [a, b, ev_ap]
  rw [Fintype.sum_eq_single k fun d h => by simp [this, h], this, if_pos rfl, g.sw, single_one_dotProduct, dotProduct_comm]; /-> ⊢ (g.A *ᵥ (tp x k - g.s k)) i = g.A i ⬝ᵥ (tp x k - g.s k) -/ rfl
lemma Z (V : M5) (h : V * g.A * Vᵀ = 1) (p : 0 < V.det) : ∫ x, g.f.1 x = V.det ^ 3 * kap := by
  let L : Cfg →ₗ[ℝ] Cfg := tp.symm.toLinearMap ∘ₗ (LinearMap.pi fun d => Matrix.toLin' Vᵀ ∘ₗ LinearMap.proj d) ∘ₗ tp.symm.symm.toLinearMap
  have d : L.det = V.det ^ 3 := by rw [LinearMap.det_conj, LinearMap.det_pi]; /-> ⊢ ∏ i, LinearMap.det (Matrix.toLin' Vᵀ) = Matrix.det V ^ 3 -/ simp
  have l : ∀ x d, tp (L x) d = Vᵀ *ᵥ tp x d := fun _ _ => rfl
  have := int_lin L (by rw [d]; positivity) ((sd g.f).shift (tp.symm g.s)).1
  --> this : ∫ (x : Cfg), ↑g.f (L x + tp.symm g.s) = |(LinearMap.det L)⁻¹| * ∫ (x : Cfg), ↑g.f (x + tp.symm g.s)
  rw [integral_add_right_eq_self g.f.1, d, abs_of_pos (by positivity), eq_inv_mul_iff_mul_eq₀ (by positivity)] at this; rw [← this]
  --> this : Matrix.det V ^ 3 * ∫ (x : Cfg), ↑g.f (L x + tp.symm g.s) = ∫ (x : Cfg), ↑g.f x ∂volume
  --> ⊢ Matrix.det V ^ 3 * ∫ (x : Cfg), ↑g.f (L x + tp.symm g.s) = Matrix.det V ^ 3 * kap
  simp only [ap, q, map_add, tp.apply_symm_apply, Pi.add_apply, add_sub_cancel_right, l, kap]; congr 2; funext x; congr 3; funext d
  --> x : Cfg;  d : Fin 3  ⊢ Vᵀ *ᵥ tp x d ⬝ᵥ g.A *ᵥ Vᵀ *ᵥ tp x d = tp x d ⬝ᵥ tp x d
  nth_rw 1 [Matrix.mulVec_transpose]; /-> ⊢ tp x d ᵥ* V ⬝ᵥ g.A *ᵥ Vᵀ *ᵥ tp x d = tp x d ⬝ᵥ tp x d -/ rw [← Matrix.dotProduct_mulVec, Matrix.mulVec_mulVec, Matrix.mulVec_mulVec, h, Matrix.one_mulVec]
variable {C : M5} (hC : ∀ u, g.A *ᵥ C *ᵥ u = u)
include hC
lemma mom (d u w) (a b : ℝ) : HI (fun x => ((tp x d - g.s d) ⬝ᵥ w + a) * ((tp x d - g.s d) ⬝ᵥ u + b) * g.f.1 x) ((w ⬝ᵥ C *ᵥ u / 2 + a * b) * ∫ x, g.f.1 x) := by
  have k := fun u w a => stein (c := w ⬝ᵥ C *ᵥ u) (tp.symm (Pi.single d (C *ᵥ u))) (sd g.f).hi (g.tm d u 0) (g.tm d w a)
    (fun x => (g.ln x _).congr_deriv (by rw [tp.apply_symm_apply, Fintype.sum_eq_single d fun e h => by simp [h], Pi.single_eq_same, hC, add_zero, ap]))
    fun x t => by simp [dotProduct_comm w]; /-> x : Cfg;  t : ℝ  ⊢ tp x d ⬝ᵥ w + t * C *ᵥ u ⬝ᵥ w - g.s d ⬝ᵥ w + a = tp x d ⬝ᵥ w - g.s d ⬝ᵥ w + a + t * C *ᵥ u ⬝ᵥ w -/ ring
  --> k : ∀ (u w : Fin 5 → ℝ) (a : ℝ), HI (fun x => ((tp x d - g.s d) ⬝ᵥ u + 0) * ((tp x d - g.s d) ⬝ᵥ w + a) * ↑g.f x) (w ⬝ᵥ C *ᵥ u / 2 * ∫ (x : Cfg), ↑g.f x)
  exact (((k u w a).add (k w 0 b)).add ((sd g.f).hi.cm (a*b))).cg (fun x => by simp only [dotProduct_zero]; ring) (by simp only [zero_dotProduct]; /-> ⊢ ((w ⬝ᵥ C *ᵥ u / 2 * ∫ (x : Cfg), ↑g.f x) + 0 / 2 * ∫ (x : Cfg), ↑g.f x) + a * b * ∫ (x : Cfg), ↑g.f x = (w ⬝ᵥ C *ᵥ u / 2 + a * b) * ∫ (x : Cfg), ↑g.f x -/ ring)
lemma cou {l : Cfg → Space} (c : Cou l) (w : Fin 5 → ℝ) (R m : ℕ → ℝ) (w0 : w ≠ 0) (hl : ∀ x d, l x d = tp x d ⬝ᵥ w - R d) (hm : ∀ d : Fin 3, m d = g.s d ⬝ᵥ w - R d) :
    ∫ x, 1 / ‖l x‖ * g.f.1 x = (∫ x, g.f.1 x) * cb (w ⬝ᵥ C *ᵥ w) (sq3 (m 0) (m 1) (m 2)) := by
  have p : 0 < w ⬝ᵥ C *ᵥ w := by
    have := g.pd (C *ᵥ w); rw [hC, dotProduct_comm _ w] at this; refine lt_of_lt_of_le (mul_pos (by norm_num) ?_) this
    --> this : 1e-9 * C *ᵥ w ⬝ᵥ C *ᵥ w ≤ w ⬝ᵥ C *ᵥ w  ⊢ 0 < C *ᵥ w ⬝ᵥ C *ᵥ w
    exact lt_of_le_of_ne' (sum_nonneg fun _ _ => mul_self_nonneg _) fun h => w0 (by rw [← hC w, dotProduct_self_eq_zero.1 h, Matrix.mulVec_zero])
  refine (c.eq (sd g.f) {()} (fun _ => ∫ x, g.f.1 x) _ (fun _ => sq3 (m 0) (m 1) (m 2)) (fun _ => p) fun t ht => ?_).trans (sum_singleton ..)
  --> t : ℝ;  ht : t > 0
  --> ⊢ ∫ (x : Cfg), hk t (‖l x‖ ^ 2) * ↑g.f x = ∑ i ∈ {()}, (∫ (x : Cfg), ↑g.f x) * hk (t + w ⬝ᵥ C *ᵥ w) (sq3 (m 0) (m 1) (m 2))
  let γ : Ga := ⟨_, m, p⟩
  have a := fubc ((thk ht c.co).md (sd g.f)) (sd γ.f) c.co
  --> a : ∫ (z : Space) (x : Cfg), hk t (‖l x‖ ^ 2) * ↑g.f x * ↑γ.f (l x + z) = (∫ (x : Cfg), hk t (‖l x‖ ^ 2) * ↑g.f x) * ∫ (z : Space), ↑γ.f z
  have e := γ.conv ht 0; simp only [zero_sub, norm_neg] at e
  --> e : HI (fun y => hk t (‖y‖ ^ 2) * ↑γ.f y) (hk (t + γ.w) (qd γ.c 0))
  have b := fubc (sd g.f) e.1 c.co
  --> b : ∫ (z : Space) (x : Cfg), ↑g.f x * (hk t (‖l x + z‖ ^ 2) * ↑γ.f (l x + z)) = (∫ (x : Cfg), ↑g.f x) * ∫ (z : Space), hk t (‖z‖ ^ 2) * ↑γ.f z
  rw [γ.hi.2, mul_one] at a; rw [e.2, show qd γ.c 0 = sq3 (m 0) (m 1) (m 2) by simp [qd3, sq3, γ, sq], ← integral_neg_eq_self] at b
  --> a : ∫ (z : Space) (x : Cfg), hk t (‖l x‖ ^ 2) * ↑g.f x * ↑γ.f (l x + z) = ∫ (x : Cfg), hk t (‖l x‖ ^ 2) * ↑g.f x
  --> b : ∫ (x : Space) (x_1 : Cfg), ↑g.f x_1 * (hk t (‖l x_1 + -x‖ ^ 2) * ↑γ.f (l x_1 + -x)) = (∫ (x : Cfg), ↑g.f x) * hk (t + γ.w) (sq3 (m 0) (m 1) (m 2))
  rw [sum_singleton, ← a]; refine Eq.trans (integral_congr_ae (.of_forall fun z => ?_)) b
  --> z : Space
  --> ⊢ (fun z => ∫ (x : Cfg), hk t (‖l x‖ ^ 2) * ↑g.f x * ↑γ.f (l x + z)) z = ∫ (x : Cfg), ↑g.f x * (hk t (‖l x + -z‖ ^ 2) * ↑γ.f (l x + -z))
  obtain ⟨v, hv⟩ : ∃ v, ∀ d, tp v d = (z d / w ⬝ᵥ C *ᵥ w) • C *ᵥ w := ⟨tp.symm fun d => (z d / w ⬝ᵥ C *ᵥ w) • C *ᵥ w, fun _ => rfl⟩
  refine Eq.trans (integral_congr_ae (.of_forall fun x => ?_)) (integral_add_right_eq_self _ v)
  --> x : Cfg  ⊢ (fun x => …) x = ↑g.f (x + v) * (hk t (‖l (x + v) + -z‖ ^ 2) * ↑γ.f (l (x + v) + -z))
  have : l (x + v) + -z = l x := by ext d; simp [hl, hv, dotProduct_comm (C *ᵥ w), p.ne']; /-> d : Fin 3  ⊢ tp x d ⬝ᵥ w + z.ofLp d - R ↑d + -z.ofLp d = tp x d ⬝ᵥ w - R ↑d -/ ring
  simp only [this]; rw [mul_assoc, mul_left_comm (g.f.1 (x+v))]; refine congrArg _ ?_; simp only [Ga.ap, ap, hk_def, γ, mul_div_assoc', div_mul_eq_mul_div, ← Real.exp_add]; congr 2
  --> ⊢ -g.q x + -qd m (l x + z) / w ⬝ᵥ C *ᵥ w = -g.q (x + v) + -qd m (l x) / w ⬝ᵥ C *ᵥ w
  simp only [q_add, hv, Matrix.mulVec_smul, hC, dotProduct_smul, smul_dotProduct, qd, PiLp.add_apply, hl, hm, sub_dotProduct, dotProduct_comm (C *ᵥ w), smul_eq_mul]
  --> ⊢ -g.q x + (-∑ x_1, (tp x x_1 ⬝ᵥ w - R ↑x_1 + z.ofLp x_1 - (g.s x_1 ⬝ᵥ w - R ↑x_1)) ^ 2) / w ⬝ᵥ C *ᵥ w = -(g.q x + 2 * ∑ x_1, z.ofLp x_1 / w ⬝ᵥ C *ᵥ w * (tp x x_1 ⬝ᵥ w - g.s x_1 ⬝ᵥ w) + ∑ x, z.ofLp x / w ⬝ᵥ C *ᵥ w * (z.ofLp x / w ⬝ᵥ C *ᵥ w * w ⬝ᵥ C *ᵥ w)) + (-∑ x_1, (tp x x_1 ⬝ᵥ w - R ↑x_1 - (g.s x_1 ⬝ᵥ w - R ↑x_1)) ^ 2) / w ⬝ᵥ C *ᵥ w
  simp only [Fin.sum_univ_three]; field_simp; ring
end Eg
lemma rIio (i : Fin 5) (F : ℕ → ℝ) : ∑ j ∈ range i, F j = ∑ j ∈ Iio i, F j := by rw [← Nat.Iio_eq_range, ← Fin.map_valEmbedding_Iio, sum_map]; rfl
lemma ecg_gen (g h : Eg) (A B s t V C CA df e m c : ℕ → ℕ → ℝ) (gA : ∀ i j, g.A i j = A i j) (hA : ∀ i j, h.A i j = B i j) (gs : ∀ d i, g.s d i = s i d) (hs : ∀ d i, h.s d i = t i d)
    (sy : ∀ i j, A i j + B i j = A j i + B j i) (hV : ∀ a < 5, V a = gsv 5 (fun i j => A i j + B i j) a)
    (hC : C = fun i j => ∑ a ∈ range 5, V a i * V a j) (hCA : CA = fun i j => ∑ a ∈ range 5, C i a * B a j) (hd : df = fun i d => s i d - t i d)
    (he : e = fun i d => ∑ j ∈ range 5, CA i j * df j d) (hm : m = fun i d => ∑ j ∈ range 5, A i j * e j d) (hc : c = fun i d => s i d - e i d) :
    En g.f h.f - ET * jp g.f h.f = kap * ((∏ a ∈ range 5, V a a)^3 * Real.exp (-∑ d ∈ range 3, ∑ i ∈ range 5, m i d * df i d) *
      (∑ i ∈ range 5, (3 * ∑ j ∈ range 5, A i j * CA j i - 2 * ∑ d ∈ range 3, m i d * m i d) +
       ∑ i ∈ range 5, (∑ j ∈ range i, cb (C i i + C j j - 2 * C i j) (ds (c i) (c j)) - ∑ a ∈ range 3, chg a * cb (C i i) (ds (c i) (nuc a))) - ET)) := by
  let k : Eg := ⟨g.A + h.A, fun d i => c i d, by rw [Matrix.transpose_add, g.sy, h.sy], fun v => by
    --> v : Fin 5 → ℝ  ⊢ 1e-9 * v ⬝ᵥ v ≤ v ⬝ᵥ (g.A + h.A) *ᵥ v
    rw [Matrix.add_mulVec, dotProduct_add]; /-> ⊢ 1e-9 * v ⬝ᵥ v ≤ v ⬝ᵥ g.A *ᵥ v + v ⬝ᵥ h.A *ᵥ v -/ linarith [g.pd v, h.pd v, show 0 ≤ v ⬝ᵥ v from sum_nonneg fun _ _ => mul_self_nonneg _]⟩
  have kA : k.A = g.A + h.A := rfl
  have ks : ∀ d i, k.s d i = c i d := fun _ _ => rfl
  clear_value k
  obtain ⟨v1, v2, v3⟩ := gs_ok (n := 5) (A := fun i j => A i j + B i j) sy (e := 0.000000001) (by norm_num) fun x => by
    --> x : ℕ → ℝ  ⊢ 1e-9 * ∑ i ∈ range 5, x i * x i ≤ qf 5 5 (fun i j => A i j + B i j) x x
    simpa only [qf_def, sum_range, dotProduct, Matrix.mulVec, kA, Matrix.add_apply, gA, hA, mul_sum, mul_assoc] using k.pd fun i => x i
  --> v1 : ∀ a < 5, ∀ b < 5, qf 5 5 (fun i j => A i j + B i j) (gsv 5 (fun i j => A i j + B i j) a) (gsv 5 (fun i j => A i j + B i j) b) = dl a b
  --> v2 : ∀ (a b : ℕ), a < b → gsv 5 (fun i j => A i j + B i j) a b = 0
  --> v3 : ∀ a < 5, 0 < gsv 5 (fun i j => A i j + B i j) a a
  let V' : M5 := .of fun i j => V i j; let C' : M5 := .of fun i j => C i j
  have VA : V' * k.A * V'ᵀ = 1 := by
    ext a b; /-> a b : Fin 5  ⊢ (V' * k.A * V'ᵀ) a b = 1 a b -/ simpa [Matrix.mul_apply, V', hV, qf, sum_range, kA, gA, hA, dl, Matrix.one_apply, Fin.val_inj] using v1 a a.2 b b.2
  have dV : V'.det = ∏ a ∈ range 5, V a a := by
    rw [Matrix.det_of_lowerTriangular V' fun i j l => (congrFun (hV i i.2) j).trans (v2 _ _ l), prod_range]; /-> ⊢ ∏ i, V' i i = ∏ i, V ↑i ↑i -/ rfl
  have Z := k.Z V' VA (dV ▸ prod_pos fun a l => hV a (mem_range.1 l) ▸ v3 a (mem_range.1 l))
  --> Z : ∫ (x : Cfg), ↑k.f x = Matrix.det V' ^ 3 * kap
  have AC : ∀ u, k.A *ᵥ C' *ᵥ u = u := fun u => by
    --> u : Fin 5 → ℝ  ⊢ k.A *ᵥ C' *ᵥ u = u
    rw [Matrix.mul_assoc, mul_eq_one_comm, Matrix.mul_assoc] at VA
    --> VA : k.A * (V'ᵀ * V') = 1
    rw [Matrix.mulVec_mulVec, show C' = V'ᵀ * V' by ext; simp [C', V', hC, sum_range, Matrix.mul_apply], VA, Matrix.one_mulVec]
  let E (d : Fin 3) (i : Fin 5) := e i d; let M (d : Fin 3) (i : Fin 5) := m i d; let D (d : Fin 3) (i : Fin 5) := df i d
  have m1 : ∀ d, g.A *ᵥ -E d = -M d := fun d => by ext i; /-> d : Fin 3;  i : Fin 5  ⊢ (g.A *ᵥ -E d) i = (-M d) i -/ simp [E, M, hm, sum_range, Matrix.mulVec, dotProduct, gA]
  have m2 : ∀ d, h.A *ᵥ (D d - E d) = M d := fun d => by
    --> d : Fin 3  ⊢ h.A *ᵥ (D d - E d) = M d
    have := AC (h.A *ᵥ D d); rw [Matrix.mulVec_mulVec _ C', show (C' * h.A) *ᵥ D d = E d by ext i; simp [E, D, C', he, hCA, sum_range, Matrix.mulVec, dotProduct, hA, Matrix.mul_apply], kA, Matrix.add_mulVec] at this
    --> this : g.A *ᵥ E d + h.A *ᵥ E d = h.A *ᵥ D d
    rw [Matrix.mulVec_sub, ← this, add_sub_cancel_right, ← neg_inj, ← m1, Matrix.mulVec_neg]
  have c1 : ∀ x d, tp x d - g.s d = tp x d - k.s d + -E d := fun x d => by ext i; simp [gs, ks, hc, E]; /-> x : Cfg;  d : Fin 3;  i : Fin 5  ⊢ tp x d i - s ↑i ↑d = tp x d i - (s ↑i ↑d - e ↑i ↑d) + -e ↑i ↑d -/ ring
  have c2 : ∀ x d, tp x d - h.s d = tp x d - k.s d + (D d - E d) := fun x d => by ext i; simp [hs, ks, hc, hd, E, D]; /-> x : Cfg;  d : Fin 3;  i : Fin 5  ⊢ tp x d i - t ↑i ↑d = tp x d i - (s ↑i ↑d - e ↑i ↑d) + (s ↑i ↑d - t ↑i ↑d - e ↑i ↑d) -/ ring
  obtain ⟨X, hX⟩ : ∃ X, Real.exp (-∑ d ∈ range 3, ∑ i ∈ range 5, m i d * df i d) = X := ⟨_, rfl⟩
  have pr : ∀ x, g.f.1 x * h.f.1 x = X * k.f.1 x := fun x => by
    --> x : Cfg  ⊢ ↑g.f x * ↑h.f x = X * ↑k.f x
    simp only [← hX, Eg.ap, ← Real.exp_add, ← neg_add, Eg.q, sum_range]; rw [← sum_add_distrib, ← sum_add_distrib]; congr 3; funext d
    --> d : Fin 3
    --> ⊢ (tp x d - g.s d) ⬝ᵥ g.A *ᵥ (tp x d - g.s d) + (tp x d - h.s d) ⬝ᵥ h.A *ᵥ (tp x d - h.s d) = ∑ i, m ↑i ↑d * df ↑i ↑d + (tp x d - k.s d) ⬝ᵥ k.A *ᵥ (tp x d - k.s d)
    rw [c1, c2, g.ex, h.ex, m1, m2, show ∑ i : Fin 5, m i d * df i d = D d ⬝ᵥ M d from dotProduct_comm _ _, kA, Matrix.add_mulVec]; simp; /-> ⊢ tp x d ⬝ᵥ g.A *ᵥ (tp x d - k.s d) - k.s d ⬝ᵥ g.A *ᵥ (tp x d - k.s d) + 2 * (k.s d ⬝ᵥ M d - tp x d ⬝ᵥ M d) + E d ⬝ᵥ M d + (tp x d ⬝ᵥ h.A *ᵥ (tp x d - k.s d) - k.s d ⬝ᵥ h.A *ᵥ (tp x d - k.s d) + 2 * (tp x d ⬝ᵥ M d - k.s d ⬝ᵥ M d) + (D d ⬝ᵥ M d - E d ⬝ᵥ M d)) = D d ⬝ᵥ M d + (tp x d ⬝ᵥ g.A *ᵥ (tp x d - k.s d) - k.s d ⬝ᵥ g.A *ᵥ (tp x d - k.s d) + (tp x d ⬝ᵥ h.A *ᵥ (tp x d - k.s d) - k.s d ⬝ᵥ h.A *ᵥ (tp x d - k.s d))) -/ ring
  have T : ∀ i, Ti i g.f h.f = X * (∫ x, k.f.1 x) * (3 * ∑ j ∈ range 5, A i j * CA j i - 2 * ∑ d ∈ range 3, m i d * m i d) := fun i => by
    --> i : Fin 5
    --> ⊢ ((Ti i) g.f) h.f = (X * ∫ (x : Cfg), ↑k.f x) * (3 * ∑ j ∈ range 5, A (↑i) j * CA j ↑i - 2 * ∑ d ∈ range 3, m (↑i) d * m (↑i) d)
    rw [(hTi i _ _).un ((HI.sum univ fun d => (k.mom AC d (h.A i) (g.A i) (-m i d) (m i d)).cm (4*X)).cm (1/2)) fun x => congrArg _ (sum_congr rfl fun d _ => by
      --> x : Fin 5 → Space;  d : Fin 3;  x✝ : d ∈ univ
      --> ⊢ ↑((dv (Pi.single i (ev d))) g.f) x * ↑((dv (Pi.single i (ev d))) h.f) x = 4 * X * (((tp x d - k.s d) ⬝ᵥ g.A i + -m ↑i ↑d) * ((tp x d - k.s d) ⬝ᵥ h.A i + m ↑i ↑d) * ↑k.f x)
      rw [g.dv, h.dv, c1, c2, add_dotProduct, add_dotProduct, show -E d ⬝ᵥ g.A i = -m i d from (dotProduct_comm _ _).trans (congrFun (m1 d) i),
        show (D d - E d) ⬝ᵥ h.A i = m i d from (dotProduct_comm _ _).trans (congrFun (m2 d) i), mul_mul_mul_comm, pr]; /-> ⊢ -2 * … * (-2 * …) * (X * ↑k.f x) = 4 * X * (((tp x d - k.s d) ⬝ᵥ g.A i + -m ↑i ↑d) * ((tp x d - k.s d) ⬝ᵥ h.A i + m ↑i ↑d) * ↑k.f x) -/ ring),
      show g.A i ⬝ᵥ C' *ᵥ h.A i = ∑ j ∈ range 5, A i j * CA j i by rw [← h.sy]; simp [C', hCA, sum_range, Matrix.mulVec, dotProduct, hA, gA], sum_range fun d => m i d * m i d]
    --> ⊢ 1 / 2 * ∑ i_1, 4 * X * (((∑ j ∈ range 5, A (↑i) j * CA j ↑i) / 2 + -m ↑i ↑i_1 * m ↑i ↑i_1) * ∫ (x : Cfg), ↑k.f x) = (X * ∫ (x : Cfg), ↑k.f x) * (… - 2 * ∑ i_1, m ↑i ↑i_1 * m ↑i ↑i_1)
    simp only [Fin.sum_univ_three]; /-> ⊢ 1 / 2 * (4 * X * ((… + -m ↑i ↑0 * m ↑i ↑0) * ∫ (x : Cfg), ↑k.f x) + 4 * X * (((∑ j ∈ range 5, A (↑i) j * CA j ↑i) / 2 + -m ↑i ↑1 * m ↑i ↑1) * ∫ (x : Cfg), ↑k.f x) + 4 * X * (((∑ j ∈ range 5, A (↑i) j * CA j ↑i) / 2 + -m ↑i ↑2 * m ↑i ↑2) * ∫ (x : Cfg), ↑k.f x)) = (X * ∫ (x : Cfg), ↑k.f x) * (… - 2 * (m ↑i ↑0 * m ↑i ↑0 + m ↑i ↑1 * m ↑i ↑1 + m ↑i ↑2 * m ↑i ↑2)) -/ ring
  have N := fun i a => k.cou AC (couN i (mk3 (nuc a))) (Pi.single i 1) (nuc a) (fun d => c i d - nuc a d) (by simp) (fun x d => by simp [tp_ap]; fin_cases d <;> rfl) (by simp [ks])
  --> N : ∀ (i : Fin 5) (a : ℕ), ∫ (x : Cfg), 1 / ‖x i - mk3 (nuc a)‖ * ↑k.f x = (∫ (x : Cfg), ↑k.f x) * cb (Pi.single i 1 ⬝ᵥ C' *ᵥ Pi.single i 1) (sq3 (c (↑i) 0 - nuc a 0) (c (↑i) 1 - nuc a 1) (c (↑i) 2 - nuc a 2))
  have W := fun (i j : Fin 5) (l : j ≠ i) => k.cou AC (couE l) (Pi.single i 1 - Pi.single j 1) 0 (fun d => c i d - c j d) (fun z => by simpa [l] using congrFun z j) (by simp [tp_ap]) (by simp [ks])
  --> W : ∀ (i j : Fin 5), j ≠ i → ∫ (x : Cfg), 1 / ‖x i - x j‖ * ↑k.f x = (∫ (x : Cfg), ↑k.f x) * cb ((Pi.single i 1 - Pi.single j 1) ⬝ᵥ C' *ᵥ (Pi.single i 1 - Pi.single j 1)) (sq3 (c (↑i) 0 - c (↑j) 0) (c (↑i) 1 - c (↑j) 1) (c (↑i) 2 - c (↑j) 2))
  rw [En_eq, ← (hjp _ _).2, hX, ← sum_add_distrib, sum_range]; simp only [T, pr, mul_left_comm _ X, integral_const_mul, N, rIio]
  rw [mul_sub, mul_sub, mul_sum, mul_sum]; congr 1; swap; rw [Z, dV]; /-> ⊢ X * (ET * ((∏ a ∈ range 5, V a a) ^ 3 * kap)) = kap * ((∏ a ∈ range 5, V a a) ^ 3 * X * ET) -/ ring
  refine sum_congr rfl fun i _ => ?_
  --> i : Fin 5;  x✝ : i ∈ univ  ⊢ (long)
  rw [sum_congr rfl fun j (l : j ∈ Iio i) => by
    --> j : Fin 5;  l : j ∈ Iio i  ⊢ X * ∫ (a : Cfg), 1 / ‖a i - a j‖ * ↑k.f a = ?m.1859 j
    rw [W i j (mem_Iio.1 l).ne, show (Pi.single i 1 - Pi.single j 1) ⬝ᵥ C' *ᵥ (Pi.single i 1 - Pi.single j 1) = C i i + C j j - 2 * C i j by
      simp [Matrix.mulVec_sub, C', show C j i = C i j by simp only [hC, mul_comm]]; /-> ⊢ C ↑i ↑i - C ↑i ↑j - (C ↑i ↑j - C ↑j ↑j) = C ↑i ↑i + C ↑j ↑j - 2 * C ↑i ↑j -/ ring]]
  simp only [show Pi.single i 1 ⬝ᵥ C' *ᵥ Pi.single i 1 = C i i by simp [C'], mul_left_comm (chg _), ← mul_sum, ds]; rw [Z, dV]; ring
lemma eA_symm (k i j) : eA k i j = eA k j i := by simp only [eA, mul_comm, dl, eq_comm]
def eG (k : ℕ) : Eg := ⟨.of fun i j => eA k i j, fun d i => es k i d, by ext; exact eA_symm .., fun v => by
  --> ⊢ 1e-9 * v ⬝ᵥ v ≤ v ⬝ᵥ (Matrix.of fun i j => eA k ↑i ↑j) *ᵥ v
  let x (i : ℕ) := if h : i < 5 then v ⟨i, h⟩ else 0
  have : 0.000000001 * ∑ i ∈ range 5, x i * x i ≤ qf 5 5 (eA k) x x := by
    unfold eA; rw [qf_add, qf_mul, qf_dl, qf_gram]; /-> ⊢ 1e-9 * ∑ i ∈ range 5, x i * x i ≤ ∑ k_1 ∈ range 5, (∑ i ∈ range 5, x i * el k k_1 i) * ∑ j ∈ range 5, x j * el k k_1 j + 1e-9 * ∑ i ∈ range 5, x i * x i -/ exact le_add_of_nonneg_left (sum_nonneg fun _ _ => mul_self_nonneg _)
  simpa [qf_def, sum_range, dotProduct, Matrix.mulVec, mul_sum, mul_assoc, x] using this⟩
def Eg.pm (g : Eg) (s : Pm) : Eg := ⟨g.A.submatrix s s, fun d => g.s d ∘ s, by rw [Matrix.transpose_submatrix, g.sy], fun v => by
  --> ⊢ 1e-9 * v ⬝ᵥ v ≤ v ⬝ᵥ Matrix.submatrix g.A ⇑s ⇑s *ᵥ v
  simpa [Matrix.submatrix_mulVec_equiv, comp_equiv_symm_dotProduct, Function.comp_assoc] using g.pd (v ∘ s.symm)⟩
lemma Eg.pm_f (g : Eg) (s) : Rs s⁻¹ g.f = (g.pm s).f := by
  ext x; simp only [Rs_ap, ap, q]; congr 3; funext d
  --> x : Cfg;  d : Fin 3
  --> ⊢ (tp (x ∘ ⇑s⁻¹) d - g.s d) ⬝ᵥ g.A *ᵥ (tp (x ∘ ⇑s⁻¹) d - g.s d) = (tp x d - (g.pm s).s d) ⬝ᵥ (g.pm s).A *ᵥ (tp x d - (g.pm s).s d)
  rw [show tp (x ∘ ⇑s⁻¹) d - g.s d = (tp x d - (g.pm s).s d) ∘ s.symm by ext; simp [tp_ap, Eg.pm], comp_equiv_symm_dotProduct]; congr 1; /-> ⊢ (g.A *ᵥ (tp x d - (g.pm s).s d) ∘ ⇑(Equiv.symm s)) ∘ ⇑s = (g.pm s).A *ᵥ (tp x d - (g.pm s).s d) -/ exact (Matrix.submatrix_mulVec_equiv ..).symm
def rowF (M0 : ℕ → ℕ → ℝ) (a b : ℕ) : ℝ :=
  let M1 (a b : ℕ) := M0 (a+1) b - M0 (a+1) 0 / M0 0 0 * M0 0 b
  let M2 (a b : ℕ) := M1 (a+1) b - M1 (a+1) 1 / M1 0 1 * M1 0 b
  let M3 (a b : ℕ) := M2 (a+1) b - M2 (a+1) 2 / M2 0 2 * M2 0 b
  if a = 0 then M0 0 b else if a = 1 then M1 0 b else if a = 2 then M2 0 b else if a = 3 then M3 0 b else M3 1 b - M3 1 3 / M3 0 3 * M3 0 b
lemma rowF_eq (A) {a} (h : a < 5) (b) : rowF (elim 5 A 0) a b = elim 5 A a a b := by interval_cases a <;> rfl
lemma ecg_ok (k l) (p : Fin 12) : En (eG k).f ((eG l).pm (pe p)).f - ET * jp (eG k).f ((eG l).pm (pe p)).f = kap * ecg k l p := by
  delta ecg; extract_lets M0 M1 M2 M3 row V C CA df e m c kin pot
  --> M0 M1 M2 M3 row V C CA df e m c : ℕ → ℕ → ℝ;  kin pot : ℝ
  --> ⊢ … = kap * ((∏ a ∈ range 5, V a a) ^ 3 * Real.exp (-∑ d ∈ range 3, ∑ i ∈ range 5, m i d * df i d) * (kin + pot - ET))
  have r : row = rowF M0 := rfl
  have hV : ∀ a < 5, V a = gsv 5 (fun i j => eA k i j + eA l (pm p i) (pm p j)) a := fun a h => funext fun b => by
    --> a : ℕ;  h : a < 5;  b : ℕ  ⊢ V a b = gsv 5 (fun i j => eA k i j + eA l (pm (↑p) i) (pm (↑p) j)) a b
    show row _ _ / √(row _ _) = _
    --> ⊢ row a (5 + b) / √(row a a) = gsv 5 (fun i j => eA k i j + eA l (pm (↑p) i) (pm (↑p) j)) a b
    rw [r, show M0 = elim 5 (fun i j => eA k i j + eA l (pm p i) (pm p j)) 0 from rfl, rowF_eq _ h, rowF_eq _ h, gsv]
  exact ecg_gen (eG k) ((eG l).pm (pe p)) (eA k) (fun i j => eA l (pm p i) (pm p j)) (es k) (fun i => es l (pm p i)) V C CA df e m c (fun _ _ => rfl) (fun _ _ => rfl) (fun _ _ => rfl) (fun _ _ => rfl)
    (fun i j => by rw [eA_symm k, eA_symm l]) hV rfl rfl rfl rfl rfl rfl
lemma trial (hF : Facts) : ∃ f ∈ AS, En f f < ET * jp f f := by
  refine ⟨lc nk ec fun k => As (eG k).f, lc_mem fun _ => As_mem _, sub_neg.1 ?_⟩
  --> ⊢ (En (lc nk ec fun k => As (eG k).f)) (lc nk ec fun k => As (eG k).f) - ET * (jp (lc nk ec fun k => As (eG k).f)) (lc nk ec fun k => As (eG k).f) < 0
  have I : Inva (En - ET • jp) := fun s f g => by simp [En_inv s, jp_inv s]
  have k0 : 0 < kap := by
    let g : Eg := ⟨1, 0, by simp, fun v => by rw [Matrix.one_mulVec]; /-> v : Fin 5 → ℝ  ⊢ 1e-9 * v ⬝ᵥ v ≤ v ⬝ᵥ v -/ linarith [show 0 ≤ v ⬝ᵥ v from sum_nonneg fun _ _ => mul_self_nonneg _]⟩
    simpa [Eg.q, g, kap] using integral_exp_pos g.de.int
  show (En - ET • jp : BF (S1 Cfg)) _ _ < 0
  --> ⊢ ((En - ET • jp) (lc nk ec fun k => As (eG k).f)) (lc nk ec fun k => As (eG k).f) < 0
  rw [lc_B, qf_tri _ _ fun i j => by simp [En_symm (As (eG i).f), jpS.symm (As (eG i).f)]]
  --> ⊢ ∑ i ∈ range nk, ec i * ∑ j ∈ range (i + 1), (2 - dl i j) * ((En - ET • jp) (As (eG i).f)) (As (eG j).f) * ec j < 0
  refine lt_of_eq_of_lt ?_ (mul_neg_of_pos_of_neg (show 0 < 12 * kap by positivity) (fct% hF 14))
  --> ⊢ … = 12 * kap * ∑ k ∈ range nk, ec k * ∑ l ∈ range (k + 1), (2 - dl k l) * ecgs k l * ec l
  simp only [mul_sum]; refine sum_congr rfl fun k _ => sum_congr rfl fun l h => ?_
  --> k : ℕ;  x✝ : k ∈ range nk;  l : ℕ;  h : l ∈ range (k + 1)
  --> ⊢ ec k * ((2 - dl k l) * ((En - ET • jp) (As (eG k).f)) (As (eG l).f) * ec l) = 12 * kap * (ec k * ((2 - dl k l) * ecgs k l * ec l))
  rw [As_As I _ _ (fun p => kap * ecg k l p) fun p => by rw [Eg.pm_f]; exact ecg_ok k l p, ecgs, if_pos (mem_range_succ_iff.1 h)]
  --> ⊢ ec k * ((2 - dl k l) * (12 * ∑ p ∈ range 12, sgn (p + p / 2) * (kap * ecg k l p)) * ec l) = 12 * kap * (ec k * (((2 - dl k l) * ∑ p ∈ range 12, sgn (p + p / 2) * ecg k l p) * ec l))
  simp only [mul_left_comm _ kap, ← mul_sum]; /-> ⊢ ec k * (kap * ((2 - dl k l) * (12 * ∑ i ∈ range 12, sgn (i + i / 2) * ecg k l i)) * ec l) = … -/ ring
end Pf
end
noncomputable section
open MeasureTheory Finset Numerics
open Function (update)
set_option maxHeartbeats 1000000
namespace Pf
def rest (a : Fin 5 → ℝ) (i j : Fin 5) : ℝ := ∏ t, if t = i ∨ t = j then 1 else a t
lemma rest1 (a i) : rest a i i = ∏ t ∈ univ.erase i, a t := by simp [rest, prod_ite, filter_ne']
lemma rest2 (a : Fin 5 → ℝ) {i j} (h : i ≠ j) : ∏ t, a t = a i * a j * rest a i j := by
  rw [← prod_pair h, rest, ← prod_mul_prod_compl {i,j}, prod_ite]; simp only [prod_const_one, one_mul]; congr 2; ext; /-> ⊢ a✝ ∈ {i, j}ᶜ ↔ a✝ ∈ {x | ¬(x = i ∨ x = j)} -/ simp
lemma tens_sp (f i x) : (tens f).1 x = (f i).1 (x i) * ∏ j ∈ univ.erase i, (f j).1 (x j) := by rw [← tens_upd, Function.update_eq_self]
lemma int1 (f g : Fin 5 → Orb) (i) (u : Space → ℝ) : ∫ x : Cfg, u (x i) * ((∏ j ∈ univ.erase i, (f j).1 (x j)) * ∏ j ∈ univ.erase i, (g j).1 (x j)) = (∫ y, u y) * rest (fun t => jp (f t) (g t)) i i := by
  refine Eq.trans (integral_congr_ae (.of_forall fun x => ?_)) ((integral_fintype_prod_volume_eq_prod fun t y => if t = i then u y else (f t).1 y * (g t).1 y).trans ?_)
  --> x : Cfg  ⊢ (fun x => …) x = ∏ i_1, if i_1 = i then u (x i_1) else ↑(f i_1) (x i_1) * ↑(g i_1) (x i_1)
  · simp only; rw [← mul_prod_erase _ _ (mem_univ i), if_pos rfl, ← prod_mul_distrib]; /-> ⊢ u (x i) * ∏ x_1 ∈ univ.erase i, ↑(f x_1) (x x_1) * ↑(g x_1) (x x_1) = u (x i) * ∏ x_1 ∈ univ.erase i, if x_1 = i then u (x x_1) else ↑(f x_1) (x x_1) * ↑(g x_1) (x x_1) -/ exact congrArg _ (prod_congr rfl fun j h => (if_neg (ne_of_mem_erase h)).symm)
  --> ⊢ (∏ i_1, ∫ (x : Space), if i_1 = i then u x else ↑(f i_1) x * ↑(g i_1) x) = …
  · rw [← mul_prod_erase _ _ (mem_univ i), rest1]; simp only [if_true]; /-> ⊢ ((∫ (x : Space), u x) * ∏ x ∈ univ.erase i, ∫ (x_1 : Space), if x = i then u x_1 else ↑(f x) x_1 * ↑(g x) x_1) = (∫ (x : Space), u x) * ∏ t ∈ univ.erase i, (jp (f t)) (g t) -/ exact congrArg _ (prod_congr rfl fun j h => by simp only [if_neg (ne_of_mem_erase h), (hjp _ _).2])
lemma int2 (f g : Fin 5 → Orb) {i j} (h : i ≠ j) {t c : ℝ} (ht : 0 < t) (k : HI (fun p : PP => hk t (‖p.1 - p.2‖^2) * ((f i).1 p.1 * (g i).1 p.1 * ((f j).1 p.2 * (g j).1 p.2))) c) :
    ∫ x : Cfg, hk t (‖x i - x j‖^2) * ((tens f).1 x * (tens g).1 x) = c * rest (fun t => jp (f t) (g t)) i j := by
  let r : Ga := ⟨1, 0, one_pos⟩
  have a := ((thk ht (l := fun x : Cfg => x i - x j) (by fun_prop)).md (hjp (tens f) (tens g)).1).hi.sub
    ((HI.tens (f := fun t y => if t = i ∨ t = j then r.f.1 y else (f t).1 y * (g t).1 y) (a := fun t => if t = i ∨ t = j then 1 else jp (f t) (g t)) fun t => by split_ifs; exacts [r.hi, hjp _ _]).cm c)
  --> a : HI (fun x => hk t (‖x i - x j‖ ^ 2) * (↑(tens f) x * ↑(tens g) x) - c * ∏ i_1, if i_1 = i ∨ i_1 = j then ↑r.f (x i_1) else ↑(f i_1) (x i_1) * ↑(g i_1) (x i_1)) ((∫ (x : Cfg), hk t (‖x i - x j‖ ^ 2) * (↑(tens f) x * ↑(tens g) x)) - c * ∏ i_1, if i_1 = i ∨ i_1 = j then 1 else (jp (f i_1)) (g i_1))
  have := fun e => slice2 h (a.cm e) fun x => ge_of_eq (((k.sub ((r.hi.pr r.hi).cm c)).cm (e * rest (fun t => (f t).1 (x t) * (g t).1 (x t)) i j)).cg (fun p => by
    --> e : ℝ;  x : Cfg;  p : PP
    --> ⊢ e * rest (fun t => ↑(f t) (x t) * ↑(g t) (x t)) i j * (hk t (‖p.1 - p.2‖ ^ 2) * (↑(f i) p.1 * ↑(g i) p.1 * (↑(f j) p.2 * ↑(g j) p.2)) - c * (↑r.f p.1 * ↑r.f p.2)) = e * (hk t (‖u2 x i j p i - u2 x i j p j‖ ^ 2) * (↑(tens f) (u2 x i j p) * ↑(tens g) (u2 x i j p)) - c * ∏ i_1, if i_1 = i ∨ i_1 = j then ↑r.f (u2 x i j p i_1) else ↑(f i_1) (u2 x i j p i_1) * ↑(g i_1) (u2 x i j p i_1))
    have R : ∀ F : Fin 5 → ℝ, (∀ t, t ≠ i → t ≠ j → F t = (f t).1 (x t) * (g t).1 (x t)) → ∏ t, F t = F i * F j * rest (fun t => (f t).1 (x t) * (g t).1 (x t)) i j := fun F l =>
      (rest2 F h).trans (congrArg _ (prod_congr rfl fun t _ => by split_ifs with z; rfl; exact l t (not_or.1 z).1 (not_or.1 z).2))
    rw [tens_ap, tens_ap, ← prod_mul_distrib, R _ (by simp +contextual [u2]), R _ (by simp +contextual [u2])]; simp only [u2i h, u2j, true_or, or_true, if_true]; ring) (by ring)).2
  --> this : ∀ (e : ℝ), 0 ≤ e * ((∫ (x : Cfg), hk t (‖x i - x j‖ ^ 2) * (↑(tens f) x * ↑(tens g) x)) - c * ∏ i_1, if i_1 = i ∨ i_1 = j then 1 else (jp (f i_1)) (g i_1))
  have x := this 1; have y := this (-1); unfold rest; /-> x : 0 ≤ 1 * ((∫ (x : Cfg), hk t (‖x i - x j‖ ^ 2) * (↑(tens f) x * ↑(tens g) x)) - c * ∏ i_1, if i_1 = i ∨ i_1 = j then 1 else (jp (f i_1)) (g i_1));  y : 0 ≤ -1 * ((∫ (x : Cfg), hk t (‖x i - x j‖ ^ 2) * (↑(tens f) x * ↑(tens g) x)) - c * ∏ i_1, if i_1 = i ∨ i_1 = j then 1 else (jp (f i_1)) (g i_1))  ⊢ … = c * ∏ t, if t = i ∨ t = j then 1 else (fun t => (jp (f t)) (g t)) t -/ linarith
def Fo (s a : ℕ) : Orb := lc nf (fc s a) fun i => G (nz + i)
def pG (u : ℕ) : Ga := (gG (nz + u / nf)).mul (gG (nz + u % nf))
lemma sum_dm {V : Type*} [AddCommMonoid V] (a b) (F : ℕ → ℕ → V) : ∑ u ∈ range (a * b), F (u / b) (u % b) = ∑ i ∈ range a, ∑ j ∈ range b, F i j := by
  induction a with
  | zero => simp
  | succ a ih =>
    rw [Nat.succ_mul, sum_range_add, ih, sum_range_succ]; congr 1; refine sum_congr rfl fun j h => ?_; rw [mem_range] at h
    rw [mul_comm, Nat.mul_add_div (by omega), Nat.mul_add_mod, Nat.div_eq_of_lt h, Nat.mod_eq_of_lt h]; rfl
lemma Fo_mul (s a b x) : (Fo s a).1 x * (Fo s b).1 x = ∑ u ∈ range (nf * nf), FD s a b u * (pG u).f.1 x := by
  refine Eq.trans ?_ (sum_dm nf nf fun i j => fc s a i * fc s b j * S (nz+i) (nz+j) * ((gG (nz+i)).mul (gG (nz+j))).f.1 x).symm
  --> ⊢ ↑(Fo s a) x * ↑(Fo s b) x = ∑ i ∈ range nf, ∑ j ∈ range nf, fc s a i * fc s b j * S (nz + i) (nz + j) * ↑((gG (nz + i)).mul (gG (nz + j))).f x
  rw [Fo, Fo, lc_ap, lc_ap, sum_mul_sum]; /-> ⊢ ∑ i ∈ range nf, ∑ j ∈ range nf, fc s a i * ↑(G (nz + i)) x * (fc s b j * ↑(G (nz + j)) x) = … -/ exact sum_congr rfl fun _ _ => sum_congr rfl fun _ _ => by rw [mul_mul_mul_comm, GG_ap]; /-> x✝² : x✝³ ∈ range nf;  x✝ : x✝¹ ∈ range nf  ⊢ fc s a x✝³ * fc s b x✝¹ * (S (nz + x✝³) (nz + x✝¹) * ↑((gG (nz + x✝³)).mul (gG (nz + x✝¹))).f x) = fc s a x✝³ * fc s b x✝¹ * S (nz + x✝³) (nz + x✝¹) * ↑((gG (nz + x✝³)).mul (gG (nz + x✝¹))).f x -/ ring
lemma FH_eq (s a b) : Tk (Fo s a) (Fo s b) - ∑ c ∈ range 3, chg c * ∫ y, 1 / ‖y - mk3 (nuc c)‖ * ((Fo s a).1 y * (Fo s b).1 y) = FH s a b := by
  obtain ⟨B, h⟩ : ∃ B : BF Orb, ∀ f g, B f g = Tk f g - ∑ c ∈ range 3, chg c * ∫ y, 1 / ‖y - mk3 (nuc c)‖ * (f.1 y * g.1 y) :=
    ⟨Tk - ∑ c ∈ range 3, chg c • (wf (E := Space) _ (cou1 (mk3 (nuc c))).wt).compl₁₂ inc inc, by simp [wf_ap]⟩
  have k : ∀ (g : Ga) c, ∫ y, 1 / ‖y - mk3 c‖ * g.f.1 y = cb g.w (ds g.c c) := fun g c => by
    --> g : Ga;  c : ℕ → ℝ  ⊢ ∫ (y : Space), 1 / ‖y - mk3 c‖ * ↑g.f y = cb g.w (ds g.c c)
    simpa using (cou1 (mk3 c)).eq (sd g.f) {()} (fun _ => 1) _ (fun _ => ds g.c c) (fun _ => g.pos) fun t ht => by
      --> t : ℝ;  ht : t > 0
      --> ⊢ ∫ (x : Space), hk t (‖x - mk3 c‖ ^ 2) * ↑g.f x = ∑ i ∈ {()}, 1 * hk (t + g.w) (ds g.c c)
      simp only [norm_sub_rev _ (mk3 c), (g.conv ht _).2, sum_singleton, one_mul, ← ds_cv, ds_symm g.c]; /-> ⊢ hk (t + g.w) (ds (cv (mk3 c)) g.c) = hk (t + g.w) (ds c g.c) -/ rfl
  rw [← h, Fo, Fo, lc_B]; simp only [h, T_eq, GG_ap, mul_left_comm _ (S _ _) ((Ga.f _).1 _), integral_const_mul, k]; /-> ⊢ qf nf nf (fun i j => T (nz + i) (nz + j) - ∑ x ∈ range 3, chg x * (S (nz + i) (nz + j) * cb ((gG (nz + i)).mul (gG (nz + j))).w (ds ((gG (nz + i)).mul (gG (nz + j))).c (nuc x)))) (fc s a) (fc s b) = FH s a b -/ rfl
lemma En_tens (s) (a b : Fin 5 → ℕ) : En (tens fun i => Fo s (a i)) (tens fun i => Fo s (b i)) = ∑ i, (FH s (a i) (b i) * rest (fun t => jp (Fo s (a t)) (Fo s (b t))) i i
    + ∑ j ∈ Iio i, FE s (a i) (b i) (a j) (b j) * rest (fun t => jp (Fo s (a t)) (Fo s (b t))) i j) := by
  have d : ∀ f i v x, (dv (Pi.single i v) (tens f)).1 x = (dv v (f i)).1 (x i) * ∏ j ∈ univ.erase i, (f j).1 (x j) := fun f i v x => by
    --> f : Fin 5 → ↥Orb;  i : Fin 5;  v : Space;  x : Fin 5 → Space
    --> ⊢ ↑((dv (Pi.single i v)) (tens f)) x = ↑((dv v) (f i)) (x i) * ∏ j ∈ univ.erase i, ↑(f j) (x j)
    have := sl_fd (tens f) i x (x i) v; rw [Function.update_eq_self] at this; simp only [← this, tens_upd, fderiv_mul_const ((sm _).df _)]; /-> this : (fderiv ℝ (fun y => ↑(tens f) (update x i y)) (x i)) v = ↑((dv (Pi.single i v)) (tens f)) x  ⊢ ((∏ j ∈ univ.erase i, ↑(f j) (x j)) • fderiv ℝ (↑(f i)) (x i)) v = … -/ simp [dv_ap, mul_comm]
  have T : ∀ f g i, Ti i (tens f) (tens g) = Tk (f i) (g i) * rest (fun t => jp (f t) (g t)) i i := fun f g i => by
    --> f g : Fin 5 → ↥Orb;  i : Fin 5
    --> ⊢ ((Ti i) (tens f)) (tens g) = (Tk (f i)) (g i) * rest (fun t => (jp (f t)) (g t)) i i
    rw [← (hTi _ _ _).2, ← (hTk _ _).2, ← int1]; congr 1; funext x; simp only [d, Fin.sum_univ_three]; /-> x : Fin 5 → Space  ⊢ (long) -/ ring
  have N : ∀ f g i A, ∫ x : Cfg, 1 / ‖x i - A‖ * ((tens f).1 x * (tens g).1 x) = (∫ y, 1 / ‖y - A‖ * ((f i).1 y * (g i).1 y)) * rest (fun t => jp (f t) (g t)) i i := fun f g i A => by
    --> f g : Fin 5 → ↥Orb;  i : Fin 5;  A : Space
    --> ⊢ ∫ (x : Cfg), 1 / ‖x i - A‖ * (↑(tens f) x * ↑(tens g) x) = (∫ (y : Space), 1 / ‖y - A‖ * (↑(f i) y * ↑(g i) y)) * rest (fun t => (jp (f t)) (g t)) i i
    rw [← int1]; congr 1; funext x; simp only [tens_sp _ i]; /-> x : Cfg  ⊢ 1 / ‖x i - A‖ * ((↑(f i) (x i) * ∏ j ∈ univ.erase i, ↑(f j) (x j)) * (↑(g i) (x i) * ∏ j ∈ univ.erase i, ↑(g j) (x j))) = 1 / ‖x i - A‖ * (↑(f i) (x i) * ↑(g i) (x i)) * ((∏ j ∈ univ.erase i, ↑(f j) (x j)) * ∏ j ∈ univ.erase i, ↑(g j) (x j)) -/ ring
  rw [En_eq]; refine sum_congr rfl fun i _ => ?_; rw [← add_sub_assoc, add_sub_right_comm]; congr 1
  --> i : Fin 5;  x✝ : i ∈ univ
  --> ⊢ ((Ti i) (tens fun i => Fo s (a i))) (tens fun i => Fo s (b i)) - ∑ a_1 ∈ range 3, chg a_1 * ∫ (x : Cfg), 1 / ‖x i - mk3 (nuc a_1)‖ * (↑(tens fun i => Fo s (a i)) x * ↑(tens fun i => Fo s (b i)) x) = …
  · simp only [T, N, ← FH_eq, sub_mul, sum_mul, mul_assoc]
  --> i : Fin 5;  x✝ : i ∈ univ
  --> ⊢ ∑ j < i, ∫ (x : Cfg), 1 / ‖x i - x j‖ * (↑(tens fun i => Fo s (a i)) x * ↑(tens fun i => Fo s (b i)) x) = …
  refine sum_congr rfl fun j hj => ?_; have h := (mem_Iio.1 hj).ne
  --> j : Fin 5;  hj : j ∈ Iio i;  h : j ≠ i
  --> ⊢ ∫ (x : Cfg), 1 / ‖x i - x j‖ * (↑(tens fun i => Fo s (a i)) x * ↑(tens fun i => Fo s (b i)) x) = FE s (a i) (b i) (a j) (b j) * rest (fun t => (jp (Fo s (a t))) (Fo s (b t))) i j
  let R := range (nf*nf) ×ˢ range (nf*nf)
  rw [(couE h).eq (hjp _ _).1 R (fun u => FD s (a i) (b i) u.1 * FD s (a j) (b j) u.2 * rest (fun t => jp (Fo s (a t)) (Fo s (b t))) i j) (fun u => (pG u.1).w + (pG u.2).w)
    (fun u => ds (pG u.1).c (pG u.2).c) fun u => add_pos (pG _).pos (pG _).pos]
  --> ⊢ ∑ i_1 ∈ R, FD s (a i) (b i) i_1.1 * FD s (a j) (b j) i_1.2 * … * cb ((pG i_1.1).w + (pG i_1.2).w) (ds (pG i_1.1).c (pG i_1.2).c) = FE s (a i) (b i) (a j) (b j) * rest (fun t => (jp (Fo s (a t))) (Fo s (b t))) i j
  · rw [sum_product, show FE s (a i) (b i) (a j) (b j) = _ from qf_def _ _ ERI _ _]; simp only [sum_mul]
    --> ⊢ ∑ x ∈ range (nf * nf), ∑ x_1 ∈ range (nf * nf), FD s (a i) (b i) x * FD s (a j) (b j) x_1 * … * cb ((pG x).w + (pG x_1).w) (ds (pG x).c (pG x_1).c) = ∑ x ∈ range (nf * nf), ∑ i_1 ∈ range (nf * nf), FD s (a i) (b i) x * ERI x i_1 * FD s (a j) (b j) i_1 * …
    exact sum_congr rfl fun u _ => sum_congr rfl fun v _ => by rw [show cb ((pG u).w + (pG v).w) (ds (pG u).c (pG v).c) = ERI u v from rfl]; /-> u : ℕ;  x✝¹ : u ∈ range (nf * nf);  v : ℕ;  x✝ : v ∈ range (nf * nf)  ⊢ FD s (a i) (b i) u * FD s (a j) (b j) v * … * ERI u v = FD s (a i) (b i) u * ERI u v * FD s (a j) (b j) v * … -/ ring
  --> ⊢ ∀ t > 0, ∫ (x : Cfg), hk t (‖x i - x j‖ ^ 2) * … = ∑ i_1 ∈ R, FD s (a i) (b i) i_1.1 * FD s (a j) (b j) i_1.2 * … * hk (t + ((pG i_1.1).w + (pG i_1.2).w)) (ds (pG i_1.1).c (pG i_1.2).c)
  intro t ht
  --> t : ℝ;  ht : t > 0
  rw [int2 _ _ h.symm ht ((HI.sum R fun u => (Ga.two (pG u.1) (pG u.2) ht).cm (FD s (a i) (b i) u.1 * FD s (a j) (b j) u.2)).cg (fun p => ?_) rfl), sum_mul]
  --> ⊢ ∑ i_1 ∈ R, … * … * rest (fun t => (jp (Fo s (a t))) (Fo s (b t))) i j = ∑ i_1 ∈ R, FD s (a i) (b i) i_1.1 * FD s (a j) (b j) i_1.2 * rest (fun t => (jp (Fo s (a t))) (Fo s (b t))) i j * hk (t + ((pG i_1.1).w + (pG i_1.2).w)) (ds (pG i_1.1).c (pG i_1.2).c)
  · exact sum_congr rfl fun _ _ => by ring
  --> p : PP
  --> ⊢ ∑ i_1 ∈ R, … * (hk t (‖p.1 - p.2‖ ^ 2) * (↑(pG i_1.1).f p.1 * ↑(pG i_1.2).f p.2)) = hk t (‖p.1 - p.2‖ ^ 2) * (↑(Fo s (a i)) p.1 * ↑(Fo s (b i)) p.1 * (↑(Fo s (a j)) p.2 * ↑(Fo s (b j)) p.2))
  rw [Fo_mul, Fo_mul, sum_mul_sum, sum_product]; simp only [mul_sum]; /-> ⊢ ∑ x ∈ range (nf * nf), ∑ x_1 ∈ range (nf * nf), FD s (a i) (b i) x * FD s (a j) (b j) x_1 * (hk t (‖p.1 - p.2‖ ^ 2) * (↑(pG x).f p.1 * ↑(pG x_1).f p.2)) = ∑ x ∈ range (nf * nf), ∑ i_1 ∈ range (nf * nf), hk t (‖p.1 - p.2‖ ^ 2) * (FD s (a i) (b i) x * ↑(pG x).f p.1 * (FD s (a j) (b j) i_1 * ↑(pG i_1).f p.2)) -/ exact sum_congr rfl fun _ _ => sum_congr rfl fun _ _ => by ring
def ob (s u : ℕ) : Orb := if u % 2 = 0 then lc ng (OC s (u/2)) G else Aop sv (lc ng (OC s (u/2)) G)
lemma OV_eq (s u v) : jp (ob s u) (ob s v) = OV s u v := by
  show _ = qf ng ng (SA (u % 2 + v % 2)) _ _
  --> ⊢ (jp (ob s u)) (ob s v) = qf ng ng (SA (u % 2 + v % 2)) (OC s (u / 2)) (OC s (v / 2))
  rcases Nat.mod_two_eq_zero_or_one u with a | a <;> rcases Nat.mod_two_eq_zero_or_one v with b | b <;>
    simp only [ob, a, b, one_ne_zero, ↓reduceIte, lc_map (Aop sv), lc_B, SA2, ← Aop_adj sv (G _), SA1, S_eq] <;> rfl
lemma ob_fo (s a) : ob s (fo a) = Fo s a := by
  rw [ob, fo, if_pos (by omega), lc, ng, sum_range_add, sum_eq_zero (by simp +contextual [OC])]; /-> ⊢ 0 + ∑ x ∈ range nf, OC s (2 * (4 + nq + a) / 2) (nz + x) • G (nz + x) = Fo s a -/ simp [OC, Fo, lc]
lemma ob_A (s a) : ob s (fo a + 1) = Aop sv (ob s (fo a)) := by rw [ob, ob, fo, if_neg (by omega), if_pos (by omega)]; congr 3; /-> ⊢ (2 * (4 + nq + a) + 1) / 2 = 2 * (4 + nq + a) / 2 -/ omega
lemma ob_p (s) {u} (h : u < 4 + nq) : ob s (2*u) = if u < 4 then po (2*s) u else po (2*s+1) (u-4) := by
  rw [ob, if_pos (by omega), lc, ng, nz, add_assoc, sum_range_add, sum_eq_zero (s := range (nd + nf)) (by simp [OC, h]), add_zero]
  --> ⊢ ∑ x ∈ range n, OC s (2 * u / 2) x • G x = if u < 4 then po (2 * s) u else po (2 * s + 1) (u - 4)
  split_ifs with k <;> exact lc_congr (by simp +contextual [OC, h, k])
def Dt (s f k : ℕ) := tens fun i => ob s (fi s f k i)
def XF (s f m : ℕ) := lc (fn f) (fw s f m) fun k => As (Dt s f k)
lemma XF_mem (s f m) : XF s f m ∈ AS := lc_mem fun _ => As_mem _
lemma Rs_tens (p g) : Rs (pe p)⁻¹ (tens g) = tens fun i => g (pmf p i) := by
  ext x; rw [Rs_ap, tens_ap, ← Equiv.prod_comp (pe p)]; simp; /-> x : Cfg  ⊢ ∏ x_1, ↑(g ((pe p) x_1)) (x x_1) = ↑(tens fun i => g (pmf p i)) x -/ rfl
lemma XF_jp0 (hF : Facts) {s} (hs : s < 2) (f g m r) : jp (XF s f m) (XF s g r) = 12 * FG s f g m r := by
  refine (lc_B ..).trans (Eq.trans (qf_cg fun k _ l _ => As_As jp_inv _ _ (fun p => ∏ i ∈ range 5, OV s (fi s f k i) (fi s g l (pm p i))) fun p => ?_) ((qf_mul ..).trans (congrArg _ ?_)))
  --> k : ℕ;  x✝¹ : k < fn f;  l : ℕ;  x✝ : l < fn g;  p : Fin 12
  --> ⊢ (jp (Dt s f k)) ((Rs (pe p)⁻¹) (Dt s g l)) = ∏ i ∈ range 5, OV s (fi s f k i) (fi s g l (pm (↑p) i))
  · simp only [Dt, Rs_tens, tens_jp, OV_eq, prod_range]; /-> ⊢ ∏ x, OV s (fi s f k ↑x) (fi s g l ↑(pmf p x)) = ∏ i, OV s (fi s f k ↑i) (fi s g l (pm ↑p ↑i)) -/ rfl
  --> ⊢ qf (fn f) (fn g) (fun k l => ∑ p ∈ range 12, sgn (p + p / 2) * ∏ i ∈ range 5, OV s (fi s f k i) (fi s g l (pm p i))) (fw s f m) (fw s g r) = FG s f g m r
  refine sum_congr rfl fun l _ => congrArg (· * _) (sum_congr rfl fun k _ => ?_)
  --> l : ℕ;  x✝¹ : l ∈ range (fn g);  k : ℕ;  x✝ : k ∈ range (fn f)
  --> ⊢ fw s f m k * … k l = if f = 4 ∧ (g = 4 ∨ g = 6) ∧ ky s k ≠ ky s l then 0 else fw s f m k * ∑ p ∈ range 12, sgn (p + p / 2) * ∏ i ∈ range 5, OV s (fi s f k i) (fi s g l (pm p i))
  split_ifs with h; swap; /-> h : ¬(f = 4 ∧ (g = 4 ∨ g = 6) ∧ ky s k ≠ ky s l)  ⊢ fw s f m k * (fun k l => ∑ p ∈ range 12, sgn (p + p / 2) * ∏ i ∈ range 5, OV s (fi s f k i) (fi s g l (pm p i))) k l = fw s f m k * ∑ p ∈ range 12, sgn (p + p / 2) * ∏ i ∈ range 5, OV s (fi s f k i) (fi s g l (pm p i)) -/ rfl
  --> h : f = 4 ∧ (g = 4 ∨ g = 6) ∧ ky s k ≠ ky s l
  --> ⊢ fw s f m k * (fun k l => ∑ p ∈ range 12, sgn (p + p / 2) * ∏ i ∈ range 5, OV s (fi s f k i) (fi s g l (pm p i))) k l = 0
  obtain ⟨rfl, hg, h⟩ := h
  --> x✝ : k ∈ range (fn 4);  hg : g = 4 ∨ g = 6;  h : ky s k ≠ ky s l
  --> ⊢ fw s 4 m k * (fun k l => ∑ p ∈ range 12, sgn (p + p / 2) * ∏ i ∈ range 5, OV s (fi s 4 k i) (fi s g l (pm p i))) k l = 0
  refine mul_eq_zero_of_right _ (sum_eq_zero fun p hp => mul_eq_zero_of_right _ ?_)
  --> p : ℕ;  hp : p ∈ range 12  ⊢ ∏ i ∈ range 5, OV s (fi s 4 k i) (fi s g l (pm p i)) = 0
  lift p to Fin 12 using mem_range.1 hp
  --> p : Fin 12;  hp : ↑p ∈ range 12  ⊢ ∏ i ∈ range 5, OV s (fi s 4 k i) (fi s g l (pm (↑p) i)) = 0
  have lt := fun k i => Nat.mod_lt (xi s k i) hF.1.2.2.2
  --> lt : ∀ (k i : ℕ), xi s k i % nq < nq
  have o : ∀ g, g = 4 ∨ g = 6 → ∀ k i, ob s (fi s g k i) = po (2*s+1) (xi s k i % nq) := fun g h k i => by
    --> x✝¹ : l ∈ range (fn g✝);  x✝ : k✝ ∈ range (fn 4);  hg : g✝ = 4 ∨ g✝ = 6;  h✝ : ky s k✝ ≠ ky s l
    --> h : g = 4 ∨ g = 6;  i : ℕ  ⊢ ob s (fi s g k i) = po (2 * s + 1) (xi s k i % nq)
    rcases h with rfl | rfl <;> exact (ob_p s (u := 4 + xi s k i % nq) (Nat.add_lt_add_left (lt k i) 4)).trans (by simp)
  by_contra z; refine h ?_
  --> z : ¬∏ i ∈ range 5, OV s (fi s 4 k i) (fi s g l (pm (↑p) i)) = 0  ⊢ ky s k = ky s l
  have e : ∀ i : Fin 5, xi s k i % nq = xi s l (pe p i) % nq := fun i => by
    --> i : Fin 5  ⊢ xi s k ↑i % nq = xi s l ↑((pe p) i) % nq
    have := prod_ne_zero_iff.1 z i (mem_range.2 i.2)
    --> this : OV s (fi s 4 k ↑i) (fi s g l (pm ↑p ↑i)) ≠ 0
    rw [← OV_eq, o 4 (.inl rfl), o g hg, po_on hF (by omega) (by simpa [gn] using lt _ _) (by simpa [gn] using lt _ _)] at this
    --> this : dl (xi s k ↑i % nq) (xi s l (pm ↑p ↑i) % nq) ≠ 0
    by_contra n; /-> n : ¬xi s k ↑i % nq = xi s l ↑((pe p) i) % nq  ⊢ False -/ exact this (if_neg n)
  have u : ∀ p i, (pe p i).val < 3 ↔ i.val < 3 := (by decide +kernel : ∀ p i, (pmf p i).val < 3 ↔ i.val < 3)
  rw [ky, ky, sum_range, sum_range]; /-> ⊢ ∑ i, 2 ^ (xi s k ↑i % nq + if ↑i < 3 then 0 else nq) = ∑ i, 2 ^ (xi s l ↑i % nq + if ↑i < 3 then 0 else nq) -/ exact Fintype.sum_equiv (pe p) _ _ fun i => by simp only [e, u]
lemma XF_jp (hF : Facts) {s} (hs : s < 2) (f g m r) : jp (XF s f m) (XF s g r) = 12 * GG s f g m r := by
  unfold GG Numerics.GT; split_ifs <;> first | omega | rw [← XF_jp0 hF hs]
  --> h✝² : ¬g = 6;  h✝¹ : ¬g ≤ f;  h✝ : f ≤ g  ⊢ (jp (XF s f m)) (XF s g r) = (jp (XF s g r)) (XF s f m)
  exact jpS.symm _ _
lemma XF_En (s m r) : En (XF s 1 m) (XF s 1 r) = 12 * HH s m r := by
  refine (lc_B ..).trans (Eq.trans (qf_cg fun k _ l _ => As_As En_inv _ _ (HP s k l) fun p => ?_) (qf_mul (sz 22) (sz 22) 12 _ (cc s m) (cc s r)))
  --> k : ℕ;  x✝¹ : k < fn 1;  l : ℕ;  x✝ : l < fn 1;  p : Fin 12
  --> ⊢ (En (Dt s 1 k)) ((Rs (pe p)⁻¹) (Dt s 1 l)) = HP s k l ↑p
  simp only [Dt, Rs_tens, fi, if_true, ob_fo, En_tens, HP]; rw [sum_range]; simp only [rIio, prod_range, rest, Fin.val_inj, ← OV_eq, ob_fo]; rfl
lemma XF_B {B} (h : Inva B) (s f m) {g} (k : g ∈ AS) : B (XF s f m) g = 12 * ∑ k ∈ range (fn f), fw s f m k * B (Dt s f k) g := by
  simp only [XF, lc_l, As_B h _ k, mul_sum, mul_left_comm]
lemma XF_A (s m) {g} (h : g ∈ AS) : AF (XF s 1 m) g = jp (XF s 2 m) g := by
  rw [XF_B AF_inv _ _ _ h, XF_B jp_inv _ _ _ h]; congr 1
  --> ⊢ ∑ k ∈ range (fn 1), fw s 1 m k * (AF (Dt s 1 k)) g = ∑ k ∈ range (fn 2), fw s 2 m k * (jp (Dt s 2 k)) g
  refine Eq.trans (sum_congr rfl fun k _ => ?_) (sum_dm (sz 22) 5 fun k j => cc s m k * jp (tens fun i => ob s (fo (ci s k i) + if i.val = j then 1 else 0)) g).symm
  --> k : ℕ;  x✝ : k ∈ range (fn 1)
  --> ⊢ fw s 1 m k * (AF (Dt s 1 k)) g = ∑ j ∈ range 5, cc s m k * (jp (tens fun i => ob s (fo (ci s k ↑i) + if ↑i = j then 1 else 0))) g
  rw [AF_ap, mul_sum, sum_range]; refine sum_congr rfl fun j _ => congrArg (cc s m k * jp · g) ?_
  --> j : Fin 5;  x✝ : j ∈ univ
  --> ⊢ (Ai j) (Dt s 1 k) = tens fun i => ob s (fo (ci s k ↑i) + if ↑i = ↑j then 1 else 0)
  have : ∀ f, Ai j (tens f) = tens (update f j (Aop sv (f j))) := fun f => by
    --> f : Fin 5 → ↥Orb  ⊢ (Ai j) (tens f) = tens (update f j ((Aop sv) (f j)))
    ext x; have := upd_add x j (x j); simp only [Function.update_eq_self] at this
    --> x : Cfg;  this : ∀ (v : Space), x + Pi.single j v = update x j (x j + v)
    --> ⊢ ↑((Ai j) (tens f)) x = ↑(tens (update f j ((Aop sv) (f j)))) x
    simp only [Ai, Aop_ap, tens_upf, ← Pi.single_neg, this, tens_upd]; /-> ⊢ (↑(f j) (x j + sv) * ∏ j ∈ univ.erase j, ↑(f j) (x j) + ↑(f j) (x j + -sv) * ∏ j ∈ univ.erase j, ↑(f j) (x j)) / 2 = (↑(f j) (x j + sv) + ↑(f j) (x j + -sv)) / 2 * ∏ j ∈ univ.erase j, ↑(f j) (x j) -/ ring
  rw [Dt, this]; congr 1; funext i; /-> i : Fin 5  ⊢ update (fun i => ob s (fi s 1 k ↑i)) j ((Aop sv) (ob s (fi s 1 k ↑j))) i = … -/ by_cases e : i = j <;> simp [e, Fin.val_inj, fi, ob_A]
lemma XF_K (hF : Facts) {s} (hs : s < 2) (m) {g} (h : g ∈ AS) : KF s (XF s 6 m) g = jp (XF s 4 m) g := by
  rw [XF_B (KF_inv s) _ _ _ h, XF_B jp_inv _ _ _ h]; congr 1; refine sum_congr rfl fun k _ => ?_
  --> k : ℕ;  x✝ : k ∈ range (fn 4)  ⊢ fw s 6 m k * ((KF s) (Dt s 6 k)) g = fw s 4 m k * (jp (Dt s 4 k)) g
  show xc s m k * _ = xc s m k * (∑ i ∈ range 5, sk s (xi s k i % nq)^2) * jp (Dt s 6 k) g
  --> ⊢ xc s m k * ((KF s) (Dt s 6 k)) g = (xc s m k * ∑ i ∈ range 5, sk s (xi s k i % nq) ^ 2) * (jp (Dt s 6 k)) g
  rw [mul_assoc, KF_ap, sum_range, sum_mul]; congr 1; refine sum_congr rfl fun i _ => ?_
  --> i : Fin 5;  x✝ : i ∈ univ
  --> ⊢ (ip ((Ki s i) (inc (Dt s 6 k)))) (inc g) = sk s (xi s k ↑i % nq) ^ 2 * (jp (Dt s 6 k)) g
  have l := Nat.mod_lt (xi s k i) hF.1.2.2.2
  --> l : xi s k ↑i % nq < nq
  have o : ob s (fi s 6 k i) = po (2*s+1) (xi s k i % nq) := (ob_p s (u := 4 + xi s k i % nq) (by omega)).trans (by simp)
  have on := fun r (h : r < nq) => po_on hF (w := 2*s+1) (by omega) (a := r) (b := xi s k i % nq) (by simpa [gn]) (by simpa [gn])
  --> on : ∀ r < nq, (jp (po (2 * s + 1) r)) (po (2 * s + 1) (xi s k ↑i % nq)) = dl r (xi s k ↑i % nq)
  simp only [Ki, Dt, LinearMap.sum_apply, LinearMap.smul_apply, Op_tens, o]
  --> ⊢ (ip (∑ x ∈ range nq, sk s x ^ 2 • (jp (po (2 * s + 1) x)) (po (2 * s + 1) (xi s k ↑i % nq)) • inc (tens (update (fun i => ob s (fi s 6 k ↑i)) i (po (2 * s + 1) x))))) (inc g) = sk s (xi s k ↑i % nq) ^ 2 * (jp (tens fun i => ob s (fi s 6 k ↑i))) g
  rw [sum_eq_single_of_mem _ (mem_range.2 l) fun r a b => by simp [on r (mem_range.1 a), dl, b], on _ l, ← o, Function.update_eq_self]; /-> ⊢ (ip (sk s (xi s k ↑i % nq) ^ 2 • dl (xi s k ↑i % nq) (xi s k ↑i % nq) • inc (tens fun i => ob s (fi s 6 k ↑i)))) (inc g) = … -/ simp [dl, jp_ip]
lemma Dt_phi (s) {k} (h : k < 2) : Dt s 0 k = tens (phi s k) := congrArg tens (funext fun i => by
  --> ⊢ ob s (fi s 0 k ↑i) = phi s k i
  have : (if i.val = 2 then 2 + k else i.val % 3) < 4 := by split_ifs <;> omega
  exact (ob_p s (Nat.lt_add_right _ this)).trans (if_pos this))
lemma key (hF : Facts) {s} (hs : s < 2) {E : ℝ} (hE : E ≤ ET) (V : ∀ f ∈ AS, E * jp f f ≤ En f f) (f) (hf : f ∈ AS) :
    bnd s * jp f f ≤ lam s * AF f f + 10001 * (En f f - E * jp f f) := by
  obtain ⟨t, ht⟩ : ∃ t : ℕ → ℝ, ∀ m, jp (tens (phi s m)) f = t m := ⟨_, fun _ => rfl⟩
  obtain ⟨X, hX⟩ : ∃ X : ℕ → S1 Cfg, ∀ a, X a = lc 2 t (XF s a) := ⟨_, fun _ => rfl⟩
  have Xm : ∀ a, X a ∈ AS := fun a => hX a ▸ lc_mem fun _ => XF_mem _ _ _
  have XX : ∀ a b, qf 2 2 (GG s a b) t t = jp (X a) (X b) / 12 := fun a b => by simp only [hX, lc_B, XF_jp hF hs, qf_mul]; /-> a b : ℕ  ⊢ qf 2 2 (GG s a b) t t = 12 * qf 2 2 (GG s a b) t t / 12 -/ ring
  have XE : qf 2 2 (HH s) t t = En (X 1) (X 1) / 12 := by simp only [hX, lc_B, XF_En, qf_mul]; /-> ⊢ qf 2 2 (HH s) t t = 12 * qf 2 2 (HH s) t t / 12 -/ ring
  have XA : ∀ g ∈ AS, AF (X 1) g = jp (X 2) g := fun g h => by simp only [hX, lc_l, XF_A _ _ h]
  have XK : ∀ g ∈ AS, KF s (X 6) g = jp (X 4) g := fun g h => by simp only [hX, lc_l, XF_K hF hs _ h]
  have X0 : ∀ m < 2, ∀ g ∈ AS, jp (XF s 0 m) g = 12 * jp (tens (phi s m)) g := fun m l g h => by simp [XF_B jp_inv _ _ _ h, fw, fn, dl, l, Dt_phi, Nat.lt_succ_iff.1 l]
  have f0 : jp (X 0) f = 12 * qf 2 2 dl t t := by rw [hX, lc_l, qf_dl, mul_sum]; /-> ⊢ ∑ i ∈ range 2, t i * (jp (XF s 0 i)) f = ∑ i ∈ range 2, 12 * (t i * t i) -/ exact sum_congr rfl fun m l => by rw [X0 m (mem_range.1 l) f hf, ht]; /-> m : ℕ;  l : m ∈ range 2  ⊢ t m * (12 * t m) = 12 * (t m * t m) -/ ring
  have f5 : jp (X 5) f = 12 * qf 2 2 (xx s) t t := by
    simp [hX, lc_l, XF_B jp_inv _ _ _ hf, fw, fn, show ∀ k, Dt s 5 k = Dt s 0 k from fun _ => rfl, qf, sum_range_succ, Dt_phi, ht]; /-> ⊢ t 0 * (12 * (xx s 0 0 * t 0 + xx s 0 1 * t 1)) + t 1 * (12 * (xx s 1 0 * t 0 + xx s 1 1 * t 1)) = 12 * ((t 0 * xx s 0 0 + t 1 * xx s 1 0) * t 0 + (t 0 * xx s 0 1 + t 1 * xx s 1 1) * t 1) -/ ring
  have hg := AS.sub_mem hf (Xm 1)
  --> hg : f - X 1 ∈ AS
  obtain ⟨L, -, c1, c2⟩ := cert hF hs _ hg
  --> L : ℝ;  c1 : (jp (f - X 1)) (f - X 1) ≤ L + 12 * ∑ m ∈ range 2, (jp (tens (phi s m))) (f - X 1) ^ 2
  --> c2 : low s * (jp (f - X 1)) (f - X 1) + ((KF s) (f - X 1)) (f - X 1) + pen s * L ≤ (En (f - X 1)) (f - X 1) + lam s * (AF (f - X 1)) (f - X 1)
  obtain ⟨tp, p, q⟩ := (fct% hF 15) s hs
  --> tp : 0 < tau s;  p : psd 2 fun m r => FM s m r
  --> q : psd 2 fun m r => 2 * (dl m r - GG s 0 1 m r) - GG s 0 0 m r - 1.0001 * GG s 1 1 m r
  replace p := psd_qf p t; replace q := psd_qf q t
  --> p : 0 ≤ qf 2 2 (fun m r => FM s m r) t t
  --> q : 0 ≤ qf 2 2 (fun m r => 2 * (dl m r - GG s 0 1 m r) - GG s 0 0 m r - 1.0001 * GG s 1 1 m r) t t
  have R : qf 2 2 (fun m r => ∑ g ∈ range 6, (∑ f ∈ range 6, rho s f * GG s f g m r) * rho s g) t t = jp (lc 6 (rho s) X) (lc 6 (rho s) X) / 12 := by
    rw [show lc 6 (rho s) X = lc 2 t fun m => lc 6 (rho s) (XF s · m) by simp only [hX, lc, smul_sum, smul_comm (rho s _)]; /-> ⊢ ∑ x ∈ range 6, ∑ x_1 ∈ range 2, t x_1 • rho s x • XF s x x_1 = ∑ x ∈ range 2, ∑ x_1 ∈ range 6, t x • rho s x_1 • XF s x_1 x -/ exact sum_comm]
    --> ⊢ … = (jp (lc 2 t fun m => lc 6 (rho s) fun x => XF s x m)) (lc 2 t fun m => lc 6 (rho s) fun x => XF s x m) / 12
    simp only [lc_B, XF_jp hF hs, qf_mul]; rw [mul_div_cancel_left₀ _ (by norm_num)]; /-> ⊢ … = qf 2 2 (fun i j => qf 6 6 (fun i_1 j_1 => GG s i_1 j_1 i j) (rho s) (rho s)) t t -/ rfl
  have O : qf 2 2 (fun m r => ∑ k ∈ range 2, (dl k m - GG s 0 1 k m) * (dl k r - GG s 0 1 k r)) t t = ∑ m ∈ range 2, jp (tens (phi s m)) (f - X 1) ^ 2 := by
    rw [qf_gram]; refine sum_congr rfl fun k l => ?_; rw [← sq]; congr 1
    --> k : ℕ;  l : k ∈ range 2
    --> ⊢ ∑ i ∈ range 2, t i * (dl k i - GG s 0 1 k i) = (jp (tens (phi s k))) (f - X 1)
    have := X0 k (mem_range.1 l) _ (Xm 1); nth_rw 1 [hX] at this; simp only [lc_r, XF_jp hF hs, mul_left_comm _ (12:ℝ), ← mul_sum] at this
    --> this : 12 * ∑ i ∈ range 2, t i * GG s 0 1 k i = 12 * (jp (tens (phi s k))) (X 1)
    simp only [mul_sub, sum_sub_distrib, dl, mul_ite, mul_one, mul_zero, sum_ite_eq, l, if_true, map_sub, ht]; /-> ⊢ t k - ∑ x ∈ range 2, t x * GG s 0 1 k x = t k - (jp (tens (phi s k))) (X 1) -/ linarith
  simp only [FM, qf_sub, qf_add, qf_mul, XX, XE, R, O] at p q
  --> p : 0 ≤ 2 * (qf 2 2 (xx s) t t - (jp (X 5)) (X 1) / 12) + lam s * ((jp (X 2)) (X 1) / 12) - bnd s * ((jp (X 1)) (X 1) / 12) - 1.0001 * ((En (X 1)) (X 1) / 12 - ET * ((jp (X 1)) (X 1) / 12)) - (jp (X 4)) (X 6) / 12 - 1 / tau s * ((jp (lc 6 (rho s) X)) (lc 6 (rho s) X) / 12) - pen s * ∑ m ∈ range 2, (jp (tens (phi s m))) (f - X 1) ^ 2
  --> q : 0 ≤ 2 * (qf 2 2 dl t t - (jp (X 0)) (X 1) / 12) - (jp (X 0)) (X 0) / 12 - 1.0001 * ((jp (X 1)) (X 1) / 12)
  have r := jpS.cs (lc 6 (rho s) X) (f - X 1) tp
  --> r : 0 ≤ 1 / tau s * (jp (lc 6 (rho s) X)) (lc 6 (rho s) X) + 2 * (jp (lc 6 (rho s) X)) (f - X 1) + tau s * (jp (f - X 1)) (f - X 1)
  have r2 : ∀ g, jp (lc 6 (rho s) X) g = -bnd s * jp (X 1) g + lam s * jp (X 2) g + jp (X 4) g - jp (X 5) g := fun g => by simp [lc_l, sum_range_succ, rho]; /-> g : ↥(S1 Cfg)  ⊢ -(bnd s * (jp (X 1)) g) + lam s * (jp (X 2)) g + (jp (X 4)) g + -(jp (X 5)) g = -(bnd s * (jp (X 1)) g) + lam s * (jp (X 2)) g + (jp (X 4)) g - (jp (X 5)) g -/ ring
  rw [r2 (f - X 1)] at r; generalize jp (lc 6 (rho s) X) (lc 6 (rho s) X) = ρ at p r
  --> ρ : ℝ;  p : 0 ≤ … - 1 / tau s * (ρ / 12) - …
  --> r : 0 ≤ 1 / tau s * ρ + 2 * (-bnd s * (jp (X 1)) (f - X 1) + lam s * (jp (X 2)) (f - X 1) + (jp (X 4)) (f - X 1) - (jp (X 5)) (f - X 1)) + tau s * (jp (f - X 1)) (f - X 1)
  generalize ∑ m ∈ range 2, jp (tens (phi s m)) (f - X 1) ^ 2 = o at p c1
  --> o : ℝ;  p : 0 ≤ … - pen s * o;  c1 : (jp (f - X 1)) (f - X 1) ≤ L + 12 * o
  replace c1 := mul_le_mul_of_nonneg_left c1 (show 0 ≤ pen s from Real.exp_nonneg _)
  --> c1 : pen s * (jp (f - X 1)) (f - X 1) ≤ pen s * (L + 12 * o)
  obtain ⟨g, rfl⟩ : ∃ g, f = g + X 1 := ⟨f - X 1, by abel⟩
  --> ⊢ bnd s * (jp (g + X 1)) (g + X 1) ≤ lam s * (AF (g + X 1)) (g + X 1) + 10001 * ((En (g + X 1)) (g + X 1) - E * (jp (g + X 1)) (g + X 1))
  rw [add_sub_cancel_right] at hg c1 c2 r
  --> hg : g ∈ AS;  c2 : low s * (jp g) g + ((KF s) g) g + pen s * L ≤ (En g) g + lam s * (AF g) g
  --> r : 0 ≤ 1 / tau s * ρ + 2 * (-bnd s * (jp (X 1)) g + lam s * (jp (X 2)) g + (jp (X 4)) g - (jp (X 5)) g) + tau s * (jp g) g
  --> c1 : pen s * (jp g) g ≤ pen s * (L + 12 * o)
  have k := (KFS hF hs).pos (X 6 - g); rw [(KFS hF hs).sub, XK _ hg, XK _ (Xm 6)] at k
  --> k : 0 ≤ (jp (X 4)) (X 6) - 2 * (jp (X 4)) g + ((KF s) g) g
  have v := V (g + (1.0001 : ℝ) • X 1) (AS.add_mem hg (AS.smul_mem _ (Xm 1)))
  --> v : E * (jp (g + 1.0001 • X 1)) (g + 1.0001 • X 1) ≤ (En (g + 1.0001 • X 1)) (g + 1.0001 • X 1)
  have a1 := XA _ hg; have a2 := XA _ (Xm 1)
  --> a1 : (AF (X 1)) g = (jp (X 2)) g;  a2 : (AF (X 1)) (X 1) = (jp (X 2)) (X 1)
  simp only [map_add, map_smul, LinearMap.add_apply, LinearMap.smul_apply, smul_eq_mul, jpS.symm g (X 1), En_symm g (X 1), AF_symm g (X 1), a1, a2] at v f0 f5 ⊢
  --> v : E * ((jp g) g + 1.0001 * (jp (X 1)) g + 1.0001 * ((jp (X 1)) g + 1.0001 * (jp (X 1)) (X 1))) ≤ (En g) g + 1.0001 * (En (X 1)) g + 1.0001 * ((En (X 1)) g + 1.0001 * (En (X 1)) (X 1))
  --> f0 : (jp (X 0)) g + (jp (X 0)) (X 1) = 12 * qf 2 2 dl t t
  --> f5 : (jp (X 5)) g + (jp (X 5)) (X 1) = 12 * qf 2 2 (xx s) t t
  --> ⊢ bnd s * ((jp g) g + (jp (X 1)) g + ((jp (X 1)) g + (jp (X 1)) (X 1))) ≤ lam s * ((AF g) g + (jp (X 2)) g + ((jp (X 2)) g + (jp (X 2)) (X 1))) + 10001 * ((En g) g + (En (X 1)) g + ((En (X 1)) g + (En (X 1)) (X 1)) - E * ((jp g) g + (jp (X 1)) g + ((jp (X 1)) g + (jp (X 1)) (X 1))))
  have n : 1.0001 * jp (X 1) (X 1) ≤ jp g g := by have := jpS.pos (X 0 - g); rw [jpS.sub] at this; /-> this : 0 ≤ (jp (X 0)) (X 0) - 2 * (jp (X 0)) g + (jp g) g -/ linarith
  generalize 1 / tau s = u at p r; rw [tau] at r
  --> u : ℝ;  p : 0 ≤ … - u * (ρ / 12) - pen s * o
  --> r : 0 ≤ u * ρ + … + (low s + pen s - ET - bnd s) * (jp g) g
  linarith [mul_le_mul_of_nonneg_left n (sub_nonneg.2 hE)]
lemma auto_eq (f : S1 Cfg) : autocorrelation !₂[0, 1.5, 0] f.1 = AF f f := by
  rw [AF_ap, show !₂[0, 1.5, 0] = sv by ext d; fin_cases d <;> simp [sv, ev_ap]]; refine sum_congr rfl fun i _ => ?_
  --> i : Fin 5;  x✝ : i ∈ univ
  --> ⊢ ∫ (x : Fin 5 → Space), ↑f x * ↑f (update x i (x i + sv)) = (jp ((Ai i) f)) f
  rw [Ai, Aop_self, ← (hjp _ _).2]; /-> ⊢ ∫ (x : Fin 5 → Space), ↑f x * ↑f (update x i (x i + sv)) = ∫ (x : Cfg), ↑f x * ↑((shf (Pi.single i sv)) f) x -/ simp only [shf_ap, ← upd_add, Function.update_eq_self]
lemma final (hF : Facts) {a b : ℝ} (ha : 0.22 * a < bnd 1) (hb : -0.45 * b < bnd 0) : Claim a ∧ ¬ Claim b := by
  obtain ⟨t, tm, tl⟩ := trial hF
  --> t : ↥(S1 Cfg);  tm : t ∈ AS;  tl : (En t) t < ET * (jp t) t
  have V := vari (e := gE) fun g h => by rw [gE, sub_add_cancel]; /-> g : (Fin 5 → Space) → ℝ;  h : Mo.IsState g  ⊢ Mo.groundEnergy ≤ Mo.energy g -/ exact csInf_le (bddE hF) ⟨g, h, rfl⟩
  --> V : ∀ (f : ↥(S1 Cfg)), Anti (inc f) → gE * (jp f) f ≤ (En f) f
  have hE : gE ≤ ET := (lt_of_mul_lt_mul_right ((V t tm).trans_lt tl) (jpS.pos t)).le
  have ne : (Mo.energy '' {f | Mo.IsState f}).Nonempty := by
    by_contra h; /-> h : ¬(Mo.energy '' {f | Mo.IsState f}).Nonempty  ⊢ False -/ exact (vari (e := ET) (fun g k => (h ⟨_, g, k, rfl⟩).elim) t tm).not_gt tl
  have K : ∀ s < 2, ∀ e g, Mo.IsState g → Mo.energy g ≤ Mo.groundEnergy + e → bnd s ≤ lam s * autocorrelation !₂[0, 1.5, 0] g + 10001 * e := fun s hs e g h k => by
    --> s : ℕ;  hs : s < 2;  e : ℝ;  g : (Fin 5 → Space) → ℝ;  h : Mo.IsState g
    --> k : Mo.energy g ≤ Mo.groundEnergy + e  ⊢ bnd s ≤ lam s * autocorrelation !₂[0, 1.5, 0] g + 10001 * e
    obtain ⟨f, rfl, x, y⟩ := state h; have := key hF hs hE V f x
    --> f : ↥(S1 Cfg);  h : Mo.IsState ↑f;  k : Mo.energy ↑f ≤ Mo.groundEnergy + e;  x : Anti (inc f)
    --> y : (jp f) f = 1;  this : bnd s * (jp f) f ≤ lam s * (AF f) f + 10001 * ((En f) f - gE * (jp f) f)
    --> ⊢ bnd s ≤ lam s * autocorrelation !₂[0, 1.5, 0] ↑f + 10001 * e
    rw [energy_eq, y] at k; rw [y, gE] at this; rw [auto_eq]; /-> k : (En f) f + nuclearRepulsion nuclei * 1 ≤ Mo.groundEnergy + e;  this : bnd s * 1 ≤ lam s * (AF f) f + 10001 * ((En f) f - (Mo.groundEnergy - nuclearRepulsion nuclei) * 1)  ⊢ bnd s ≤ lam s * (AF f) f + 10001 * e -/ linarith
  let A := {a | ∃ ε > 0, ∀ g, Mo.IsState g → Mo.energy g ≤ Mo.groundEnergy + ε → a ≤ autocorrelation !₂[0, 1.5, 0] g}
  have lo : a ∈ A := ⟨(bnd 1 - 0.22 * a) / 10001, by linarith, fun g h k => by have := K 1 one_lt_two _ g h k; rw [show lam 1 = 0.22 from rfl] at this; /-> g : (Fin 5 → Space) → ℝ;  h : Mo.IsState g;  k : Mo.energy g ≤ Mo.groundEnergy + (bnd 1 - 0.22 * a) / 10001;  this : bnd 1 ≤ 0.22 * autocorrelation !₂[0, 1.5, 0] g + 10001 * ((bnd 1 - 0.22 * a) / 10001)  ⊢ a ≤ autocorrelation !₂[0, 1.5, 0] g -/ linarith⟩
  have hi : ∀ x ∈ A, x ≤ (b - bnd 0 / 0.45) / 2 := by
    rintro x ⟨e, e0, h⟩
    --> x e : ℝ;  e0 : e > 0
    --> h : ∀ (g : (Fin 5 → Space) → ℝ), Mo.IsState g → Mo.energy g ≤ Mo.groundEnergy + e → x ≤ autocorrelation !₂[0, 1.5, 0] g
    obtain ⟨_, ⟨g, k, rfl⟩, l⟩ := Real.lt_sInf_add_pos ne (lt_min e0 (show 0 < (bnd 0 + 0.45 * b) / 20002 by linarith))
    --> g : (Fin 5 → Space) → ℝ;  k : g ∈ {f | Mo.IsState f}
    --> l : Mo.energy g < sInf (Mo.energy '' {f | Mo.IsState f}) + min e ((bnd 0 + 0.45 * b) / 20002)
    have := K 0 two_pos _ g k (l.le.trans (add_le_add le_rfl (min_le_right _ _))); rw [show lam 0 = -0.45 from rfl] at this
    --> this : bnd 0 ≤ -0.45 * autocorrelation !₂[0, 1.5, 0] g + 10001 * ((bnd 0 + 0.45 * b) / 20002)
    have := h g k (l.le.trans (add_le_add le_rfl (min_le_left _ _))); rw [div_eq_mul_inv (bnd 0)]; norm_num; /-> this : x ≤ autocorrelation !₂[0, 1.5, 0] g  ⊢ x ≤ (b - bnd 0 * (20 / 9)) / 2 -/ linarith
  refine ⟨le_csSup (s := A) ⟨_, hi⟩ lo, fun h => ?_⟩
  --> h : Claim b  ⊢ False
  have := le_trans h (csSup_le ⟨a, lo⟩ hi); rw [div_eq_mul_inv (bnd 0)] at this; norm_num at this; /-> this : b ≤ (b - bnd 0 * (20 / 9)) / 2 -/ linarith
end Pf
end

theorem main : Facts → Claim (2.067067) ∧ ¬Claim (2.512530) :=
  fun hF => Pf.final hF (fct% hF 17).1 (fct% hF 17).2
```
